# Energy of the cluster BH₆⁺ with one B–H bond stretched to about 1.3 times its length: bounds proved in Lean

## Problem

I want rigorous lower and upper bounds on the ground-state energy of the cluster BH₆⁺ with one B–H bond stretched to about 1.3 times its length, in hartree. It has 10 electrons, whose total spin is free. The Hamiltonian is the nonrelativistic Coulomb one, with fixed point nuclei, and the energy includes their repulsion. The Lean file below gives their positions in bohr.

## Result

The exact value is between -28.25353 and -27.97353. The bounds differ by 0.99% of the size of the lower one.

## The claim in Lean 4

```lean
import Mathlib

open MeasureTheory

abbrev Space := EuclideanSpace ℝ (Fin 3)

/-- `N` quantum particles: their masses, their potential energy, and a condition on their wave function. -/
structure Particles (N : ℕ) where
  mass : Fin N → ℝ
  potential : (Fin N → Space) → ℝ
  Allowed : ((Fin N → Space) → ℝ) → Prop

def Particles.IsState {N : ℕ} (S : Particles N) (ψ : (Fin N → Space) → ℝ) : Prop :=
  ContDiff ℝ (⊤ : ℕ∞) ψ ∧ HasCompactSupport ψ ∧ S.Allowed ψ ∧ ∫ x, ψ x ^ 2 = 1

noncomputable def kinetic {N : ℕ} (mass : Fin N → ℝ) (ψ : (Fin N → Space) → ℝ)
    (x : Fin N → Space) : ℝ :=
  ∑ i, ∑ k, fderiv ℝ ψ x (Pi.single i (EuclideanSpace.single k 1)) ^ 2 / (2 * mass i)

noncomputable def Particles.energy {N : ℕ} (S : Particles N) (ψ : (Fin N → Space) → ℝ) : ℝ :=
  ∫ x, (kinetic S.mass ψ x + S.potential x * ψ x ^ 2)

noncomputable def Particles.groundEnergy {N : ℕ} (S : Particles N) : ℝ :=
  sInf (S.energy '' {ψ | S.IsState ψ})

/-- The Pauli principle for electrons, of which the first `up` have spin up and the rest spin down. -/
def Pauli {N : ℕ} (up : ℕ) (ψ : (Fin N → Space) → ℝ) : Prop :=
  ∀ i j : Fin N, i ≠ j → (i.val < up ↔ j.val < up) → ∀ x, ψ (x ∘ Equiv.swap i j) = -ψ x

/-- The Coulomb energy of electrons at `x`, among nuclei given as (charge, position). -/
noncomputable def coulomb {N : ℕ} (nuclei : List (ℝ × Space)) (x : Fin N → Space) : ℝ :=
  ∑ i, ((∑ j ∈ Finset.Iio i, 1 / ‖x i - x j‖) - (nuclei.map fun n => n.1 / ‖x i - n.2‖).sum)

/-- The Coulomb repulsion of the nuclei, with each pair counted once. -/
noncomputable def nuclearRepulsion : List (ℝ × Space) → ℝ
  | [] => 0
  | n :: rest => (rest.map fun m => n.1 * m.1 / ‖n.2 - m.2‖).sum + nuclearRepulsion rest

/-- `N` electrons, `up` of them with spin up, among fixed nuclei. -/
noncomputable def molecule (N up : ℕ) (nuclei : List (ℝ × Space)) : Particles N where
  mass _ := 1
  potential x := coulomb nuclei x + nuclearRepulsion nuclei
  Allowed := Pauli up

/-- The same particles, with a further condition on their wave function. -/
def Particles.restrict {N : ℕ} (S : Particles N) (P : ((Fin N → Space) → ℝ) → Prop) : Particles N :=
  { S with Allowed := fun ψ => S.Allowed ψ ∧ P ψ }

/-- The same particles, with `V` added to their potential energy. -/
def Particles.perturb {N : ℕ} (S : Particles N) (V : (Fin N → Space) → ℝ) : Particles N :=
  { S with potential := fun x => S.potential x + V x }

/-- The energy levels, by the min-max principle. They are counted from 0, with multiplicity. -/
noncomputable def Particles.level {N : ℕ} (S : Particles N) (k : ℕ) : ℝ :=
  sInf {E | ∃ ψ : Fin (k + 1) → (Fin N → Space) → ℝ, ∀ c : Fin (k + 1) → ℝ, ∑ a, c a ^ 2 = 1 →
    S.IsState (∑ a, c a • ψ a) ∧ S.energy (∑ a, c a • ψ a) ≤ E}

noncomputable def mean {N : ℕ} (f ψ : (Fin N → Space) → ℝ) : ℝ :=
  ∫ x, f x * ψ x ^ 2

/-- The value of `A` in the ground state, or its least value if there are several: the lower limit of
`A ψ` as the energy of `ψ` tends to the lowest. -/
noncomputable def Particles.groundValue {N : ℕ} (S : Particles N) (A : ((Fin N → Space) → ℝ) → ℝ) : ℝ :=
  sSup {a | ∃ ε > 0, ∀ ψ, S.IsState ψ → S.energy ψ ≤ S.groundEnergy + ε → a ≤ A ψ}

noncomputable def nuclei : List (ℝ × Space) :=
  [(5, !₂[-0.305, -0.173, 0]), (1, !₂[1.433, 0.186, 1.931]), (1, !₂[-2.384, 0.684, 0]),
   (1, !₂[0.148, -3.061, 0]), (1, !₂[0.448, 1.434, -1.931]), (1, !₂[1.433, 0.186, -1.931]),
   (1, !₂[0.448, 1.434, 1.931])]

noncomputable def quantity : ℝ :=
  (molecule 10 5 nuclei).groundEnergy

def Claim (bound : ℝ) : Prop :=
  bound ≤ quantity
```

## Numerical facts

These assertions were checked in ball arithmetic. The proof assumes them, as the proposition `Facts` about exact real numbers, with their definitions in the namespace `Numerics`. A body of `...` stands for an array in the certificate.

```python
bits = 90
def delta(i: Nat, j: Nat) -> Real:
    return 1 if i == j else 0
def pm(s: Nat, x: Real, y: Real) -> Real:
    return x + y if s == 0 else x - y
def sq(x: Real) -> Real:
    return x * x
def gvol(a: Real) -> Real:
    x = pi / a
    return x * sqrt(x)
def gov(a: Real, b: Real, d: Real) -> Real:
    return gvol(a + b) * exp(-(a * b / (a + b)) * d)
def gkin(a: Real, b: Real, d: Real) -> Real:
    m = a * b / (a + b)
    return gvol(a + b) * exp(-m * d) * m * (3 - 2 * m * d)
def coul(s: Real, d: Real) -> Real:
    return 2 / sqrt(pi) / sqrt(s) * boys(0, d / s) if d < 0.000001 else erf(sqrt(d / s)) / sqrt(d)
# The line icept + slope * s lies above c exp(-s) on [lo, hi].
def slope(c: Real, m: Real) -> Real:
    return -(c * exp(-m))
def icept(c: Real, m: Real, b: Real, lo: Real, hi: Real) -> Real:
    return -b * (1 + m) if c <= 0 else max(c * exp(-lo) - b * lo, c * exp(-hi) - b * hi)
def nraw(i0: Nat, i1: Nat) -> Real: ...
def nchg(A: Nat) -> Real:
    return 5 if A == 0 else 1
def npos(A: Nat, k: Nat) -> Real:
    return nraw(A,k) / 1000
assert nraw(0,0) == -305 and nraw(0,1) == -173 and nraw(0,2) == 0 and nraw(1,0) == 1433 and nraw(1,1) == 186 and nraw(1,2) == 1931 and nraw(2,0) == -2384 and nraw(2,1) == 684 and nraw(2,2) == 0 and nraw(3,0) == 148 and nraw(3,1) == -3061 and nraw(3,2) == 0 and nraw(4,0) == 448 and nraw(4,1) == 1434 and nraw(4,2) == -1931 and nraw(5,0) == 1433 and nraw(5,1) == 186 and nraw(5,2) == -1931 and nraw(6,0) == 448 and nraw(6,1) == 1434 and nraw(6,2) == 1931
enuc = sum(nchg(B) * nchg(A) / sqrt(sum(sq(npos(B,k) - npos(A,k)) for k in range(3))) for A in range(7) for B in range(A))
# upper_bound: a doubles configuration interaction state.
def udim(i0: Nat) -> Nat: ...
def ucl(i0: Nat) -> Nat: ...
def ulex(i0: Nat) -> Real: ...
def uraw(i0: Nat, i1: Nat) -> Real: ...
def umi(i0: Nat) -> Nat: ...
def uia(i0: Nat) -> Nat: ...
def uap(i0: Nat) -> Nat: ...
def uop(i0: Nat) -> Nat: ...
def uC0(i0: Nat, i1: Nat) -> Real: ...
def ura(i0: Nat) -> Nat: ...
def urb(i0: Nat) -> Nat: ...
def upa(i0: Nat, i1: Nat) -> Nat: ...
def upb(i0: Nat, i1: Nat) -> Nat: ...
def upR(i0: Nat, i1: Nat, i2: Nat) -> Nat: ...
def upix(i0: Nat, i1: Nat) -> Nat: ...
def une(i0: Nat) -> Nat: ...
def usp(i0: Nat, i1: Nat) -> Nat: ...
def uns(i0: Nat) -> Nat: ...
def unf(i0: Nat) -> Nat: ...
un = udim(0)
unp = udim(1)
uNR = udim(2)
unP = udim(3)
uM = udim(4)
uno = udim(5)
@table(udim(6))
def uex(c: Nat) -> Real:
    return exp(ulex(c))
@table(unp)
def ual(a: Nat) -> Real:
    return uex(ucl(a))
@table(unp,3)
def upos(a: Nat, k: Nat) -> Real:
    return uraw(a,k) / 1000
assert all(umi(a) < unp and umi(umi(a)) == a and ucl(umi(a)) == ucl(a) and uraw(umi(a),0) == uraw(a,0) and uraw(umi(a),1) == uraw(a,1) and uraw(umi(a),2) == -uraw(a,2) for a in range(unp))
assert un <= unp and unP <= un and uM <= uno and 5 <= uM
assert all(uia(u) < un and umi(uia(u)) < un and uap(u) < 2 for u in range(un))
def udd(a: Nat, b: Nat) -> Real:
    return sum(sq(upos(a,k) - upos(b,k)) for k in range(3))
@table(unp,unp)
def uSo(a: Nat, b: Nat) -> Real:
    return gov(ual(a), ual(b), udd(a,b))
@table(unp,unp)
def ukk(a: Nat, b: Nat) -> Real:
    return exp(-(ual(a) * ual(b) / (ual(a) + ual(b))) * udd(a,b))
@table(unp,unp,3)
def uct(a: Nat, b: Nat, k: Nat) -> Real:
    return (ual(a) * upos(a,k) + ual(b) * upos(b,k)) / (ual(a) + ual(b))
# Exactly orthonormal orbitals, by Gram-Schmidt on mirror-adapted Gaussians.
@table(un,un)
def uSs(u: Nat, v: Nat) -> Real:
    return 2 * pm(uap(v), uSo(uia(u),uia(v)), uSo(uia(u),umi(uia(v)))) if uap(u) == uap(v) else 0
@table(un,uno)
def uS1(u: Nat, q: Nat) -> Real:
    return sum(uC0(q,v) * uSs(u,v) for v in range(un))
@table(uno,uno)
def uS2(p: Nat, q: Nat) -> Real:
    return sum(uC0(p,u) * uS1(u,q) for u in range(un))
@table(uno,uno)
def uLc(j: Nat, i: Nat) -> Real:
    return (uS2(j,i) - sum(uLc(k,j) * uLc(k,i) for k in range(j))) / sqrt(uS2(j,j) - sum(uLc(k,j) * uLc(k,j) for k in range(j)))
@table(uno,un)
def uC(j: Nat, u: Nat) -> Real:
    return (uC0(j,u) - sum(uLc(k,j) * uC(k,u) for k in range(j))) / uLc(j,j)
assert all(0 < uLc(p,p) and uop(p) < 2 and all((uap(u) == uop(p) and (uM <= p or u < unP)) or uC(p,u) == 0 for u in range(un)) for p in range(uno))
@table(uno,un)
def uCA(p: Nat, a: Nat) -> Real:
    return sum(uC(p,u) * pm(uap(u), delta(uia(u),a), delta(umi(uia(u)),a)) for u in range(un))
assert all(all(usp(s,a) < un for a in range(uns(s))) and all(sum(1 if usp(s,a) == u else 0 for a in range(uns(s))) == (1 if uap(u) == s and u < unP else 0) for u in range(un)) for s in range(2))
assert all(all(usp(s,a) < un for a in range(unf(s))) and all(sum(1 if usp(s,a) == u else 0 for a in range(unf(s))) == (1 if uap(u) == s else 0) for u in range(un)) for s in range(2))
assert all(upa(s,m) < un and upb(s,m) < un and (uap(upa(s,m)) + uap(upb(s,m))) % 2 == s and ura(upR(s,m,0)) == uia(upa(s,m)) and ura(upR(s,m,1)) == uia(upa(s,m)) and urb(upR(s,m,0)) == uia(upb(s,m)) and urb(upR(s,m,1)) == umi(uia(upb(s,m))) for s in range(2) for m in range(une(s)))
def ups(u: Nat, v: Nat) -> Nat:
    return (uap(u) + uap(v)) % 2
assert all(upix(u,v) < une(ups(u,v)) and ((upa(ups(u,v),upix(u,v)) == u and upb(ups(u,v),upix(u,v)) == v) or (upa(ups(u,v),upix(u,v)) == v and upb(ups(u,v),upix(u,v)) == u)) for u in range(un) for v in range(un))
@table(uNR)
def uRs(r: Nat) -> Real:
    return 1 / (ual(ura(r)) + ual(urb(r)))
@table(uNR)
def uRk(r: Nat) -> Real:
    return uSo(ura(r),urb(r))
@table(uNR,3)
def uRx(r: Nat, k: Nat) -> Real:
    return uct(ura(r),urb(r),k)
assert all(upR(s,m,0) < uNR and upR(s,m,1) < uNR for s in range(2) for m in range(une(s)))
def utd(i0: Nat, i1: Nat, i2: Nat, i3: Nat) -> Real: ...
unx = uno - 5
assert uM == uno
@table(5,5,unx,unx)
def ux(i: Nat, j: Nat, a: Nat, b: Nat) -> Real:
    return utd(i,j,a,b) + utd(j,i,b,a)
def uker(r: Nat, s: Nat, d: Real) -> Real:
    return coul(uRs(r) + uRs(s), d)
# Two-electron integrals. Two triangles share each table.
def uJf(f: Nat, r: Nat, s: Nat) -> Real:
    return uRk(r) * uRk(s) * uker(r, s, sq(uRx(r,0) - uRx(s,0)) + sq(uRx(r,1) - uRx(s,1)) + sq(pm(1 - f, uRx(r,2), uRx(s,2))))
@table(uNR,uNR + 1)
def uJt(r: Nat, s: Nat) -> Real:
    return uJf(0,r,s) if s <= r else uJf(1,s - 1,r)
def uJs(f: Nat, r: Nat, s: Nat) -> Real:
    return pm(f, uJt(max(r,s),min(r,s)), uJt(min(r,s),max(r,s) + 1))
def uJh(s: Nat, r: Nat, m: Nat) -> Real:
    return pm(uap(upb(s,m)), uJs(s,r,upR(s,m,0)), uJs(s,r,upR(s,m,1)))
def uIf(s: Nat, k: Nat, m: Nat) -> Real:
    return 2 * pm(uap(upb(s,k)), uJh(s,upR(s,k,0),m), uJh(s,upR(s,k,1),m))
@table(une(0),une(0) + 1)
def uIt(r: Nat, s: Nat) -> Real:
    return uIf(0,r,s) if s <= r else (uIf(1,s - 1,r) if s <= une(1) else 0)
@table(2,udim(7),unP,udim(8))
def uT1(s: Nat, m: Nat, u: Nat, p: Nat) -> Real:
    o = uop(p)
    def f(v: Nat) -> Real:
        k = upix(u,v)
        return uC(p,v) * uIt(max(m,k) if s == 0 else min(m,k), min(m,k) if s == 0 else max(m,k) + 1)
    return sum(f(usp(o,a)) for a in range(uns(o))) if (uap(u) + o) % 2 == s and m < une(s) else 0
@table(2,udim(7),udim(8),udim(8))
def uT2(s: Nat, m: Nat, p: Nat, q: Nat) -> Real:
    return sum(uC(p,usp(uop(p),a)) * uT1(s,m,usp(uop(p),a),q) for a in range(uns(uop(p)))) if (uop(p) + uop(q)) % 2 == s and q <= p else 0
@table(udim(8),udim(8),unP,uM)
def uT3(p: Nat, q: Nat, u: Nat, r: Nat) -> Real:
    return sum(uC(r,usp(uop(r),a)) * uT2(ups(u,usp(uop(r),a)),upix(u,usp(uop(r),a)),p,q) for a in range(uns(uop(r)))) if (uop(p) + uop(q) + uap(u) + uop(r)) % 2 == 0 and q <= p else 0
@table(udim(8),udim(8),uM,uM)
def uT4(p: Nat, q: Nat, r: Nat, s: Nat) -> Real:
    return sum(uC(r,usp(uop(r),a)) * uT3(p,q,usp(uop(r),a),s) for a in range(uns(uop(r)))) if (uop(p) + uop(q) + uop(r) + uop(s)) % 2 == 0 and q <= p else 0
def uT5(p: Nat, q: Nat, r: Nat, s: Nat) -> Real:
    return uT4(max(p,q),min(p,q),r,s)
assert all((uop(i) + uop(j) + uop(5 + k) + uop(5 + l)) % 2 == 0 or ux(i,j,k,l) == 0 for i in range(5) for j in range(5) for k in range(unx) for l in range(unx))
@table(5,5,un,unx)
def ux1(i: Nat, j: Nat, v: Nat, k: Nat) -> Real:
    return sum(ux(i,j,k,l) * uC(5 + l,v) for l in range(unx)) if j <= i else 0
@table(5,5,un,un)
def uxa(i: Nat, j: Nat, u: Nat, v: Nat) -> Real:
    return sum(uC(5 + k,u) * ux1(i,j,v,k) for k in range(unx)) if j <= i else 0
assert all(uap(v) == (uop(i) + uop(j) + uap(u)) % 2 or uxa(i,j,u,v) == 0 for i in range(5) for j in range(5) for u in range(un) for v in range(un))
def uyr(i: Nat, j: Nat, u: Nat, v: Nat, w: Nat) -> Real:
    o = (uop(i) + uop(j) + uap(w)) % 2
    s = ups(u,w)
    m = upix(u,w)
    def f(z: Nat) -> Real:
        k = upix(v,z)
        return uxa(i,j,w,z) * uIt(max(m,k) if s == 0 else min(m,k), min(m,k) if s == 0 else max(m,k) + 1)
    return sum(f(usp(o,a)) for a in range(unf(o)))
@table(un,un,5,5)
def uyt(u: Nat, v: Nat, i: Nat, j: Nat) -> Real:
    return sum(uyr(i,j,u,v,w) for w in range(un)) if (uop(i) + uop(j) + uap(u) + uap(v)) % 2 == 0 and (j < i or (i == j and v <= u)) else 0
@table(5,5,un,un)
def uya(i: Nat, j: Nat, u: Nat, v: Nat) -> Real:
    return uyt(u,v,i,j) if j < i or (i == j and v <= u) else uyt(v,u,j,i)
@table(5,5,unx,un)
def uy1(i: Nat, j: Nat, l: Nat, u: Nat) -> Real:
    return sum(uC(5 + l,v) * uya(i,j,u,v) for v in range(un)) if j <= i else 0
@table(5,5,unx,unx)
def uy2(i: Nat, j: Nat, k: Nat, l: Nat) -> Real:
    return sum(uC(5 + k,u) * uy1(i,j,l,u) for u in range(un)) if j <= i else 0
def uy(i: Nat, j: Nat, k: Nat, l: Nat) -> Real:
    return uy2(i,j,k,l) if j <= i else uy2(j,i,l,k)
@table(5,5,un,un)
def uX2(i: Nat, j: Nat, u: Nat, w: Nat) -> Real:
    return sum(uC(i,usp(uop(i),a)) * uT1(ups(u,usp(uop(i),a)),upix(u,usp(uop(i),a)),w,j) for a in range(uns(uop(i)))) if (uap(u) + uop(i) + uap(w) + uop(j)) % 2 == 0 else 0
@table(5,5,uno,un)
def uX3(i: Nat, j: Nat, q: Nat, u: Nat) -> Real:
    return sum(uC(q,w) * uX2(i,j,u,w) for w in range(un))
@table(5,5,uno,uno)
def uX4(i: Nat, j: Nat, p: Nat, q: Nat) -> Real:
    return sum(uC(p,u) * uX3(i,j,q,u) for u in range(un))
@table(un,un)
def uh0(a: Nat, b: Nat) -> Real:
    return gkin(ual(a), ual(b), udd(a,b)) - sum(nchg(A) * (uSo(a,b) * coul(1 / (ual(a) + ual(b)), sum(sq(uct(a,b,k) - npos(A,k)) for k in range(3)))) for A in range(7))
@table(un,uno)
def uh1(a: Nat, q: Nat) -> Real:
    return sum(uCA(q,b) * uh0(a,b) for b in range(un))
@table(uno,uno)
def uh(p: Nat, q: Nat) -> Real:
    return sum(uCA(p,a) * uh1(a,q) for a in range(un))
uE = sum(2 * uh(m,m) for m in range(5)) + sum(2 * uT5(k,k,m,m) - uX4(k,m,m,k) for m in range(5) for k in range(5))
@table(uno,uno)
def uF(p: Nat, q: Nat) -> Real:
    return uh(p,q) + sum(2 * uT5(m,m,p,q) - uX4(m,m,p,q) for m in range(5))
@table(5,unx,5,unx)
def uJ(i: Nat, a: Nat, k: Nat, c: Nat) -> Real:
    return uT5(k,i,5 + a,5 + c)
@table(5,unx,5,unx)
def uD(j: Nat, b: Nat, k: Nat, c: Nat) -> Real:
    return 2 * ux(k,j,c,b) - ux(k,j,b,c)
def uA(i: Nat, j: Nat, a: Nat, b: Nat) -> Real:
    return uX4(i,j,5 + a,5 + b) + sum(ux(i,j,c,b) * uF(5 + a,5 + c) for c in range(unx)) - sum(ux(k,j,a,b) * uF(k,i) for k in range(5)) + uy(i,j,a,b) / 2 + sum(ux(k,l,a,b) * uX4(i,j,k,l) for k in range(5) for l in range(5)) / 2 - 2 * sum(ux(j,k,b,c) * uJ(i,a,k,c) for k in range(5) for c in range(unx)) + 2 * sum(uD(j,b,k,c) * uX4(i,k,5 + a,5 + c) for k in range(5) for c in range(unx))
def uB(i: Nat, j: Nat, a: Nat, b: Nat) -> Real:
    return uX4(j,i,5 + a,5 + b) + sum(ux(i,j,b,c) * uF(5 + a,5 + c) for c in range(unx)) - sum(ux(k,j,b,a) * uF(k,i) for k in range(5)) + uy(j,i,a,b) / 2 + sum(ux(k,l,b,a) * uX4(i,j,k,l) for k in range(5) for l in range(5)) / 2 - 2 * sum(ux(k,j,b,c) * uJ(i,a,k,c) for k in range(5) for c in range(unx))
ushift = enuc - (-27.97353) + uE
assert show(ushift + sum(0 if ux(i,j,a,b) == 0 and ux(i,j,b,a) == 0 else uD(j,b,i,a) * (uA(i,j,a,b) + ux(i,j,a,b) * (ushift / 2)) + uD(j,a,i,b) * (uB(i,j,a,b) + ux(i,j,b,a) * (ushift / 2)) for i in range(5) for j in range(5) for a in range(unx) for b in range(unx))) < 0
# lower bound.
def ldim(i0: Nat) -> Nat: ...
def lcl(i0: Nat) -> Nat: ...
def llex(i0: Nat) -> Real: ...
def lraw(i0: Nat, i1: Nat) -> Real: ...
def lmi(i0: Nat) -> Nat: ...
def lia(i0: Nat) -> Nat: ...
def lap(i0: Nat) -> Nat: ...
def lop(i0: Nat) -> Nat: ...
def lC0(i0: Nat, i1: Nat) -> Real: ...
def lra(i0: Nat) -> Nat: ...
def lrb(i0: Nat) -> Nat: ...
def lpa(i0: Nat, i1: Nat) -> Nat: ...
def lpb(i0: Nat, i1: Nat) -> Nat: ...
def lpR(i0: Nat, i1: Nat, i2: Nat) -> Nat: ...
def lpix(i0: Nat, i1: Nat) -> Nat: ...
def lne(i0: Nat) -> Nat: ...
def lsp(i0: Nat, i1: Nat) -> Nat: ...
def lns(i0: Nat) -> Nat: ...
def lnf(i0: Nat) -> Nat: ...
ln = ldim(0)
lnp = ldim(1)
lNR = ldim(2)
lnP = ldim(3)
lM = ldim(4)
lno = ldim(5)
@table(ldim(6))
def lex(c: Nat) -> Real:
    return exp(llex(c))
@table(lnp)
def lal(a: Nat) -> Real:
    return lex(lcl(a))
@table(lnp,3)
def lpos(a: Nat, k: Nat) -> Real:
    return lraw(a,k) / 1000
assert all(lmi(a) < lnp and lmi(lmi(a)) == a and lcl(lmi(a)) == lcl(a) and lraw(lmi(a),0) == lraw(a,0) and lraw(lmi(a),1) == lraw(a,1) and lraw(lmi(a),2) == -lraw(a,2) for a in range(lnp))
assert ln <= lnp and lnP <= ln and lM <= lno and 5 <= lM
assert all(lia(u) < ln and lmi(lia(u)) < ln and lap(u) < 2 for u in range(ln))
def ldd(a: Nat, b: Nat) -> Real:
    return sum(sq(lpos(a,k) - lpos(b,k)) for k in range(3))
@table(lnp,lnp)
def lSo(a: Nat, b: Nat) -> Real:
    return gov(lal(a), lal(b), ldd(a,b))
@table(lnp,lnp)
def lkk(a: Nat, b: Nat) -> Real:
    return exp(-(lal(a) * lal(b) / (lal(a) + lal(b))) * ldd(a,b))
@table(lnp,lnp,3)
def lct(a: Nat, b: Nat, k: Nat) -> Real:
    return (lal(a) * lpos(a,k) + lal(b) * lpos(b,k)) / (lal(a) + lal(b))
# Exactly orthonormal orbitals, by Gram-Schmidt on mirror-adapted Gaussians.
@table(ln,ln)
def lSs(u: Nat, v: Nat) -> Real:
    return 2 * pm(lap(v), lSo(lia(u),lia(v)), lSo(lia(u),lmi(lia(v)))) if lap(u) == lap(v) else 0
@table(ln,lno)
def lS1(u: Nat, q: Nat) -> Real:
    return sum(lC0(q,v) * lSs(u,v) for v in range(ln))
@table(lno,lno)
def lS2(p: Nat, q: Nat) -> Real:
    return sum(lC0(p,u) * lS1(u,q) for u in range(ln))
@table(lno,lno)
def lLc(j: Nat, i: Nat) -> Real:
    return (lS2(j,i) - sum(lLc(k,j) * lLc(k,i) for k in range(j))) / sqrt(lS2(j,j) - sum(lLc(k,j) * lLc(k,j) for k in range(j)))
@table(lno,ln)
def lC(j: Nat, u: Nat) -> Real:
    return (lC0(j,u) - sum(lLc(k,j) * lC(k,u) for k in range(j))) / lLc(j,j)
assert all(0 < lLc(p,p) and lop(p) < 2 and all((lap(u) == lop(p) and (lM <= p or u < lnP)) or lC(p,u) == 0 for u in range(ln)) for p in range(lno))
@table(lno,ln)
def lCA(p: Nat, a: Nat) -> Real:
    return sum(lC(p,u) * pm(lap(u), delta(lia(u),a), delta(lmi(lia(u)),a)) for u in range(ln))
assert all(all(lsp(s,a) < ln for a in range(lns(s))) and all(sum(1 if lsp(s,a) == u else 0 for a in range(lns(s))) == (1 if lap(u) == s and u < lnP else 0) for u in range(ln)) for s in range(2))
assert all(all(lsp(s,a) < ln for a in range(lnf(s))) and all(sum(1 if lsp(s,a) == u else 0 for a in range(lnf(s))) == (1 if lap(u) == s else 0) for u in range(ln)) for s in range(2))
assert all(lpa(s,m) < ln and lpb(s,m) < ln and (lap(lpa(s,m)) + lap(lpb(s,m))) % 2 == s and lra(lpR(s,m,0)) == lia(lpa(s,m)) and lra(lpR(s,m,1)) == lia(lpa(s,m)) and lrb(lpR(s,m,0)) == lia(lpb(s,m)) and lrb(lpR(s,m,1)) == lmi(lia(lpb(s,m))) for s in range(2) for m in range(lne(s)))
def lps(u: Nat, v: Nat) -> Nat:
    return (lap(u) + lap(v)) % 2
assert all(lpix(u,v) < lne(lps(u,v)) and ((lpa(lps(u,v),lpix(u,v)) == u and lpb(lps(u,v),lpix(u,v)) == v) or (lpa(lps(u,v),lpix(u,v)) == v and lpb(lps(u,v),lpix(u,v)) == u)) for u in range(ln) for v in range(ln))
@table(lNR)
def lRs(r: Nat) -> Real:
    return 1 / (lal(lra(r)) + lal(lrb(r)))
@table(lNR)
def lRk(r: Nat) -> Real:
    return lSo(lra(r),lrb(r))
@table(lNR,3)
def lRx(r: Nat, k: Nat) -> Real:
    return lct(lra(r),lrb(r),k)
assert all(lpR(s,m,0) < lNR and lpR(s,m,1) < lNR for s in range(2) for m in range(lne(s)))
# One-electron inequality. First 1/r <= eps/r^2 + Gaussians.
def odim(i0: Nat) -> Nat: ...
def opar(i0: Nat) -> Real: ...
def cn(i0: Nat) -> Nat: ...
def ci(i0: Nat, i1: Nat) -> Nat: ...
def cc(i0: Nat, i1: Nat) -> Real: ...
def ceps(i0: Nat) -> Real: ...
def cv0(i0: Nat) -> Real: ...
def vi(i0: Nat) -> Nat: ...
def vc(i0: Nat) -> Real: ...
def vp(i0: Nat) -> Real: ...
def vm(i0: Nat) -> Nat: ...
def vw(i0: Nat, i1: Nat) -> Nat: ...
def vk(i0: Nat) -> Nat: ...
def vcl(i0: Nat) -> Nat: ...
def vj(i0: Nat) -> Nat: ...
def brad(i0: Nat) -> Real: ...
def oty(i0: Nat) -> Nat: ...
def opa(i0: Nat) -> Nat: ...
def oXd(i0: Nat, i1: Nat) -> Real: ...
def oXj(i0: Nat) -> Nat: ...
def oXm(i0: Nat) -> Nat: ...
def omr(i0: Nat) -> Nat: ...
def wnm(i0: Nat) -> Nat: ...
def wmi(i0: Nat, i1: Nat) -> Nat: ...
def wmc(i0: Nat, i1: Nat) -> Real: ...
ona = odim(0)
onf = odim(1)
NV = odim(2)
NF = odim(3)
lam1 = opar(0)
dinv = opar(1)
einv = opar(4)
onr = odim(14)
theta = 1 - 1 / einv - 8 * sum(nchg(A) * ceps(A) for A in range(7))
assert ona <= lnp and all(opa(j) < lnp and (ln <= j or opa(j) == j) for j in range(onf)) and ln <= onf and NV <= NF and (0 < dinv and 0 < einv and onf <= onr and all(opa(r) < lnp and (oty(r) < 3 or (oty(r) == 3 and opa(r) < ona)) and (oty(r) == 0 if r < onf else 0 < oty(r)) and all(oty(s) <= oty(r) for s in range(r)) for r in range(onr))) and all(lmi(a) < ona for a in range(ona))
def cgrid(A: Nat, i: Nat) -> Real:
    return ceps(A) * exp(i / 4000)
def cbad(A: Nat, a: Real, b: Real) -> Real:
    @table(cn(A))
    def sl(t: Nat) -> Real:
        return slope(-cc(A,t), lal(ci(A,t)) * (a * b))
    c = sum(icept(-cc(A,t), lal(ci(A,t)) * (a * b), sl(t), lal(ci(A,t)) * sq(a), lal(ci(A,t)) * sq(b)) for t in range(cn(A)))
    s = max(sum(sl(t) * lal(ci(A,t)) for t in range(cn(A))), 0)
    return c + max(1 / a + s * sq(a), 1 / b + s * sq(b)) - ceps(A) / sq(b) - cv0(A)
assert all(0 < ceps(A) and 1 / cgrid(A,odim(4)) <= cv0(A) and all(cbad(A, cgrid(A,i), cgrid(A,i + 1)) <= 0 for i in range(odim(4))) and all(0 <= cc(A,t) and ci(A,t) < lnp and all(lraw(ci(A,t),k) == nraw(A,k) for k in range(3)) for t in range(cn(A))) for A in range(7))
assert all(vi(k) < lnp and vm(k) < NV and vm(vm(k)) == k and vi(vm(k)) == lmi(vi(k)) and vc(vm(k)) == vc(k) and vcl(vk(k)) == lcl(vi(k)) and all(vw(vm(k),vm(l)) + vw(vm(l),vm(k)) == vw(k,l) + vw(l,k) and (vw(k,l) == 0 or vk(l) <= vk(k)) for l in range(NV)) for k in range(NV))
assert all(wmi(t,k) < lnp for t in range(5) for k in range(wnm(t)))
assert all(sum(nchg(A) * sum(cc(A,t) * delta(ci(A,t),b) for t in range(cn(A))) for A in range(7)) == sum(wmc(t,k) * delta(wmi(t,k),b) for t in range(5) for k in range(wnm(t))) + sum(vc(k) * delta(vi(k),b) for k in range(NV)) for b in range(lnp))
assert all(0 <= vp(k) and (vp(k) == 0 or (vj(k) < onf and opa(vj(k)) == vi(k))) and vi(k) < lnp and vm(k) < NF and vm(vm(k)) == k and vi(vm(k)) == lmi(vi(k)) and vc(vm(k)) == vc(k) and vp(vm(k)) == vp(k) and (k < NV or vc(k) == 0) and 0 <= brad(k) for k in range(NF))
# Two sums of Gaussians are bounded everywhere, by an octree.
@table(2,NF)
def bco(w: Nat, k: Nat) -> Real:
    return vc(k) - vp(k) if w == 0 else vp(k) / lal(vi(k))
def blim(w: Nat) -> Real:
    return lam1 if w == 0 else theta
@table(2,NF)
def btail(w: Nat, k: Nat) -> Real:
    return max(bco(w,k), 0) * exp(-lal(vi(k)) * sq(brad(k)))
def bbound(w: Nat, x: Real, y: Real, z: Real, h: Real) -> Real:
    def d(k: Nat, i: Nat) -> Real:
        return (x if i == 0 else (y if i == 1 else z)) - lpos(vi(k),i)
    @table(NF)
    def nr(k: Nat) -> Nat:
        return 0 if h + brad(k) < abs(d(k,2)) or h + brad(k) < abs(d(k,1)) or h + brad(k) < abs(d(k,0)) else 1
    @table(NF)
    def m(k: Nat) -> Real:
        return 0 if nr(k) == 0 else lal(vi(k)) * sum(sq(d(k,i)) for i in range(3))
    @table(NF)
    def sl(k: Nat) -> Real:
        return 0 if nr(k) == 0 else slope(bco(w,k), m(k))
    return sum(btail(w,k) if nr(k) == 0 else icept(bco(w,k), m(k), sl(k), lal(vi(k)) * sum(sq(max(abs(d(k,i)) - h, 0)) for i in range(3)), lal(vi(k)) * sum(sq(abs(d(k,i)) + h) for i in range(3))) + sl(k) * m(k) for k in range(NF)) + 2 * h * sum(abs(sum(0 if nr(k) == 0 else sl(k) * lal(vi(k)) * d(k,i) for k in range(NF))) for i in range(3)) + max(sum(0 if nr(k) == 0 else sl(k) * lal(vi(k)) for k in range(NF)), 0) * (3 * sq(h))
def bbad(w: Nat, e: Nat, x: Real, y: Real, z: Real, h: Real) -> Nat:
    return 1 if e == 0 else (0 if z + h < 0 or bbound(w,x,y,z,h) <= blim(w) else sum(bbad(w, e - 1, pm(i % 2, x, h / 2), pm(i // 2 % 2, y, h / 2), pm(i // 4, z, h / 2), h / 2) for i in range(8)))
assert all(bbad(w,odim(6),0,0,-0.0001,4097) == 0 and sum(max(bco(w,k), 0) * exp(-lal(vi(k)) * 16000000) for k in range(NF)) <= blim(w) for w in range(2))
assert all(abs(lpos(vi(k),i)) <= 96 for k in range(NF) for i in range(3))
veta = sum(abs((1 - real(vw(k,l) + vw(l,k)) / 2) * (vc(k) * vc(l))) * lkk(vi(k),vi(l)) for k in range(NV) for l in range(NV))
@table(NV,NV)
def vcc(k: Nat, l: Nat) -> Real:
    return vw(k,l) * (vc(k) * vc(l))
@table(NV,NV)
def vdd(k: Nat, l: Nat) -> Real:
    return lal(vi(k)) * lal(vi(l)) * ldd(vi(k),vi(l))
def odc(a: Nat, b: Nat, c: Nat) -> Real:
    return sq(lct(a,b,0) - lpos(c,0)) + sq(lct(a,b,1) - lpos(c,1)) + sq(lct(a,b,2) - lpos(c,2))
def oV1(a: Nat, b: Nat) -> Real:
    return sum(vc(k) * (lkk(vi(k),b) * gov(lal(a), lal(vi(k)) + lal(b), odc(vi(k),b,a))) for k in range(NV))
def oTV(a: Nat, b: Nat) -> Real:
    return sum(vc(k) * (lkk(vi(k),b) * gkin(lal(a), lal(vi(k)) + lal(b), odc(vi(k),b,a))) for k in range(NV))
def oV2(a: Nat, b: Nat) -> Real:
    p = lal(a) + lal(b)
    @table(NV)
    def e(k: Nat) -> Real:
        return p * lal(vi(k)) * odc(a,b,vi(k))
    @table(odim(5),odim(5))
    def iv(s: Nat, t: Nat) -> Real:
        return -1 / (p + lex(vcl(s)) + lex(vcl(t))) if t <= s else 0
    @table(odim(5),odim(5))
    def vo(s: Nat, t: Nat) -> Real:
        return iv(s,t) * sqrt(-iv(s,t)) if t <= s else 0
    return lkk(a,b) * (-pi * sqrt(pi)) * sum(0 if vw(k,l) == 0 else vcc(k,l) * vo(vk(k),vk(l)) * exp(iv(vk(k),vk(l)) * (e(k) + e(l) + vdd(k,l))) for k in range(NV) for l in range(NV)) + veta * lSo(a,b)
def oVf(w: Nat, a: Nat, b: Nat) -> Real:
    return oV1(a,b) if w == 0 else oV2(a,b) - theta * (oTV(a,b) + oTV(b,a))
@table(2,odim(13),odim(13))
def oVt(w: Nat, a: Nat, b: Nat) -> Real:
    return oVf(w,a,b) if b <= a and lmi(a) <= a and lmi(b) <= a and b < ona and (w == 0 or a < ona) else 0
def oV(w: Nat, a: Nat, b: Nat) -> Real:
    return oVt(w,max(a,b),min(a,b)) if max(lmi(a),lmi(b)) <= max(a,b) else oVt(w,max(lmi(a),lmi(b)),min(lmi(a),lmi(b)))
def oH1(a: Nat, b: Nat) -> Real:
    return theta * gkin(lal(a), lal(b), ldd(a,b)) + lam1 * lSo(a,b) - oV(0,a,b)
def oH2(a: Nat, b: Nat) -> Real:
    m = lal(a) * lal(b) / (lal(a) + lal(b))
    return sq(theta) * (lSo(a,b) * sq(m) * (15 - 20 * m * ldd(a,b) + 4 * sq(m * ldd(a,b)))) + theta * lam1 * (gkin(lal(a), lal(b), ldd(a,b)) + gkin(lal(b), lal(a), ldd(b,a))) + sq(lam1) * lSo(a,b) - 2 * lam1 * oV(0,a,b) + oV(1,a,b)
def oK(a: Nat, b: Nat) -> Real:
    return gkin(lal(a), lal(b), ldd(a,b))
def oC(a: Nat, b: Nat) -> Real:
    return gvol(lal(a)) * gvol(lal(b)) * coul(1 / lal(a) + 1 / lal(b), ldd(a,b)) / (2 * pi)
def oTT(a: Nat, b: Nat) -> Real:
    m = lal(a) * lal(b) / (lal(a) + lal(b))
    return lSo(a,b) * sq(m) * (15 - 20 * m * ldd(a,b) + 4 * sq(m * ldd(a,b)))
def oG1(t: Nat, a: Nat, b: Nat) -> Real:
    return -einv * oC(a,b) if t == 0 else dinv * lSo(a,b) + einv * oC(a,b)
def oG2(t: Nat, a: Nat, b: Nat) -> Real:
    return -einv * lSo(a,b) if t == 0 else (dinv * oK(a,b) + einv * lSo(a,b) if t == 1 else dinv * oTT(a,b) + einv * oK(a,b))
def oG3(t: Nat, a: Nat, b: Nat) -> Real:
    return 0 if t == 0 else (-dinv * oH1(a,b) if t == 1 else (-dinv * (theta * oTT(a,b) + lam1 * oK(b,a) - oTV(b,a)) if t == 2 else oH1(a,b) + dinv * oH2(a,b)))
def oG(r: Nat, s: Nat) -> Real:
    return einv * oC(opa(r),opa(s)) if oty(r) == 0 else (oG1(oty(s),opa(r),opa(s)) if oty(r) == 1 else (oG2(oty(s),opa(r),opa(s)) if oty(r) == 2 else oG3(oty(s),opa(r),opa(s))))
@table(onr,onr)
def oGt(r: Nat, s: Nat) -> Real:
    return (1 if r == s else 2) * oG(r,s) if s <= r else 0
@table(onf,onr)
def oX(j: Nat, r: Nat) -> Real:
    return oXd(oXj(j), r if oXm(j) == 0 else omr(r))
@table(onr,onf)
def oQ(r: Nat, j: Nat) -> Real:
    return sum(oGt(r,s) * oX(j,s) for s in range(r + 1))
@table(onf,onr)
def oQt(j: Nat, r: Nat) -> Real:
    return oQ(r,j)
@table(onf,NF)
def oD(j: Nat, k: Nat) -> Real:
    return delta(vj(k),j) - sum(oX(j,r) * lSo(vi(k),opa(r)) if oty(r) == 3 else 0 for r in range(onr))
@table(NF)
def oFc(k: Nat) -> Real:
    return vp(k) / gvol(lal(vi(k)))
@table(onf,NF)
def oFD(j: Nat, k: Nat) -> Real:
    return oFc(k) * oD(j,k)
def oMx(i: Nat, j: Nat) -> Real:
    return 2 * oX(i,j) - sum(oFD(i,k) * oD(j,k) for k in range(NF)) - sum(oX(i,r) * oQt(j,r) for r in range(onr))
# 1/r + wc >= W + 1/U.
def Uc(i0: Nat) -> Real: ...
def Ug(i0: Nat) -> Real: ...
def wbe(i0: Nat) -> Real: ...
def ww(i0: Nat) -> Real: ...
def xi(i0: Nat, i1: Nat) -> Real: ...
def zz(i0: Nat, i1: Nat, i2: Nat, i3: Nat) -> Real: ...
def XPd(i0: Nat, i1: Nat, i2: Nat, i3: Nat) -> Real: ...
def XPo(i0: Nat, i1: Nat, i2: Nat, i3: Nat) -> Real: ...
def Rc(i0: Nat) -> Nat: ...
def Rca(i0: Nat) -> Nat: ...
def Rcb(i0: Nat) -> Nat: ...
NU = odim(7)
NZ = odim(8)
U0 = opar(2)
wc = opar(3)
lnx = lno
def Uga(t: Nat) -> Real:
    return abs(Ug(t))
def rgrid(i: Nat) -> Real:
    return 0.02 * (exp(i / 32000) - 1)
def Wr(a: Real) -> Real:
    return sum(ww(t) * exp(-wbe(t) * sq(a)) for t in range(5))
def Ulow(a: Real, b: Real) -> Real:
    @table(NU)
    def sl(t: Nat) -> Real:
        return slope(-Uc(t), Uga(t) * (a * b))
    s = sum(sl(t) * Uga(t) for t in range(NU))
    return U0 - sum(icept(-Uc(t), Uga(t) * (a * b), sl(t), Uga(t) * sq(a), Uga(t) * sq(b)) for t in range(NU)) - max(s * sq(a), s * sq(b))
assert all(0 < ww(t) and 0 < wbe(t) for t in range(5))
assert all(1 <= max(Ulow(rgrid(i), rgrid(i + 1)), 0) * (1 / rgrid(i + 1) + wc - Wr(rgrid(i))) for i in range(odim(9)))
assert 1 <= max(U0 - sum(abs(Uc(t)) * exp(-Uga(t) * sq(rgrid(odim(9)))) for t in range(NU)), 0) * (wc - Wr(rgrid(odim(9))))
assert all(Rca(Rc(r)) == max(lcl(lra(r)),lcl(lrb(r))) and Rcb(Rc(r)) == min(lcl(lra(r)),lcl(lrb(r))) for r in range(lNR))
def Uden(c: Nat, e: Nat, t: Nat) -> Real:
    return 1 + Uga(t) * (1 / (lex(Rca(c)) + lex(Rcb(c))) + 1 / (lex(Rca(e)) + lex(Rcb(e))))
@table(odim(10),odim(10),NU)
def Upre(c: Nat, e: Nat, t: Nat) -> Real:
    return Uc(t) / sqrt(Uden(c,e,t)) ** 3
@table(odim(10),odim(10),NU)
def Uexp(c: Nat, e: Nat, t: Nat) -> Real:
    return -(Uga(t) / Uden(c,e,t))
def lker(r: Nat, s: Nat, d: Real) -> Real:
    c = Rc(r)
    e = Rc(s)
    return U0 + sum(Upre(c,e,t) * exp(Uexp(c,e,t) * d) for t in range(NU))
@table(5,5,lno,lno)
def xh(i: Nat, j: Nat, k: Nat, l: Nat) -> Real:
    return sum(xi(k,c) * zz(l,i,j,c) for c in range(NZ))
@table(5,5,lno,lno)
def lx(i: Nat, j: Nat, k: Nat, l: Nat) -> Real:
    return xh(i,j,k,l) + xh(j,i,l,k)
# Two-electron integrals. Two triangles share each table.
def lJf(f: Nat, r: Nat, s: Nat) -> Real:
    return lRk(r) * lRk(s) * lker(r, s, sq(lRx(r,0) - lRx(s,0)) + sq(lRx(r,1) - lRx(s,1)) + sq(pm(1 - f, lRx(r,2), lRx(s,2))))
@table(lNR,lNR + 1)
def lJt(r: Nat, s: Nat) -> Real:
    return lJf(0,r,s) if s <= r else lJf(1,s - 1,r)
def lJs(f: Nat, r: Nat, s: Nat) -> Real:
    return pm(f, lJt(max(r,s),min(r,s)), lJt(min(r,s),max(r,s) + 1))
def lJh(s: Nat, r: Nat, m: Nat) -> Real:
    return pm(lap(lpb(s,m)), lJs(s,r,lpR(s,m,0)), lJs(s,r,lpR(s,m,1)))
def lIf(s: Nat, k: Nat, m: Nat) -> Real:
    return 2 * pm(lap(lpb(s,k)), lJh(s,lpR(s,k,0),m), lJh(s,lpR(s,k,1),m))
@table(lne(0),lne(0) + 1)
def lIt(r: Nat, s: Nat) -> Real:
    return lIf(0,r,s) if s <= r else (lIf(1,s - 1,r) if s <= lne(1) else 0)
@table(2,ldim(7),lnP,ldim(8))
def lT1(s: Nat, m: Nat, u: Nat, p: Nat) -> Real:
    o = lop(p)
    def f(v: Nat) -> Real:
        k = lpix(u,v)
        return lC(p,v) * lIt(max(m,k) if s == 0 else min(m,k), min(m,k) if s == 0 else max(m,k) + 1)
    return sum(f(lsp(o,a)) for a in range(lns(o))) if (lap(u) + o) % 2 == s and m < lne(s) else 0
@table(2,ldim(7),ldim(8),ldim(8))
def lT2(s: Nat, m: Nat, p: Nat, q: Nat) -> Real:
    return sum(lC(p,lsp(lop(p),a)) * lT1(s,m,lsp(lop(p),a),q) for a in range(lns(lop(p)))) if (lop(p) + lop(q)) % 2 == s and q <= p else 0
@table(ldim(8),ldim(8),lnP,lM)
def lT3(p: Nat, q: Nat, u: Nat, r: Nat) -> Real:
    return sum(lC(r,lsp(lop(r),a)) * lT2(lps(u,lsp(lop(r),a)),lpix(u,lsp(lop(r),a)),p,q) for a in range(lns(lop(r)))) if (lop(p) + lop(q) + lap(u) + lop(r)) % 2 == 0 and q <= p else 0
@table(ldim(8),ldim(8),lM,lM)
def lT4(p: Nat, q: Nat, r: Nat, s: Nat) -> Real:
    return sum(lC(r,lsp(lop(r),a)) * lT3(p,q,lsp(lop(r),a),s) for a in range(lns(lop(r)))) if (lop(p) + lop(q) + lop(r) + lop(s)) % 2 == 0 and q <= p else 0
def lT5(p: Nat, q: Nat, r: Nat, s: Nat) -> Real:
    return lT4(max(p,q),min(p,q),r,s)
assert all((lop(i) + lop(j) + lop(k) + lop(l)) % 2 == 0 or lx(i,j,k,l) == 0 for i in range(5) for j in range(5) for k in range(lnx) for l in range(lnx))
@table(5,5,ln,lnx)
def lx1(i: Nat, j: Nat, v: Nat, k: Nat) -> Real:
    return sum(lx(i,j,k,l) * lC(l,v) for l in range(lnx)) if j <= i else 0
@table(5,5,ln,ln)
def lxa(i: Nat, j: Nat, u: Nat, v: Nat) -> Real:
    return sum(lC(k,u) * lx1(i,j,v,k) for k in range(lnx)) if j <= i else 0
assert all(lap(v) == (lop(i) + lop(j) + lap(u)) % 2 or lxa(i,j,u,v) == 0 for i in range(5) for j in range(5) for u in range(ln) for v in range(ln))
def lyr(i: Nat, j: Nat, u: Nat, v: Nat, w: Nat) -> Real:
    o = (lop(i) + lop(j) + lap(w)) % 2
    s = lps(u,w)
    m = lpix(u,w)
    def f(z: Nat) -> Real:
        k = lpix(v,z)
        return lxa(i,j,w,z) * lIt(max(m,k) if s == 0 else min(m,k), min(m,k) if s == 0 else max(m,k) + 1)
    return sum(f(lsp(o,a)) for a in range(lnf(o)))
@table(ln,ln,5,5)
def lyt(u: Nat, v: Nat, i: Nat, j: Nat) -> Real:
    return sum(lyr(i,j,u,v,w) for w in range(ln)) if (lop(i) + lop(j) + lap(u) + lap(v)) % 2 == 0 and (j < i or (i == j and v <= u)) else 0
@table(5,5,ln,ln)
def lya(i: Nat, j: Nat, u: Nat, v: Nat) -> Real:
    return lyt(u,v,i,j) if j < i or (i == j and v <= u) else lyt(v,u,j,i)
@table(5,5,lnx,ln)
def ly1(i: Nat, j: Nat, l: Nat, u: Nat) -> Real:
    return sum(lC(l,v) * lya(i,j,u,v) for v in range(ln)) if j <= i else 0
@table(5,5,lnx,lnx)
def ly2(i: Nat, j: Nat, k: Nat, l: Nat) -> Real:
    return sum(lC(k,u) * ly1(i,j,l,u) for u in range(ln)) if j <= i else 0
def ly(i: Nat, j: Nat, k: Nat, l: Nat) -> Real:
    return ly2(i,j,k,l) if j <= i else ly2(j,i,l,k)
@table(lM,lM,lM,lM)
def XP(p: Nat, q: Nat, a: Nat, b: Nat) -> Real:
    return XPo(p,q,a,b) if p < 5 and q < 5 else XPd(p,q,a,b) + XPd(q,p,b,a) + XPd(a,b,p,q) + XPd(b,a,q,p)
assert all(XP(p,q,a,b) == XP(q,p,b,a) and (lop(b) == (lop(p) + lop(q) + lop(a)) % 2 or XP(p,q,a,b) == 0) for p in range(lM) for q in range(lM) for a in range(lM) for b in range(lM))
def Psp(i0: Nat, i1: Nat) -> Nat: ...
def Pns(i0: Nat) -> Nat: ...
assert all(all(Psp(s,a) < lM for a in range(Pns(s))) and all(sum(1 if Psp(s,a) == u else 0 for a in range(Pns(s))) == (1 if lop(u) == s else 0) for u in range(lM)) for s in range(2))
@table(lM,lM,lM,lM)
def UP(p: Nat, q: Nat, a: Nat, b: Nat) -> Real:
    return lT5(p,a,q,b)
@table(lM,lM,lM,lM)
def UXt(r: Nat, s: Nat, p: Nat, q: Nat) -> Real:
    def f(a: Nat, o: Nat) -> Real:
        return sum(XP(p,q,a,Psp(o,b)) * UP(r,s,a,Psp(o,b)) for b in range(Pns(o)))
    return sum(f(a,(lop(p) + lop(q) + lop(a)) % 2) for a in range(lM)) + (ly(p,q,r,s) if p < 5 and q < 5 else 0) if (lop(p) + lop(q) + lop(r) + lop(s)) % 2 == 0 and q <= p else 0
@table(lM,lM,lM,lM)
def UX(p: Nat, q: Nat, r: Nat, s: Nat) -> Real:
    return UXt(r,s,p,q)
def xUX(i: Nat, j: Nat, p: Nat, q: Nat) -> Real:
    return sum(XP(p,q,a,b) * ly(i,j,a,b) for a in range(lM) for b in range(lM)) + (sum(lx(p,q,a,b) * ly(i,j,a,b) for a in range(lno) for b in range(lno)) if p < 5 and q < 5 else 0)
@table(lM,lM,lM,lM)
def XUt(p: Nat, q: Nat, r: Nat, s: Nat) -> Real:
    def f(a: Nat, o: Nat) -> Real:
        return sum(XP(r,s,a,Psp(o,b)) * UX(p,q,a,Psp(o,b)) for b in range(Pns(o)))
    return sum(f(a,(lop(r) + lop(s) + lop(a)) % 2) for a in range(lM)) + (xUX(r,s,p,q) if r < 5 and s < 5 else 0) if (lop(p) + lop(q) + lop(r) + lop(s)) % 2 == 0 and q <= p and r <= p and s <= p else 0
def XUh(p: Nat, q: Nat, r: Nat, s: Nat) -> Real:
    return XUt(p,q,r,s) if q <= p else XUt(q,p,s,r)
def XUX(p: Nat, q: Nat, r: Nat, s: Nat) -> Real:
    return XUh(p,q,r,s) if max(r,s) <= max(p,q) else XUh(r,s,p,q)
# Cubic squares, which control the coupling out of the active space.
@table(lno,5,5,NZ)
def zd(l: Nat, i: Nat, j: Nat, c: Nat) -> Real:
    return 2 * zz(l,i,j,c) - zz(l,j,i,c)
@table(lno,lno)
def ZN(l: Nat, m: Nat) -> Real:
    return sum(zz(l,i,j,c) * zd(m,i,j,c) for i in range(5) for j in range(5) for c in range(NZ))
@table(5,5,5,5)
def ZA(i: Nat, j: Nat, u: Nat, v: Nat) -> Real:
    return sum(zz(l,i,j,c) * zz(l,u,v,c) for l in range(lno) for c in range(NZ))
@table(lM,5,lM,5)
def TA(l: Nat, i: Nat, m: Nat, u: Nat) -> Real:
    return sum(zz(l,i,j,c) * zz(m,u,j,c) for j in range(5) for c in range(NZ))
@table(lM,5,lM,5)
def TH(l: Nat, i: Nat, m: Nat, u: Nat) -> Real:
    return sum(zd(l,j,i,c) * zz(m,j,u,c) - zz(l,j,i,c) * zz(m,u,j,c) for j in range(5) for c in range(NZ))
def TB(l: Nat, i: Nat, m: Nat, u: Nat) -> Real:
    return TA(l,i,m,u) + 2 * TH(l,i,m,u)
def hX(l: Nat, m: Nat) -> Real:
    return sum(xi(l,c) * xi(m,c) for c in range(NZ)) + (2 * sum(xh(i,m,l,i) - 2 * xh(m,i,l,i) for i in range(5)) if m < 5 else 0)
def hN(l: Nat, m: Nat) -> Real:
    return 0 if l < lM else (0 if m < lM else ZN(l,m))
def VA(p: Nat, q: Nat, r: Nat, s: Nat) -> Real:
    return ZA(p,q,r,s) if p < 5 and q < 5 and r < 5 and s < 5 else 0
cC = 2 * sum(TB(i,i,u,u) for i in range(5) for u in range(5))
def hC(p: Nat, q: Nat) -> Real:
    return sum(2 * TA(p,i,q,i) + TH(p,i,q,i) for i in range(5)) - (sum(TB(i,i,q,p) for i in range(5)) if p < 5 else 0) - (sum(TB(p,q,i,i) for i in range(5)) if q < 5 else 0)
def VC(p: Nat, q: Nat, r: Nat, s: Nat) -> Real:
    return (TH(p,r,s,q) if q < 5 and r < 5 else 0) - (TA(p,s,r,q) if q < 5 and s < 5 else 0)
# The long-range part W.
def wnk(i0: Nat) -> Nat: ...
def wi(i0: Nat, i1: Nat) -> Nat: ...
def wm(i0: Nat, i1: Nat, i2: Nat) -> Nat: ...
def wl(i0: Nat) -> Nat: ...
def we(i0: Nat) -> Real: ...
def wraw(i0: Nat, i1: Nat) -> Real: ...
def wkd(i0: Nat, i1: Nat, i2: Nat, i3: Nat) -> Real: ...
def wde(i0: Nat) -> Real: ...
NG = odim(11)
NK = odim(12)
@table(NG,3)
def wpos(g: Nat, k: Nat) -> Real:
    return wraw(g,k) / 1000
@table(NG)
def wea(g: Nat) -> Real:
    return abs(we(g))
assert all(0 < wde(t) and all(lal(wmi(t,k)) < 2 * wbe(t) for k in range(wnm(t))) and all(wea(wi(t,k)) == wbe(t) and all(wea(wm(t,k,l)) == wbe(t) + wbe(t) and all(2 * wraw(wm(t,k,l),i) == wraw(wi(t,k),i) + wraw(wi(t,l),i) for i in range(3)) for l in range(wnk(t))) for k in range(wnk(t))) for t in range(5))
def weta(b: Real, g: Real) -> Real:
    return 2 * b * g / (2 * b - g)
def wgram(b: Real, g: Real, h: Real, d: Real) -> Real:
    return gvol(2 * b + 2 * b) * gov(weta(b,g), weta(b,h), d) / (gvol(2 * b + weta(b,g)) * gvol(2 * b + weta(b,h)))
def wdd(t: Nat, k: Nat, l: Nat) -> Real:
    return sum(sq(wpos(wi(t,k),i) - wpos(wi(t,l),i)) for i in range(3))
@table(5,NK,NK)
def wK(t: Nat, k: Nat, l: Nat) -> Real:
    return wgram(wbe(t), wbe(t), wbe(t), wdd(t,k,l))
@table(5,NK,lM,lM)
def wka(t: Nat, k: Nat, p: Nat, q: Nat) -> Real:
    return wkd(t,k,p,q) - wkd(t,k,q,p)
@table(5,NK,lM,lM)
def wKk(t: Nat, k: Nat, p: Nat, q: Nat) -> Real:
    return sum(wK(t,k,l) * wka(t,l,p,q) for l in range(wnk(t)))
def KKf(p: Nat, q: Nat, r: Nat, s: Nat) -> Real:
    return sum(ww(t) * sum(wka(t,k,p,q) * wKk(t,k,r,s) for k in range(wnk(t))) for t in range(5))
@table(lM,lM,lM,lM)
def KKt(p: Nat, q: Nat, r: Nat, s: Nat) -> Real:
    return KKf(p,q,r,s) if q <= p and s <= r else 0
def KKh(p: Nat, q: Nat, r: Nat, s: Nat) -> Real:
    return KKt(p,q,r,s) if s <= r else -KKt(p,q,s,r)
def KK(p: Nat, q: Nat, r: Nat, s: Nat) -> Real:
    return KKh(p,q,r,s) if q <= p else -KKh(q,p,r,s)
def PMf(g: Nat, a: Nat, b: Nat) -> Real:
    return lkk(a,b) * gov(lal(a) + lal(b), wea(g), sum(sq(lct(a,b,k) - wpos(g,k)) for k in range(3)))
@table(NG,ln,ln)
def PM0(g: Nat, a: Nat, b: Nat) -> Real:
    return PMf(g,a,b) if b <= a else 0
@table(NG,lM,ln)
def PM1(g: Nat, p: Nat, a: Nat) -> Real:
    return sum(lCA(p,b) * PM0(g,max(a,b),min(a,b)) for b in range(ln))
def PMd(g: Nat, p: Nat, l: Nat) -> Real:
    return sum(lCA(l,a) * PM1(g,p,a) for a in range(ln))
@table(NG,lM,lno)
def PM2(g: Nat, p: Nat, l: Nat) -> Real:
    return PMd(g,p,l) if l < wl(g) else 0
def PM(g: Nat, p: Nat, l: Nat) -> Real:
    return PM2(g,p,l) if l < wl(g) else PMd(g,p,l)
@table(5,lM,lno)
def wEL(t: Nat, q: Nat, l: Nat) -> Real:
    return sum(wka(t,k,p,q) * PM(wi(t,k),p,l) for k in range(wnk(t)) for p in range(lM))
@table(5,NK,lM,lM)
def wY(t: Nat, k: Nat, p: Nat, s: Nat) -> Real:
    return sum(exp(-(wbe(t) * wbe(t) / (wbe(t) + wbe(t))) * wdd(t,k,l)) * sum(wka(t,l,r,s) * PM(wm(t,k,l),p,r) for r in range(lM)) for l in range(wnk(t))) if k < wnk(t) else 0
@table(5,lM,lM)
def wTT(t: Nat, q: Nat, s: Nat) -> Real:
    return sum(wka(t,k,p,q) * wY(t,k,p,s) for k in range(wnk(t)) for p in range(lM)) - sum(wEL(t,q,l) * wEL(t,s,l) for l in range(lno))
def wcc(t: Nat) -> Real:
    return sum(wmc(t,k) / ww(t) * (wmc(t,l) / ww(t)) * wgram(wbe(t), lal(wmi(t,k)), lal(wmi(t,l)), ldd(wmi(t,k),wmi(t,l))) for k in range(wnm(t)) for l in range(wnm(t)))
def whh(t: Nat, p: Nat, q: Nat) -> Real:
    return (2 * wEL(t,p,q) if p < lM else 0) + (wTT(t,p,q) * (1 / wde(t)) if p < lM and q < lM else 0) - wde(t) * delta(p,q)
cW = sum(ww(t) * (10 + wcc(t) + 10 * wde(t)) for t in range(5))
def hW(p: Nat, q: Nat) -> Real:
    return sum(ww(t) * whh(t,p,q) for t in range(5))
def hK(p: Nat, q: Nat) -> Real:
    return sum(KK(r,p,r,q) for r in range(lM))
# Multipliers of the positivity conditions on the two-electron density matrix.
def Zd(i0: Nat, i1: Nat, i2: Nat) -> Real: ...
def Z1d(i0: Nat, i1: Nat, i2: Nat) -> Real: ...
def gc(i0: Nat, i1: Nat) -> Real: ...
def Zm(w: Nat, i: Nat, j: Nat) -> Real:
    return Zd(w,max(i,j),min(i,j))
def Z1(w: Nat, i: Nat, j: Nat) -> Real:
    return Z1d(w,i,j)
assert all(psd(lM * lM, lambda i, j: Zm(w,i,j)) for w in range(3))
assert all(psd(lM, lambda i, j: Z1(w,i,j)) for w in range(2))
def ZG(p: Nat, q: Nat, r: Nat, s: Nat) -> Real:
    return Zm(0,q + lM * p,s + lM * r)
def ZT(p: Nat, q: Nat, r: Nat, s: Nat) -> Real:
    return Zm(1,q + lM * p,s + lM * r)
def ZQ(p: Nat, q: Nat, r: Nat, s: Nat) -> Real:
    return Zm(2,q + lM * p,s + lM * r)
cZ = sum(ZG(p,q,r,s) * gc(p,q) * gc(r,s) for p in range(lM) for q in range(lM) for r in range(lM) for s in range(lM)) + sum(4 * ZQ(p,q,p,q) - 2 * ZQ(p,q,q,p) for p in range(lM) for q in range(lM)) + 20 * sum(Z1(1,p,p) for p in range(lM))
def hZ(p: Nat, q: Nat) -> Real:
    return sum(ZG(r,p,r,q) + 3 * ZT(r,p,r,q) - 2 * ZQ(r,q,r,p) - 2 * ZQ(q,r,p,r) + ZQ(r,q,p,r) + ZQ(q,r,r,p) - 2 * Z1(1,r,r) * delta(p,q) for r in range(lM)) - sum((ZG(p,q,r,s) + ZG(r,s,p,q)) * gc(r,s) for r in range(lM) for s in range(lM)) + 9 * (Z1(0,p,q) - Z1(1,q,p))
def VZ(p: Nat, q: Nat, r: Nat, s: Nat) -> Real:
    return ZG(r,p,q,s) - 2 * ZT(s,p,q,r) - ZT(r,p,q,s) + ZQ(r,s,p,q) + (Z1(1,r,p) - Z1(0,p,r)) * delta(q,s)
@table(lM,lM,lM,lM)
def Vtot(p: Nat, q: Nat, r: Nat, s: Nat) -> Real:
    return XP(r,s,p,q) - 0.5 * XUX(p,q,r,s) - VA(p,q,r,s) - 1.125 * VC(p,q,r,s) - 0.5 * KK(r,p,q,s) - VZ(p,q,r,s)
def Vsym(p: Nat, q: Nat, r: Nat, s: Nat) -> Real:
    return Vtot(p,q,r,s) + Vtot(q,p,s,r)
def hP(p: Nat, q: Nat) -> Real:
    return 1.125 * hC(p,q) + 0.5 * hK(p,q) + hZ(p,q)
@table(lno,lno)
def Rtot(p: Nat, q: Nat) -> Real:
    return hX(p,q) - ZN(p,q) + 180 * hN(p,q) + 0.5 * hW(p,q) + (hP(p,q) if p < lM and q < lM else 0)
@table(lno,ln)
def R1(p: Nat, b: Nat) -> Real:
    return sum(Rtot(p,q) * lCA(q,b) for q in range(lno))
def R2(a: Nat, b: Nat) -> Real:
    return sum(lCA(p,a) * R1(p,b) for p in range(lno)) if a < ln and b < ln else 0
assert (-28.25353) <= show(enuc - 10 * (lam1 + 1 / dinv + sum(nchg(A) * cv0(A) for A in range(7))) - 45 * wc - 1.125 * cC - 0.5 * cW - cZ)
assert psd(onf, lambda i, j: oMx(i,j) - R2(i,j))
assert psd(lM * lM, lambda i, j: Vsym(i // lM, i % lM, j // lM, j % lM))
```

The certificate's arrays, by value or by size: ldim = [168, 1129, 7464, 116, 42, 168, 474, 3647, 42]; lcl: 1129; llex: 474; lraw: 1129 × 3; lmi: 1129; lia: 168; lap: 168; lop: 168; lC0: 168 × 168; lra: 7464; lrb: 7464; lpa: 2 × 7464; lpb: 2 × 7464; lpR: 2 × 7464 × 2; lpix: 168 × 168; lne = [7464, 6732]; lsp: 2 × 168; lns = [73, 43]; lnf = [102, 66]; xi: 168 × 126; zz: 168 × 5 × 5 × 126; XPd: 42 × 42 × 42 × 42; XPo: 5 × 5 × 42 × 42; Zd: 3 × 1764 × 1764; gc: 42 × 42; Z1d: 2 × 42 × 42; wnk = [35, 10, 4, 4, 0]; wi: 5 × 35; wm: 5 × 35 × 35; wl: 273; wkd: 5 × 35 × 42 × 42; we: 273; wraw: 273 × 3; wde = [0.2, 0.04, 0.004, 0.001, 0.00012060526328928783]; Uc: 7; Ug: 7; wbe = [0.0705683824745649, 0.018264439953622966, 0.0034984883140387548, 0.000524877491557301, 3.734608543656761e-05]; ww = [0.12929913615691233, 0.11141239313249204, 0.059164515500607445, 0.02653136346803115, 0.013992591741957078]; Pns = [28, 14]; Psp: 2 × 42; cn = [24, 17, 17, 17, 17, 17, 17]; ci: 7 × 24; cc: 7 × 24; ceps = [7e-07, 7e-07, 7e-07, 7e-07, 7e-07, 7e-07, 7e-07]; cv0: 7; vi: 521; vc: 521; vp: 521; vm: 521; vw: 127 × 127; vk: 127; vcl: 49; vj: 521; brad: 521; oty: 1788; opa: 1788; oXd: 389 × 1788; oXj: 638; oXm: 638; omr: 1788; wnm = [35, 22, 17, 9, 1]; wmi: 5 × 35; wmc: 5 × 35; Rc: 7464; Rca: 465; Rcb: 465; nraw: 7 × 3; odim = [350, 638, 127, 521, 76000, 49, 40, 7, 126, 400000, 465, 273, 35, 1066, 1788]; opar = [0.15079915681639688, 7.692307692307692, 424.90037771941246, 0.0024000000000000002, 6.666666666666667]; udim = [126, 126, 4321, 126, 126, 126, 80, 4321, 5]; ucl: 126; ulex: 80; uraw: 126 × 3; umi: 126; uia: 126; uap: 126; uop: 126; uC0: 126 × 126; ura: 4321; urb: 4321; ….

The calls to `show` printed:

```text
[-6.900356136835653567007685e-6 +/- 8.00e-14]
[-28.25251325152144272438918 +/- 1.85e-23]
```

## Proof

Comments that start with `-->` or `/->` are Lean's own output: what is new in the first goal and its hypotheses before the next tactic, apart from very long entries. In them, … is a subterm that hasn't changed since that goal or hypothesis was last shown.

```lean
set_option maxHeartbeats 4000000
noncomputable section
open MeasureTheory Finset
namespace Z
section
variable {α β : Type} [MeasureSpace α] [MeasureSpace β] {f g : α → ℝ}
@[fun_prop] structure Bd (f : α → ℝ) : Prop where
  m : Measurable f
  b : ∃ C, ∀ x, |f x| ≤ C
@[fun_prop] structure Good (f : α → ℝ) : Prop where
  bd' : Bd f
  i' : Integrable f
@[fun_prop] lemma Good.bd (h : Good f) : Bd f := h.1
@[fun_prop] lemma Good.i (h : Good f) : Integrable f := h.2
@[fun_prop] lemma Bd.const (c : ℝ) : Bd (fun _ : α => c) := ⟨measurable_const, |c|, fun _ => le_rfl⟩
lemma Bd.cmp (h : Bd f) {k : β → α} (hk : Measurable k) : Bd (fun x => f (k x)) :=
  ⟨h.m.comp hk, h.b.imp fun _ h _ => h _⟩
@[fun_prop] lemma Bd.add (h : Bd f) (k : Bd g) : Bd (fun x => f x + g x) := …  -- left out, as it's much like another proof
@[fun_prop] lemma Bd.mul (h : Bd f) (k : Bd g) : Bd (fun x => f x * g x) := …  -- left out, as it's much like another proof
@[fun_prop] lemma Bd.sub (h : Bd f) (k : Bd g) : Bd (fun x => f x - g x) := by
  simpa [sub_eq_add_neg] using h.add ((Bd.const (-1)).mul k)
@[fun_prop] lemma Bd.sq (h : Bd f) : Bd (fun x => f x ^ 2) := by simpa [pow_two] using h.mul h
@[fun_prop] lemma Bd.sum {ι : Type} (s : Finset ι) {f : ι → α → ℝ} (h : ∀ i, Bd (f i)) : Bd (fun x => ∑ i ∈ s, f i x) := …  -- left out, as it's much like another proof
lemma Bd.imul (h : Bd f) {μ : Measure α} (k : Integrable g μ) : Integrable (fun x => f x * g x) μ := by
  obtain ⟨m, C, h⟩ := h
  exact k.bdd_mul m.aestronglyMeasurable (ae_of_all _ h)
lemma Bd.muli (h : Bd f) {μ : Measure α} (k : Integrable g μ) : Integrable (fun x => g x * f x) μ := by
  simpa only [mul_comm] using h.imul k
@[fun_prop] lemma Good.zero : Good (fun _ : α => (0:ℝ)) := ⟨Bd.const 0, integrable_zero _ _ _⟩
@[fun_prop] lemma Good.add (h : Good f) (k : Good g) : Good (fun x => f x + g x) := ⟨h.1.add k.1, h.2.add k.2⟩
@[fun_prop] lemma Good.sub (h : Good f) (k : Good g) : Good (fun x => f x - g x) := ⟨h.1.sub k.1, h.2.sub k.2⟩
@[fun_prop] lemma Good.bmul (h : Bd f) (k : Good g) : Good (fun x => f x * g x) := ⟨h.mul k.1, h.imul k.2⟩
@[fun_prop] lemma Good.mulb (h : Good f) (k : Bd g) : Good (fun x => f x * g x) := ⟨h.1.mul k, k.muli h.2⟩
@[fun_prop] lemma Good.sq (h : Good f) : Good (fun x => f x ^ 2) := by simpa [pow_two] using h.mulb h.1
lemma Good.sum' {ι : Type} (s : Finset ι) {f : ι → α → ℝ} (h : ∀ i ∈ s, Good (f i)) : Good (fun x => ∑ i ∈ s, f i x) := …  -- left out, as it's much like another proof
@[fun_prop] lemma Good.sum {ι : Type} (s : Finset ι) {f : ι → α → ℝ} (h : ∀ i, Good (f i)) : Good (fun x => ∑ i ∈ s, f i x) :=
  Good.sum' s fun i _ => h i
end
def dl {ι : Type} [DecidableEq ι] (p q : ι) : ℝ := if p = q then 1 else 0
lemma dl_comm {ι : Type} [DecidableEq ι] (p q : ι) : dl p q = dl q p := by simp [dl, eq_comm]
structure CAR {ι : Type} (g : ι → ι → ℝ) (V : ℕ → Type) [∀ n, AddCommGroup (V n)] [∀ n, Module ℝ (V n)] where
  ip : ∀ {n}, V n →ₗ[ℝ] V n →ₗ[ℝ] ℝ
  a : ∀ {n}, ι → V (n+1) →ₗ[ℝ] V n
  c : ∀ {n}, ι → V n →ₗ[ℝ] V (n+1)
  sy : ∀ {n} (u v : V n), ip u v = ip v u
  nn : ∀ {n} (u : V n), 0 ≤ ip u u
  adj : ∀ {n} p (u : V n) v, ip (c p u) v = ip u (a p v)
  aa : ∀ {n} p q (u : V (n+2)), a p (a q u) = - a q (a p u)
  cc : ∀ {n} p q (u : V n), c p (c q u) = - c q (c p u)
  ac : ∀ {n} p q (u : V (n+1)), a p (c q u) = g p q • u - c q (a p u)
  ac0 : ∀ p q (u : V 0), a p (c q u) = g p q • u

section
variable {X : Type} {n : ℕ}
def sg {n : ℕ} (π : Equiv.Perm (Fin n)) : ℝ := ((Equiv.Perm.sign π : ℤ) : ℝ)
lemma sg_mul (π τ : Equiv.Perm (Fin n)) : sg (π * τ) = sg π * sg τ := by simp [sg]
lemma sg_sq (π : Equiv.Perm (Fin n)) : sg π ^ 2 = 1 := by
  rcases Int.units_eq_one_or (Equiv.Perm.sign π) with h | h <;> simp [sg, h]
lemma sg_swap {i j : Fin n} (h : i ≠ j) : sg (Equiv.swap i j) = -1 := by simp [sg, h]
def Anti (F : (Fin n → X) → ℝ) : Prop := ∀ (π : Equiv.Perm (Fin n)) x, F (x ∘ π) = sg π * F x
lemma anti_adj {F : (Fin (n+1) → X) → ℝ} (h : ∀ (i : Fin n) x, F (x ∘ Equiv.swap i.castSucc i.succ) = - F x) : Anti F := by
  intro π
  --> π : Equiv.Perm (Fin (n + 1))  ⊢ ∀ (x : Fin (n + 1) → X), F (x ∘ ⇑π) = sg π * F x
  have : π ∈ Submonoid.closure (Set.range fun i : Fin n => Equiv.swap i.castSucc i.succ) := by
    rw [Equiv.Perm.mclosure_swap_castSucc_succ]; /-> ⊢ π ∈ ⊤ -/ trivial
  induction this using Submonoid.closure_induction with
  --> hx : x✝ ∈ Set.range fun i => Equiv.swap i.castSucc i.succ
  --> ⊢ ∀ (x : Fin (n + 1) → X), F (x ∘ ⇑x✝) = sg x✝ * F x
  | mem _ hx => obtain ⟨i, rfl⟩ := hx; intro x; rw [h, sg_swap Fin.castSucc_lt_succ.ne]; /-> i : Fin n;  x : Fin (n + 1) → X  ⊢ -F x = -1 * F x -/ ring
  --> ⊢ ∀ (x : Fin (n + 1) → X), F (x ∘ ⇑1) = sg 1 * F x
  | one => simp [sg]
  --> a b : Equiv.Perm (Fin (n + 1))
  --> hx✝ : a ∈ Submonoid.closure (Set.range fun i => Equiv.swap i.castSucc i.succ)
  --> hy✝ : b ∈ Submonoid.closure (Set.range fun i => Equiv.swap i.castSucc i.succ)
  --> ha : ∀ (x : Fin (n + 1) → X), F (x ∘ ⇑a) = sg a * F x
  --> hb : ∀ (x : Fin (n + 1) → X), F (x ∘ ⇑b) = sg b * F x
  --> ⊢ ∀ (x : Fin (n + 1) → X), F (x ∘ ⇑(a * b)) = sg (a * b) * F x
  | mul a b _ _ ha hb => intro x; rw [Equiv.Perm.coe_mul, ← Function.comp_assoc, hb, ha, sg_mul]; /-> x : Fin (n + 1) → X  ⊢ sg b * (sg a * F x) = sg a * sg b * F x -/ ring
abbrev cs (y : X) (x : Fin n → X) : Fin (n+1) → X := Fin.cons y x
lemma cs_ex (x : Fin (n+1) → X) : ∃ y z, x = cs y z := ⟨_, _, (Fin.cons_self_tail x).symm⟩
lemma cs_swap (y : X) (x : Fin n → X) (i j : Fin n) : cs y x ∘ Equiv.swap i.succ j.succ = cs y (x ∘ Equiv.swap i j) :=
  (Matrix.cons_swap y x i j).symm
lemma cs_swap0 (y z : X) (x : Fin n → X) : cs y (cs z x) ∘ Equiv.swap 0 1 = cs z (cs y x) :=
  Matrix.cons_cons_comp_swap_zero_one y z x
lemma Anti.sl {F : (Fin (n+1) → X) → ℝ} (h : Anti F) (y : X) : Anti fun x => F (cs y x) := by
  cases n with
  | zero => intro π x; simp [Subsingleton.elim π 1, sg]
  | succ n =>
    apply anti_adj; intro i x
    rw [← cs_swap, h, sg_swap ((Fin.succ_injective _).ne Fin.castSucc_lt_succ.ne)]; ring
lemma Anti.sw {F : (Fin (n+2) → X) → ℝ} (h : Anti F) (y z : X) (x) : F (cs y (cs z x)) = - F (cs z (cs y x)) := by
  rw [← cs_swap0, h, sg_swap (by simp)]; ring
def cre (f : X → ℝ) (F : (Fin n → X) → ℝ) (x : Fin (n+1) → X) : ℝ :=
  ∑ i : Fin (n+1), (-1)^(i:ℕ) * (f (x i) * F (i.removeNth x))
lemma cre0 (f : X → ℝ) (F : (Fin 0 → X) → ℝ) (y x) : cre f F (cs y x) = f y * F x := by simp [cre]
lemma cre_cs (f : X → ℝ) (F : (Fin (n+1) → X) → ℝ) (y x) :
    cre f F (cs y x) = f y * F x - cre f (fun z => F (cs y z)) x := by
  have this (i : Fin (n+1)) : i.succ.removeNth (cs y x) = cs y (i.removeNth x) := by
    ext j; cases j using Fin.cases <;> simp [Fin.removeNth]
  rw [cre, Fin.sum_univ_succ]; simp [cre, this, pow_succ, sub_eq_add_neg]
lemma cre_lin (f : X → ℝ) (F G : (Fin n → X) → ℝ) (a : ℝ) (x) : cre f (fun z => a * F z - G z) x = a * cre f F x - cre f G x := by
  simp only [cre, mul_sum, ← sum_sub_distrib]; /-> ⊢ ∑ x_1, (-1) ^ ↑x_1 * (f (x x_1) * (a * F (x_1.removeNth x) - G (x_1.removeNth x))) = ∑ x_1, (a * ((-1) ^ ↑x_1 * (f (x x_1) * F (x_1.removeNth x))) - (-1) ^ ↑x_1 * (f (x x_1) * G (x_1.removeNth x))) -/ exact sum_congr rfl fun _ _ => by ring
lemma cre_neg (f : X → ℝ) (F : (Fin n → X) → ℝ) (x) : cre f (fun z => - F z) x = - cre f F x := by simp [cre]
lemma cre_cre (f g : X → ℝ) (F : (Fin n → X) → ℝ) (x) : cre f (cre g F) x = - cre g (cre f F) x := by
  induction n with
  --> F : (Fin 0 → X) → ℝ;  x : Fin (0 + 1 + 1) → X
  | zero => obtain ⟨y, x, rfl⟩ := cs_ex x; obtain ⟨z, x, rfl⟩ := cs_ex x; simp only [cre_cs, cre0]; /-> y z : X;  x : Fin 0 → X  ⊢ f y * (g z * F x) - f z * (g y * F x) = -(g y * (f z * F x) - g z * (f y * F x)) -/ ring
  --> ih : ∀ (F : (Fin n → X) → ℝ) (x : Fin (n + 1 + 1) → X), cre f (cre g F) x = -cre g (cre f F) x
  --> F : (Fin (n + 1) → X) → ℝ;  x : Fin (n + 1 + 1 + 1) → X
  | succ n ih => obtain ⟨y, x, rfl⟩ := cs_ex x; simp only [cre_cs, cre_lin]; rw [ih]; /-> y : X;  x : Fin (n + 2) → X  ⊢ f y * cre g F x - (g y * cre f F x - -cre g (cre f fun z => F (cs y z)) x) = -(g y * cre f F x - (f y * cre g F x - cre g (cre f fun z => F (cs y z)) x)) -/ ring
lemma Anti.cr {F : (Fin n → X) → ℝ} (h : Anti F) (f : X → ℝ) : Anti (cre f F) := by
  induction n with
  --> F : (Fin 0 → X) → ℝ
  | zero => exact anti_adj fun i => i.elim0
  | succ n ih =>
    --> ih : ∀ {F : (Fin n → X) → ℝ}, Anti F → Anti (cre f F);  F : (Fin (n + 1) → X) → ℝ
    apply anti_adj; intro i x
    --> i : Fin (n + 1);  x : Fin (n + 1 + 1) → X
    --> ⊢ cre f F (x ∘ ⇑(Equiv.swap i.castSucc i.succ)) = -cre f F x
    obtain ⟨y, x, rfl⟩ := cs_ex x
    --> y : X;  x : Fin (n + 1) → X  ⊢ cre f F (cs y x ∘ ⇑(Equiv.swap i.castSucc i.succ)) = -cre f F (cs y x)
    cases i using Fin.cases with
    | zero =>
      --> ⊢ cre f F (cs y x ∘ ⇑(Equiv.swap (Fin.castSucc 0) (Fin.succ 0))) = -cre f F (cs y x)
      obtain ⟨z, x, rfl⟩ := cs_ex x
      --> z : X;  x : Fin n → X
      --> ⊢ cre f F (cs y (cs z x) ∘ ⇑(Equiv.swap (Fin.castSucc 0) (Fin.succ 0))) = -cre f F (cs y (cs z x))
      rw [Fin.castSucc_zero, Fin.succ_zero_eq_one, cs_swap0]
      --> ⊢ cre f F (cs z (cs y x)) = -cre f F (cs y (cs z x))
      cases n with
      --> ih : ∀ {F : (Fin 0 → X) → ℝ}, Anti F → Anti (cre f F);  F : (Fin (0 + 1) → X) → ℝ;  x : Fin 0 → X
      | zero => simp only [cre_cs, cre0]; /-> ⊢ f z * F (cs y x) - f y * F (cs z x) = -(f y * F (cs z x) - f z * F (cs y x)) -/ ring
      --> ih : ∀ {F : (Fin (n + 1) → X) → ℝ}, Anti F → Anti (cre f F);  F : (Fin (n + 1 + 1) → X) → ℝ
      --> x : Fin (n + 1) → X
      | succ n => simp only [cre_cs, h.sw z y, cre_neg]; /-> ⊢ f z * F (cs y x) - (f y * F (cs z x) - -cre f (fun z_1 => F (cs y (cs z z_1))) x) = -(f y * F (cs z x) - (f z * F (cs y x) - cre f (fun z_1 => F (cs y (cs z z_1))) x)) -/ ring
    | succ i =>
      --> i : Fin n  ⊢ cre f F (cs y x ∘ ⇑(Equiv.swap i.succ.castSucc i.succ.succ)) = -cre f F (cs y x)
      rw [← Fin.succ_castSucc, cs_swap, cre_cs, cre_cs, h, ih (h.sl y), sg_swap Fin.castSucc_lt_succ.ne]; /-> ⊢ f y * (-1 * F x) - -1 * cre f (fun x => F (cs y x)) x = -(f y * F x - cre f (fun z => F (cs y z)) x) -/ ring
variable [MeasureSpace X] [SigmaFinite (volume : Measure X)]
lemma int_ins (i : Fin (n+1)) (F : (Fin (n+1) → X) → ℝ) : ∫ x, F x = ∫ z : X × (Fin n → X), F (i.insertNth z.1 z.2) :=
  ((volume_preserving_piFinSuccAbove (fun _ => X) i).symm.integral_comp' F).symm
lemma ible_ins (i : Fin (n+1)) (F : (Fin (n+1) → X) → ℝ) : Integrable F ↔ Integrable fun z : X × (Fin n → X) => F (i.insertNth z.1 z.2) :=
  ((volume_preserving_piFinSuccAbove (fun _ => X) i).symm.integrable_comp_emb (MeasurableEquiv.measurableEmbedding _)).symm
lemma ible_cs (F : (Fin (n+1) → X) → ℝ) : Integrable F ↔ Integrable fun z : X × (Fin n → X) => F (cs z.1 z.2) := by
  simpa using ible_ins 0 F
lemma int_cs {F : (Fin (n+1) → X) → ℝ} (h : Integrable F) : ∫ x, F x = ∫ x, ∫ y, F (cs y x) := by
  rw [int_ins 0]; simp only [Fin.insertNth_zero']; exact integral_prod_symm _ ((ible_cs F).1 h)
@[fun_prop] lemma meas_cs {α : Type} [MeasurableSpace α] {f : α → X} {g : α → Fin n → X} (hf : Measurable f) (hg : Measurable g) : Measurable fun z => cs (f z) (g z) := by
  refine measurable_pi_iff.2 fun i => ?_
  cases i using Fin.cases <;> simp only [Fin.cons_zero, Fin.cons_succ] <;> fun_prop
def ann (f : X → ℝ) (F : (Fin (n+1) → X) → ℝ) (x : Fin n → X) : ℝ := ∫ y, f y * F (cs y x)
lemma ann_i {f : X → ℝ} (hf : Good f) {F : (Fin (n+1) → X) → ℝ} (h : Good F) (x) : Integrable fun y => f y * F (cs y x) :=
  (h.1.cmp (by fun_prop)).muli hf.2
lemma Good.an {f : X → ℝ} (hf : Good f) {F : (Fin (n+1) → X) → ℝ} (h : Good F) : Good (ann f F) := by
  have m := hf.1.m; have m' := h.1.m
  --> m : Measurable f;  m' : Measurable F
  obtain ⟨C, hC⟩ := h.1.b
  --> C : ℝ;  hC : ∀ (x : Fin (n + 1) → X), |F x| ≤ C
  refine ⟨⟨?_, ∫ y, |f y| * C, fun x => ?_⟩, ?_⟩
  --> ⊢ Measurable (ann f F)
  · exact (StronglyMeasurable.integral_prod_left' (f := fun z : X × (Fin n → X) => f z.1 * F (cs z.1 z.2)) (Measurable.stronglyMeasurable (by fun_prop))).measurable
  --> x : Fin n → X  ⊢ |ann f F x| ≤ ∫ (y : X), |f y| * C
  · exact norm_integral_le_of_norm_le (f := fun y => f y * F (cs y x)) (hf.2.abs.mul_const C) (ae_of_all _ fun y => by
      --> y : X  ⊢ ‖f y * F (cs y x)‖ ≤ |f y| * C
      rw [Real.norm_eq_abs, abs_mul]; gcongr; /-> ⊢ |F (cs y x)| ≤ C -/ apply hC)
  --> ⊢ Integrable (ann f F) volume
  · exact ((hf.1.cmp measurable_fst).imul ((ible_cs F).1 h.2)).integral_prod_right
lemma good_rm {f : X → ℝ} (hf : Good f) {F : (Fin n → X) → ℝ} (h : Good F) (i : Fin (n+1)) : Good fun x : Fin (n+1) → X => f (x i) * F (i.removeNth x) := by
  refine ⟨(hf.1.cmp (by fun_prop)).mul (h.1.cmp (by unfold Fin.removeNth; fun_prop)), ?_⟩
  --> ⊢ Integrable (fun x => f (x i) * F (i.removeNth x)) volume
  rw [ible_ins i]; simp only [Fin.insertNth_apply_same, Fin.removeNth_insertNth]; /-> ⊢ Integrable (fun z => f z.1 * F z.2) volume -/ exact hf.2.mul_prod h.2
variable (X) in
def FS (n : ℕ) : Submodule ℝ ((Fin n → X) → ℝ) where
  carrier := {F | Good F ∧ Anti F}
  zero_mem' := ⟨Good.zero, fun _ _ => by simp⟩
  add_mem' h k := ⟨h.1.add k.1, fun π x => by simp [h.2 π, k.2 π, mul_add]⟩
  smul_mem' c F h := ⟨Good.bmul (Bd.const c) h.1, fun π x => by simp [h.2 π, mul_left_comm]⟩
def An {f : X → ℝ} (hf : Good f) : FS X (n+1) →ₗ[ℝ] FS X n where
  toFun F := ⟨ann f F.1, hf.an F.2.1, fun π x => by
    --> ⊢ ann f (↑F) (x ∘ ⇑π) = sg π * ann f (↑F) x
    have := fun y => F.2.2.sl y π x
    --> this : ∀ (y : X), (fun x => ↑F (cs y x)) (x ∘ ⇑π) = sg π * (fun x => ↑F (cs y x)) x
    simp only at this
    --> this : ∀ (y : X), ↑F (cs y (x ∘ ⇑π)) = sg π * ↑F (cs y x)
    simp only [ann, this, ← integral_const_mul, mul_left_comm]⟩
  map_add' F G := by ext x; /-> x : Fin n → X  ⊢ ↑⟨ann f ↑(F + G), ⋯⟩ x = ↑(⟨ann f ↑F, ⋯⟩ + ⟨ann f ↑G, ⋯⟩) x -/ simpa [ann, mul_add] using integral_add (ann_i hf F.2.1 x) (ann_i hf G.2.1 x)
  map_smul' c F := by ext x; /-> x : Fin n → X  ⊢ ↑⟨ann f ↑(c • F), ⋯⟩ x = ↑((RingHom.id ℝ) c • ⟨ann f ↑F, ⋯⟩) x -/ simp [ann, ← integral_const_mul, mul_left_comm]
def Cr {f : X → ℝ} (hf : Good f) : FS X n →ₗ[ℝ] FS X (n+1) where
  toFun F := ⟨cre f F.1, Good.sum _ fun i => Good.bmul (Bd.const _) (good_rm hf F.2.1 i), F.2.2.cr f⟩
  map_add' F G := by ext x; /-> x : Fin (n + 1) → X  ⊢ ↑⟨cre f ↑(F + G), ⋯⟩ x = ↑(⟨cre f ↑F, ⋯⟩ + ⟨cre f ↑G, ⋯⟩) x -/ simp [cre, mul_add, sum_add_distrib]
  map_smul' c F := by ext x; /-> x : Fin (n + 1) → X  ⊢ ↑⟨cre f ↑(c • F), ⋯⟩ x = ↑((RingHom.id ℝ) c • ⟨cre f ↑F, ⋯⟩) x -/ simp [cre, mul_sum, mul_left_comm]
def Ip : FS X n →ₗ[ℝ] FS X n →ₗ[ℝ] ℝ := LinearMap.mk₂ ℝ (fun F G => (∫ x, F.1 x * G.1 x) / n.factorial)
  (fun F G H => by simp [add_mul, integral_add (F.2.1.mulb H.2.1.1).2 (G.2.1.mulb H.2.1.1).2, add_div])
  (fun c F G => by simp [mul_assoc, integral_const_mul, mul_div_assoc])
  (fun F G H => by simp [mul_add, integral_add (F.2.1.mulb G.2.1.1).2 (F.2.1.mulb H.2.1.1).2, add_div])
  (fun c F G => by simp [mul_left_comm _ c, integral_const_mul, mul_div_assoc])
lemma Ip_eq (F G : FS X n) : Ip F G = (∫ x, F.1 x * G.1 x) / n.factorial := rfl
lemma Ip_sy (F G : FS X n) : Ip F G = Ip G F := by simp only [Ip_eq, mul_comm]
lemma Ip_adj {f : X → ℝ} (hf : Good f) (F : FS X n) (G) : Ip (Cr hf F) G = Ip F (An hf G) := by
  change (∫ x, cre f F.1 x * G.1 x) / _ = (∫ x, F.1 x * ann f G.1 x) / _
  --> ⊢ (∫ (x : Fin (n + 1) → X), cre f (↑F) x * ↑G x) / ↑(n + 1).factorial = (∫ (x : Fin n → X), ↑F x * ann f (↑G) x) / ↑n.factorial
  have this (i : Fin (n+1)) : ∫ x : Fin (n+1) → X, (-1)^(i:ℕ) * (f (x i) * F.1 (i.removeNth x)) * G.1 x = ∫ x, F.1 x * ann f G.1 x := by
    have e (y x) : G.1 (i.insertNth y x) = (-1)^(i:ℕ) * G.1 (cs y x) := by
      rw [← Fin.cons_comp_cycleRange, G.2.2]; /-> ⊢ sg i.cycleRange * ↑G (Fin.cons y x) = (-1) ^ ↑i * ↑G (cs y x) -/ simp [sg]
    have k := (ible_cs _).1 ((good_rm hf F.2.1 0).mulb G.2.1.1).2
    --> k : Integrable (fun z => f (cs z.1 z.2 0) * ↑F (Fin.removeNth 0 (cs z.1 z.2)) * ↑G (cs z.1 z.2)) volume
    rw [int_ins i]
    --> ⊢ ∫ (z : X × (Fin n → X)), (-1) ^ ↑i * (f (i.insertNth z.1 z.2 i) * ↑F (i.removeNth (i.insertNth z.1 z.2))) * ↑G (i.insertNth z.1 z.2) = …
    refine Eq.trans ?_ ((integral_prod_symm _ k).trans ?_)
    --> ⊢ … = ∫ (z : X × (Fin n → X)), f (cs z.1 z.2 0) * ↑F (Fin.removeNth 0 (cs z.1 z.2)) * ↑G (cs z.1 z.2) ∂volume.prod volume
    · congr 1; ext z; /-> z : X × (Fin n → X)  ⊢ (-1) ^ ↑i * (f (i.insertNth z.1 z.2 i) * ↑F (i.removeNth (i.insertNth z.1 z.2))) * ↑G (i.insertNth z.1 z.2) = f (cs z.1 z.2 0) * ↑F (Fin.removeNth 0 (cs z.1 z.2)) * ↑G (cs z.1 z.2) -/ rcases neg_one_pow_eq_or ℝ i with h | h <;> simp [e, h]
    --> ⊢ ∫ (y : Fin n → X) (x : X), f (cs (x, y).1 (x, y).2 0) * ↑F (Fin.removeNth 0 (cs (x, y).1 (x, y).2)) * ↑G (cs (x, y).1 (x, y).2) = …
    · simp [ann, ← integral_const_mul, mul_left_comm, mul_assoc]
  simp only [cre, sum_mul]
  --> ⊢ (∫ (x : Fin (n + 1) → X), ∑ i, (-1) ^ ↑i * (f (x i) * ↑F (i.removeNth x)) * ↑G x) / ↑(n + 1).factorial = …
  rw [integral_finset_sum _ fun i _ => ((Good.bmul (Bd.const _) (good_rm hf F.2.1 i)).mulb G.2.1.1).2]
  --> ⊢ (∑ i, ∫ (a : Fin (n + 1) → X), (-1) ^ ↑i * (f (a i) * ↑F (i.removeNth a)) * ↑G a) / ↑(n + 1).factorial = …
  simp [this, Nat.factorial_succ]; /-> ⊢ ((↑n + 1) * ∫ (x : Fin n → X), ↑F x * ann f (↑G) x) / ((↑n + 1) * ↑n.factorial) = … -/ field_simp
def fock {ι : Type} {g : ι → ι → ℝ} (e : ι → X → ℝ) (he : ∀ p, Good (e p)) (ho : ∀ p q, ∫ y, e p y * e q y = g p q) : CAR g (fun n => FS X n) where
  ip := Ip
  a p := An (he p)
  c p := Cr (he p)
  sy := Ip_sy
  nn u := div_nonneg (integral_nonneg fun _ => mul_self_nonneg _) (by positivity)
  adj p := Ip_adj _
  cc p q u := by ext x; /-> x : Fin (n✝ + 1 + 1) → X  ⊢ ↑((Cr ⋯) ((Cr ⋯) u)) x = ↑(-(Cr ⋯) ((Cr ⋯) u)) x -/ exact cre_cre _ _ _ _
  aa p q u := by
    --> ⊢ (An ⋯) ((An ⋯) u) = -(An ⋯) ((An ⋯) u)
    ext x
    --> x : Fin n✝ → X  ⊢ ↑((An ⋯) ((An ⋯) u)) x = ↑(-(An ⋯) ((An ⋯) u)) x
    change ann _ (ann _ _) x = - ann _ (ann _ _) x
    --> ⊢ ann (e p) (ann (e q) ↑u) x = -ann (e q) (ann (e p) ↑u) x
    simp only [ann, ← integral_const_mul, ← integral_neg, ← mul_assoc]
    --> ⊢ ∫ (y : X) (a : X), e p y * e q a * ↑u (cs a (cs y x)) = ∫ (a : X) (a_1 : X), -(e q a * e p a_1 * ↑u (cs a_1 (cs a x)))
    rw [integral_integral_swap]
    --> ⊢ ∫ (y : X) (x_1 : X), e p x_1 * e q y * ↑u (cs y (cs x_1 x)) = …
    · congr 1; ext y; congr 1; ext z; rw [u.2.2.sw]; /-> y z : X  ⊢ e p z * e q y * -↑u (cs z (cs y x)) = -(e q y * e p z * ↑u (cs z (cs y x))) -/ ring
    --> ⊢ Integrable (Function.uncurry fun y a => e p y * e q a * ↑u (cs a (cs y x))) (volume.prod volume)
    · exact (u.2.1.1.cmp (k := fun z : X × X => cs z.2 (cs z.1 x)) (by fun_prop)).muli ((he p).2.mul_prod (he q).2)
  ac0 p q u := by
    --> ⊢ (An ⋯) ((Cr ⋯) u) = g p q • u
    ext x
    --> x : Fin 0 → X  ⊢ ↑((An ⋯) ((Cr ⋯) u)) x = ↑(g p q • u) x
    change ann _ (cre _ _) x = _ * _
    --> ⊢ ann (e p) (cre (e q) ↑u) x = g p q * ↑u x
    simp only [ann, cre0, ← mul_assoc, integral_mul_const, ho]
  ac {n} p q u := by
    --> ⊢ (An ⋯) ((Cr ⋯) u) = g p q • u - (Cr ⋯) ((An ⋯) u)
    ext x
    --> x : Fin (n + 1) → X  ⊢ ↑((An ⋯) ((Cr ⋯) u)) x = ↑(g p q • u - (Cr ⋯) ((An ⋯) u)) x
    change ann _ (cre _ _) x = g p q * u.1 x - cre _ (ann _ _) x
    --> ⊢ ann (e p) (cre (e q) ↑u) x = g p q * ↑u x - cre (e q) (ann (e p) ↑u) x
    have k (i : Fin (n+1)) := ((ann_i (he p) u.2.1 (i.removeNth x)).const_mul (e q (x i))).const_mul ((-1)^(i:ℕ))
    --> k : ∀ (i : Fin (n + 1)), Integrable (fun x_1 => (-1) ^ ↑i * (e q (x i) * (e p x_1 * ↑u (cs x_1 (i.removeNth x))))) volume
    have this (y) : e p y * cre (e q) u.1 (cs y x) = e p y * e q y * u.1 x - ∑ i : Fin (n+1), (-1)^(i:ℕ) * (e q (x i) * (e p y * u.1 (cs y (i.removeNth x)))) := by
      rw [cre_cs, cre, mul_sub, mul_sum, mul_assoc]; congr 2; ext; /-> x✝ : Fin (n + 1)  ⊢ e p y * ((-1) ^ ↑x✝ * (e q (x x✝) * ↑u (cs y (x✝.removeNth x)))) = (-1) ^ ↑x✝ * (e q (x x✝) * (e p y * ↑u (cs y (x✝.removeNth x)))) -/ ring
    simp only [ann, this]
    --> ⊢ ∫ (y : X), e p y * e q y * ↑u x - ∑ i, (-1) ^ ↑i * (e q (x i) * (e p y * ↑u (cs y (i.removeNth x)))) = …
    rw [integral_sub (((he p).mulb (he q).1).2.mul_const _) (integrable_finset_sum _ fun i _ => k i), integral_finset_sum _ fun i _ => k i]
    --> ⊢ (∫ (a : X), e p a * e q a * ↑u x) - ∑ i, ∫ (a : X), (-1) ^ ↑i * (e q (x i) * (e p a * ↑u (cs a (i.removeNth x)))) = …
    simp only [integral_mul_const, integral_const_mul, ho]; /-> ⊢ g p q * ↑u x - ∑ x_1, (-1) ^ ↑x_1 * (e q (x x_1) * ∫ (a : X), e p a * ↑u (cs a (x_1.removeNth x))) = … -/ rfl
end
end Z
end

noncomputable section
open MeasureTheory Finset
set_option synthInstance.maxSize 2048
namespace Z
instance ms2 : MeasureSpace (Fin 2) := ⟨Measure.count⟩
instance : IsFiniteMeasure (volume : Measure (Fin 2)) := inferInstanceAs (IsFiniteMeasure Measure.count)
abbrev X := Space × Fin 2
instance (priority := high) : SigmaFinite (volume : Measure (Fin 2)) := IsFiniteMeasure.toSigmaFinite _
instance (priority := high) sfp {α β : Type} [MeasureSpace α] [MeasureSpace β] [SigmaFinite (volume : Measure α)] [SigmaFinite (volume : Measure β)] : SigmaFinite (volume : Measure (α × β)) := Measure.prod.instSigmaFinite
variable {n : ℕ}
def zp (x : Fin n → Space) (s : Fin n → Fin 2) : Fin n → X := fun i => (x i, s i)
section
variable {α S : Type} [MeasureSpace α] [MeasureSpace S] [SigmaFinite (volume : Measure α)] [Fintype S] [IsFiniteMeasure (volume : Measure S)] [MeasurableSingletonClass S] (h1 : ∀ s : S, volume {s} = 1)
include h1
lemma int_fin {F : α × S → ℝ} (h : Integrable F) : ∫ x, F x = ∑ s, ∫ y, F (y, s) := by
  rw [Measure.volume_eq_prod, integral_prod_symm _ h, integral_fintype Integrable.of_finite]; /-> ⊢ ∑ x, volume.real {x} • ∫ (x_1 : α), F (x_1, x) = ∑ s, ∫ (y : α), F (y, s) -/ simp [Measure.real, h1]
lemma ible_fin {F : α × S → ℝ} (h : Integrable F) (s) : Integrable fun y => F (y, s) :=
  ae_iff_of_countable.1 (Integrable.prod_left_ae h) s (by simp [h1])
lemma ible_fin' {F : α × S → ℝ} (m : ∀ s, Measurable fun y => F (y, s)) (h : ∀ s, Integrable fun y => F (y, s)) : Integrable F :=
  (integrable_prod_iff' (measurable_from_prod_countable_left m).aestronglyMeasurable).2 ⟨ae_of_all _ h, Integrable.of_finite⟩
end
lemma v2 (s : Fin 2) : volume {s} = 1 := Measure.count_singleton s
lemma v2n (s : Fin n → Fin 2) : volume {s} = 1 := by simp [volume_pi, Measure.pi_singleton, v2]
lemma ible_zp0 (F : (Fin n → X) → ℝ) : Integrable F ↔ Integrable fun z : _ × _ => F (zp z.1 z.2) :=
  ((volume_measurePreserving_arrowProdEquivProdArrow Space (Fin 2) (Fin n)).symm.integrable_comp_emb (MeasurableEquiv.measurableEmbedding _)).symm
lemma int_zp {F : (Fin n → X) → ℝ} (h : Integrable F) : ∫ x, F x = ∑ s, ∫ y, F (zp y s) :=
  ((volume_measurePreserving_arrowProdEquivProdArrow Space (Fin 2) (Fin n)).symm.integral_comp' F).symm.trans (int_fin v2n ((ible_zp0 F).1 h))
lemma ible_zp {F : (Fin n → X) → ℝ} (h : Integrable F) (s) : Integrable fun y => F (zp y s) := ible_fin v2n ((ible_zp0 F).1 h) s
lemma ible_zp' {F : (Fin n → X) → ℝ} (m : ∀ s, Measurable fun y => F (zp y s)) (h : ∀ s, Integrable fun y => F (zp y s)) : Integrable F :=
  (ible_zp0 F).2 (ible_fin' v2n m h)
lemma int_perm {Y : Type} [MeasureSpace Y] [SigmaFinite (volume : Measure Y)] (π : Equiv.Perm (Fin n)) {F G : (Fin n → Y) → ℝ} (h : ∀ x, G x = F (x ∘ π)) :
    (Integrable F → Integrable G) ∧ ∫ x, G x = ∫ x, F x := by
  obtain rfl := funext h
  --> h : ∀ (x : Fin n → Y), (fun x => F (x ∘ ⇑π)) x = F (x ∘ ⇑π)
  --> ⊢ (Integrable F volume → Integrable (fun x => F (x ∘ ⇑π)) volume) ∧ ∫ (x : Fin n → Y), (fun x => F (x ∘ ⇑π)) x = ∫ (x : Fin n → Y), F x
  have := (volume_measurePreserving_piCongrLeft (fun _ => Y) π).symm
  --> this : MeasurePreserving (⇑(MeasurableEquiv.piCongrLeft (fun x => Y) π).symm) volume volume
  exact ⟨(this.integrable_comp_emb (MeasurableEquiv.measurableEmbedding _)).2, this.integral_comp' F⟩

def Ker (K : Space → ℝ) : Prop := ∃ k b, Measurable k ∧ Integrable k ∧ Bd b ∧ ∀ x, K x = k x + b x
lemma Bd.ker {K : Space → ℝ} (h : Bd K) : Ker K := ⟨0, K, measurable_const, integrable_zero _ _ _, h, by simp⟩
def cou (x : Space) : ℝ := 1 / ‖x‖
lemma ker_cou : Ker cou := by
  have m : Measurable cou := by unfold cou; /-> ⊢ Measurable fun x => 1 / ‖x‖ -/ fun_prop
  refine ⟨(Metric.ball 0 1).indicator cou, (Metric.ball 0 1)ᶜ.indicator cou, m.indicator measurableSet_ball, ?_, ⟨m.indicator measurableSet_ball.compl, 1, fun x => ?_⟩, fun x => (Set.indicator_self_add_compl_apply _ _ _).symm⟩
  --> ⊢ Integrable ((Metric.ball 0 1).indicator cou) volume
  · rw [integrable_indicator_iff measurableSet_ball]
    --> ⊢ IntegrableOn cou (Metric.ball 0 1) volume
    apply integrableOn_ball_of_norm_le_rpow (C := 1) (α := 1) (by simp) (by simp) _ m.aestronglyMeasurable
    --> ⊢ ∀ᵐ (x : Space) ∂volume.restrict (Metric.ball 0 1), ‖cou x‖ ≤ 1 * ‖x‖ ^ (-1)
    exact ae_of_all _ fun x => by simp [cou, Real.rpow_neg_one]
  --> x : Space  ⊢ |(Metric.ball 0 1)ᶜ.indicator cou x| ≤ 1
  · by_cases h : ‖x‖ < 1 <;> simp [Set.indicator, h, cou]
    --> h : ¬‖x‖ < 1  ⊢ ‖x‖⁻¹ ≤ 1
    exact inv_le_one_of_one_le₀ (not_lt.1 h)
lemma Ker.ible {K : Space → ℝ} (h : Ker K) {α : Type} [MeasureSpace α] [SigmaFinite (volume : Measure α)] {w : Space → ℝ} (hw : Good w) {G : α → ℝ} (hG : Integrable G) {p : α → Space} (hp : Measurable p)
    {F : Space × α → ℝ} (hF : Measurable F) (hd : ∀ z, |F z| ≤ w z.1 * G z.2) : Integrable fun z => K (z.1 - p z.2) * F z := by
  obtain ⟨k, b, m, i, hb, e⟩ := h
  --> k b : Space → ℝ;  m : Measurable k;  i : Integrable k volume;  hb : Bd b
  --> e : ∀ (x : Space), K x = k x + b x
  obtain ⟨C, hC⟩ := hw.1.b
  --> C : ℝ;  hC : ∀ (x : Space), |w x| ≤ C
  simp only [e, add_mul]
  --> ⊢ Integrable (fun z => k (z.1 - p z.2) * F z + b (z.1 - p z.2) * F z) volume
  refine Integrable.add ?_ ((hb.cmp (by fun_prop)).imul ((hw.2.mul_prod hG).mono' hF.aestronglyMeasurable (ae_of_all _ hd)))
  --> ⊢ Integrable (fun z => k (z.1 - p z.2) * F z) volume
  have m' : Measurable fun z : Space × α => k (z.1 - p z.2) := by fun_prop
  have : Integrable fun z : Space × α => k (z.1 - p z.2) * G z.2 := by
    refine (integrable_prod_iff' (m'.aestronglyMeasurable.mul hG.1.comp_snd)).2 ⟨ae_of_all _ fun y => (i.comp_sub_right (p y)).mul_const (G y), ?_⟩
    --> ⊢ Integrable (fun y => ∫ (x : Space), ‖((fun z => k (z.1 - p z.2)) * fun z => G z.2) (x, y)‖ ∂volume) volume
    simp only [Pi.mul_apply, norm_mul, integral_mul_const, integral_sub_right_eq_self (fun x => ‖k x‖)]
    --> ⊢ Integrable (fun y => (∫ (x : Space), ‖k x‖ ∂volume) * ‖G y‖) volume
    exact hG.norm.const_mul _
  refine (this.norm.const_mul C).mono' (m'.mul hF).aestronglyMeasurable (ae_of_all _ fun z => ?_)
  --> z : Space × α  ⊢ ‖k (z.1 - p z.2) * F z‖ ≤ C * ‖k (z.1 - p z.2) * G z.2‖
  simp only [norm_mul, Real.norm_eq_abs]; rw [mul_left_comm]; gcongr
  --> ⊢ |F z| ≤ C * |G z.2|
  refine (hd z).trans ((le_abs_self _).trans ?_); rw [abs_mul]; gcongr; /-> ⊢ |w z.1| ≤ C -/ apply hC
def ek (k : Fin 3) : Space := EuclideanSpace.single k 1
def pd (k : Fin 3) (f : Space → ℝ) (x : Space) : ℝ := fderiv ℝ f x (ek k)
def gd (f g : Space → ℝ) (x : Space) : ℝ := ∑ k, 1/2 * (pd k f x * pd k g x)
def nZ (A : ℕ) : ℝ := (nuclei.getD A (0,0)).1
def nR (A : ℕ) : Space := (nuclei.getD A (0,0)).2
def Vn (y : Space) : ℝ := ∑ A ∈ range 7, nZ A * cou (y - nR A)
def hf1 (f : Space → ℝ) : ℝ := ∫ y, (gd f f y - Vn y * f y ^ 2)
def BK (K : Space → ℝ) (F G : Space × Space → ℝ) : ℝ := ∫ z, K (z.1 - z.2) * (F z * G z)
abbrev Sm {E : Type} [NormedAddCommGroup E] [NormedSpace ℝ E] (f : E → ℝ) : Prop := ContDiff ℝ (⊤ : ℕ∞) f
lemma Sm.d {E : Type} [NormedAddCommGroup E] [NormedSpace ℝ E] {f : E → ℝ} (h : Sm f) (x) : DifferentiableAt ℝ f x := h.differentiable (by simp) x
lemma Sm.c {E : Type} [NormedAddCommGroup E] [NormedSpace ℝ E] {f : E → ℝ} (h : Sm f) (v) : Continuous fun x => fderiv ℝ f x v := (h.continuous_fderiv (by simp)).clm_apply continuous_const
structure Reg (ψ : (Fin (n+1) → Space) → ℝ) : Prop where
  sm : Sm ψ
  dg : ∀ v, Good fun x => fderiv ℝ ψ x v
  dom : ∃ w G, Good w ∧ Good G ∧ (∀ y, 0 ≤ w y) ∧ (∀ x, 0 ≤ G x) ∧ ∀ y x, |ψ (cs y x)| ≤ w y * G x
def s1 (F : (Fin (n+1) → X) → ℝ) (σ : Fin 2) (x : Fin n → X) (y : Space) : ℝ := F (cs (y, σ) x)
def s2 (F : (Fin (n+2) → X) → ℝ) (σ : Fin 2 × Fin 2) (x : Fin n → X) (y : Space × Space) : ℝ := F (cs (y.1, σ.1) (cs (y.2, σ.2) x))
section
variable {A S : Type} [Fintype S] {sl : S → (Fin n → X) → A} {Q P : A → ℝ} {u v : ℝ}
structure Lf (sl : S → (Fin n → X) → A) (Q : A → ℝ) (v : ℝ) : Prop where
  i : Integrable fun x => ∑ σ, Q (sl σ x)
  e : (∫ x, ∑ σ, Q (sl σ x)) / n.factorial = v
lemma Lf.add (h : Lf sl Q u) (k : Lf sl P v) : Lf sl (fun f => Q f + P f) (u + v) := by
  constructor <;> simp only [sum_add_distrib]
  --> ⊢ Integrable (fun x => ∑ x_1, Q (sl x_1 x) + ∑ x_1, P (sl x_1 x)) volume
  · exact h.i.add k.i
  --> ⊢ (∫ (x : Fin n → X), ∑ x_1, Q (sl x_1 x) + ∑ x_1, P (sl x_1 x)) / ↑n.factorial = u + v
  · rw [integral_add h.i k.i, add_div, h.e, k.e]
lemma Lf.mul (h : Lf sl Q u) (c : ℝ) : Lf sl (fun f => c * Q f) (c * u) := by
  constructor <;> simp only [← mul_sum]
  --> ⊢ Integrable (fun x => c * ∑ i, Q (sl i x)) volume
  · exact h.i.const_mul c
  --> ⊢ (∫ (x : Fin n → X), c * ∑ i, Q (sl i x)) / ↑n.factorial = c * u
  · rw [integral_const_mul, mul_div_assoc, h.e]
lemma Lf.sub (h : Lf sl Q u) (k : Lf sl P v) : Lf sl (fun f => Q f - P f) (u - v) := by
  simpa [sub_eq_add_neg] using h.add (k.mul (-1))
lemma Lf.sum {ι : Type} (s : Finset ι) {Q : ι → A → ℝ} {u : ι → ℝ} (h : ∀ i, Lf sl (Q i) (u i)) : Lf sl (fun f => ∑ i ∈ s, Q i f) (∑ i ∈ s, u i) := by
  induction s using Finset.cons_induction with
  --> ⊢ Lf sl (fun f => ∑ i ∈ ∅, Q i f) (∑ i ∈ ∅, u i)
  | empty => constructor <;> simp
  --> a : ι;  h✝ : a ∉ s;  ih : Lf sl (fun f => ∑ i ∈ s, Q i f) (∑ i ∈ s, u i)
  --> ⊢ Lf sl (fun f => ∑ i ∈ cons a s h✝, Q i f) (∑ i ∈ cons a s h✝, u i)
  | cons a s _ ih => simpa only [sum_cons] using (h a).add ih
lemma Lf.le (h : Lf sl Q u) (k : Lf sl P v) (l : ∀ σ x, Q (sl σ x) ≤ P (sl σ x)) : u ≤ v := by
  rw [← h.e, ← k.e]; /-> ⊢ (∫ (x : Fin n → X), ∑ σ, Q (sl σ x)) / ↑n.factorial ≤ (∫ (x : Fin n → X), ∑ σ, P (sl σ x)) / ↑n.factorial -/ exact div_le_div_of_nonneg_right (integral_mono h.i k.i fun x => sum_le_sum fun σ _ => l σ x) (by positivity)
end
def e1 (n : ℕ) : ((Fin n → X) × Space) × Fin 2 ≃ᵐ X × (Fin n → X) := MeasurableEquiv.prodAssoc.trans MeasurableEquiv.prodComm
lemma e1p : MeasurePreserving (e1 n) := Measure.measurePreserving_swap.comp volume_preserving_prodAssoc
lemma ible_s1 (d : (Fin (n+1) → X) → ℝ) : Integrable d ↔ Integrable fun z : ((Fin n → X) × Space) × Fin 2 => s1 d z.2 z.1.1 z.1.2 :=
  (ible_cs d).trans (e1p.integrable_comp_emb (MeasurableEquiv.measurableEmbedding _)).symm
lemma int_s1 {d : (Fin (n+1) → X) → ℝ} (h : Integrable d) : ∫ x, d x = ∑ σ, ∫ z : _ × _, s1 d σ z.1 z.2 := by
  rw [int_ins 0, ← e1p.integral_comp']; simp only [Fin.insertNth_zero']; /-> ⊢ ∫ (x : ((Fin n → X) × Space) × Fin 2), d (Fin.cons ((e1 n) x).1 ((e1 n) x).2) ∂volume = … -/ exact int_fin v2 ((ible_s1 d).1 h)
lemma lf_gen {A S Y : Type} [Fintype S] [MeasureSpace Y] [SigmaFinite (volume : Measure Y)] {sl : S → (Fin n → X) → A} {Q : A → ℝ} {d : S → (Fin n → X) × Y → ℝ}
    (h : ∀ σ, Integrable (d σ)) (e : ∀ σ x, Q (sl σ x) = ∫ y, d σ (x, y)) : Lf sl Q ((∑ σ, ∫ z, d σ z) / n.factorial) := by
  constructor <;> simp only [e]
  --> ⊢ Integrable (fun x => ∑ x_1, ∫ (y : Y), d x_1 (x, y)) volume
  · exact integrable_finset_sum _ fun σ _ => (h σ).integral_prod_left
  --> ⊢ (∫ (x : Fin n → X), ∑ x_1, ∫ (y : Y), d x_1 (x, y)) / ↑n.factorial = … / ↑n.factorial
  · rw [integral_finset_sum _ fun σ _ => (h σ).integral_prod_left]; congr 2; ext σ; /-> σ : S  ⊢ ∫ (a : Fin n → X) (y : Y), d σ (a, y) = ∫ (z : (Fin n → X) × Y), d σ z -/ exact (integral_prod _ (h σ)).symm
lemma lf1 {F d : (Fin (n+1) → X) → ℝ} {Q} (h : Integrable d) (e : ∀ σ x, Q (s1 F σ x) = ∫ y, s1 d σ x y) : Lf (s1 F) Q ((∫ x, d x) / n.factorial) := by
  rw [int_s1 h]; /-> ⊢ Lf (s1 F) Q ((∑ σ, ∫ (z : (Fin n → X) × Space), s1 d σ z.1 z.2) / ↑n.factorial) -/ exact lf_gen (ible_fin v2 ((ible_s1 d).1 h)) e
def e2 (n : ℕ) : ((Fin n → X) × (Space × Space)) × Fin 2 ≃ᵐ (Fin (n+1) → X) × Space :=
  ((((MeasurableEquiv.prodComm.trans MeasurableEquiv.prodAssoc).trans ((MeasurableEquiv.refl _).prodCongr MeasurableEquiv.prodComm)).prodCongr (MeasurableEquiv.refl _)).trans (MeasurableEquiv.prodAssoc.trans MeasurableEquiv.prodComm)).trans
    (((e1 n).trans (MeasurableEquiv.piFinSuccAbove (fun _ => X) 0).symm).prodCongr (MeasurableEquiv.refl _))
lemma e2p : MeasurePreserving (e2 n) := by
  have a := ((volume_preserving_piFinSuccAbove (fun _ => X) 0).symm.comp (e1p (n := n))).prod (MeasurePreserving.id (volume : Measure Space))
  --> a : MeasurePreserving (Prod.map (⇑(MeasurableEquiv.piFinSuccAbove (fun x => X) 0).symm ∘ ⇑(e1 n)) id) (volume.prod volume) (volume.prod volume)
  have b := Measure.measurePreserving_swap.comp (volume_preserving_prodAssoc (α₁ := Space) (β₁ := (Fin n → X) × Space) (γ₁ := Fin 2))
  --> b : MeasurePreserving (Prod.swap ∘ ⇑MeasurableEquiv.prodAssoc) volume (volume.prod volume)
  have c := (((MeasurePreserving.id (volume : Measure Space)).prod Measure.measurePreserving_swap).comp ((volume_preserving_prodAssoc (α₁ := Space) (β₁ := Space) (γ₁ := Fin n → X)).comp Measure.measurePreserving_swap)).prod (MeasurePreserving.id (volume : Measure (Fin 2)))
  --> c : MeasurePreserving (Prod.map (Prod.map id Prod.swap ∘ ⇑MeasurableEquiv.prodAssoc ∘ Prod.swap) id) ((volume.prod volume).prod volume) ((volume.prod (volume.prod volume)).prod volume)
  exact a.comp (b.comp c)
lemma lf2 {F d : (Fin (n+2) → X) → ℝ} {Q} (h : Integrable d) (e : ∀ σ x, Q (s2 F σ x) = ∫ y, s2 d σ x y) : Lf (s2 F) Q ((∫ x, d x) / n.factorial) := by
  have ee (z) : e2 n z = (cs (z.1.2.2, z.2) z.1.1, z.1.2.1) := Prod.ext (Fin.insertNth_zero' _ _) rfl
  have k (σ) := (e2p.integrable_comp_emb (MeasurableEquiv.measurableEmbedding _)).2 (ible_fin v2 ((ible_s1 d).1 h) σ)
  --> k : ∀ (σ : Fin 2), Integrable ((fun y => s1 d (y, σ).2 (y, σ).1.1 (y, σ).1.2) ∘ ⇑(e2 n)) volume
  simp only [Function.comp_def, ee] at k
  --> k : ∀ (σ : Fin 2), Integrable (fun x => s1 d σ (cs (x.1.2.2, x.2) x.1.1) x.1.2.1) volume
  convert lf_gen (sl := s2 F) (Q := Q) (fun σ : Fin 2 × Fin 2 => ible_fin v2 (k σ.1) σ.2) e using 2
  --> ⊢ ∫ (x : Fin (n + 2) → X), d x = ∑ σ, ∫ (z : (Fin n → X) × Space × Space), s1 d σ.1 (cs ((z, σ.2).1.2.2, (z, σ.2).2) (z, σ.2).1.1) (z, σ.2).1.2.1
  rw [int_s1 h, Fintype.sum_prod_type]; congr 1; ext σ
  --> σ : Fin 2
  --> ⊢ ∫ (z : (Fin (n + 1) → X) × Space), s1 d σ z.1 z.2 = ∑ y, ∫ (z : (Fin n → X) × Space × Space), s1 d (σ, y).1 (cs ((z, (σ, y).2).1.2.2, (z, (σ, y).2).2) (z, (σ, y).2).1.1) (z, (σ, y).2).1.2.1
  rw [← e2p.integral_comp']; simp only [ee]; /-> ⊢ ∫ (x : ((Fin n → X) × Space × Space) × Fin 2), s1 d σ (cs (x.1.2.2, x.2) x.1.1) x.1.2.1 ∂volume = ∑ x, ∫ (z : (Fin n → X) × Space × Space), s1 d σ (cs (z.2.2, x) z.1) z.2.1 -/ exact int_fin v2 (k σ)

def kd (F : (Fin n → X) → ℝ) (i : Fin n) (x : Fin n → X) : ℝ :=
  ∑ k, deriv (fun t : ℝ => F (Function.update x i ((x i).1 + t • ek k, (x i).2))) 0 ^ 2 / 2
lemma kd_zp {F : (Fin n → X) → ℝ} {s} (h : Sm fun y => F (zp y s)) (i y) :
    kd F i (zp y s) = ∑ k, fderiv ℝ (fun y => F (zp y s)) y (Pi.single i (ek k)) ^ 2 / 2 := by
  refine sum_congr rfl fun k _ => ?_
  --> k : Fin 3;  x✝ : k ∈ univ
  --> ⊢ deriv (fun t => F (Function.update (zp y s) i ((zp y s i).1 + t • ek k, (zp y s i).2))) 0 ^ 2 / 2 = …
  rw [← (h.d y).lineDeriv_eq_fderiv, lineDeriv]; congr 3; ext t; congr 1; funext j
  --> t : ℝ;  j : Fin n
  --> ⊢ Function.update (zp y s) i ((zp y s i).1 + t • ek k, (zp y s i).2) j = zp (y + t • Pi.single i (ek k)) s j
  by_cases e : j = i <;> simp [zp, e]
lemma cs_zp (y σ) (x : Fin n → X) : cs (y, σ) x = zp (cs y fun i => (x i).1) (cs σ fun i => (x i).2) := by
  funext i; /-> i : Fin (n + 1)  ⊢ cs (y, σ) x i = zp (cs y fun i => (x i).1) (cs σ fun i => (x i).2) i -/ cases i using Fin.cases <;> simp [zp]
lemma s1_sm {F : (Fin (n+1) → X) → ℝ} (h : ∀ s, Sm fun y => F (zp y s)) (σ x) : Sm (s1 F σ x) := by
  unfold s1; simp only [cs_zp]
  --> ⊢ Sm fun y => F (zp (cs y fun i => (x i).1) (cs σ fun i => (x i).2))
  refine (h _).comp (f := fun y => cs y fun i => (x i).1) (contDiff_pi.2 fun i => ?_)
  --> i : Fin (n + 1)  ⊢ ContDiff ℝ ↑⊤ fun x_1 => cs x_1 (fun i => (x i).1) i
  cases i using Fin.cases <;> simp only [Fin.cons_zero, Fin.cons_succ] <;> fun_prop
lemma kd_cs {F : (Fin (n+1) → X) → ℝ} {σ x} (h : Sm (s1 F σ x)) (y) : kd F 0 (cs (y, σ) x) = gd (s1 F σ x) (s1 F σ x) y := by
  refine sum_congr rfl fun k _ => ?_
  --> k : Fin 3;  x✝ : k ∈ univ
  --> ⊢ deriv (fun t => F (Function.update (cs (y, σ) x) 0 ((cs (y, σ) x 0).1 + t • ek k, (cs (y, σ) x 0).2))) 0 ^ 2 / 2 = 1 / 2 * (pd k (s1 F σ x) y * pd k (s1 F σ x) y)
  rw [pd, ← (h.d y).lineDeriv_eq_fderiv, lineDeriv]; simp only [s1, Fin.cons_zero, Fin.update_cons_zero]; /-> ⊢ deriv (fun t => F (Fin.cons (y + t • ek k, σ) x)) 0 ^ 2 / 2 = 1 / 2 * (deriv (fun t => F (cs (y + t • ek k, σ) x)) 0 * deriv (fun t => F (cs (y + t • ek k, σ) x)) 0) -/ ring
lemma Anti.sq {Y : Type} {F : (Fin n → Y) → ℝ} (h : Anti F) (π : Equiv.Perm (Fin n)) (x) : F (x ∘ π) ^ 2 = F x ^ 2 := by rw [h, mul_pow, sg_sq, one_mul]
lemma kd_perm {F : (Fin n → X) → ℝ} (h : Anti F) (π : Equiv.Perm (Fin n)) (i x) : kd F i (x ∘ π) = kd F (π i) x := by
  simp only [kd, ← Function.update_comp_eq_of_injective x π.injective, h π, deriv_const_mul_field, mul_pow, sg_sq, one_mul, Function.comp_apply]
lemma sym1 {d : Fin (n+1) → (Fin (n+1) → X) → ℝ} (h : Integrable (d 0)) (e : ∀ (π : Equiv.Perm (Fin (n+1))) x, d 0 (x ∘ π) = d (π 0) x) :
    Integrable (fun x => ∑ i, d i x) ∧ (∫ x, ∑ i, d i x) / (n+1).factorial = (∫ x, d 0 x) / n.factorial := by
  have k (i) := int_perm (Equiv.swap 0 i) (F := d 0) (G := d i) (by simp [e])
  --> k : ∀ (i : Fin (n + 1)), (Integrable (d 0) volume → Integrable (d i) volume) ∧ ∫ (x : Fin (n + 1) → X), d i x = ∫ (x : Fin (n + 1) → X), d 0 x
  refine ⟨integrable_finset_sum _ fun i _ => (k i).1 h, ?_⟩
  --> ⊢ (∫ (x : Fin (n + 1) → X), ∑ i, d i x) / ↑(n + 1).factorial = (∫ (x : Fin (n + 1) → X), d 0 x) / ↑n.factorial
  rw [integral_finset_sum _ fun i _ => (k i).1 h, sum_congr rfl fun i _ => (k i).2]; simp [Nat.factorial_succ]; /-> ⊢ ((↑n + 1) * ∫ (x : Fin (n + 1) → X), d 0 x) / ((↑n + 1) * ↑n.factorial) = … -/ field_simp
lemma sym2 {d : Fin (n+2) → Fin (n+2) → (Fin (n+2) → X) → ℝ} (h : Integrable (d 0 1)) (e : ∀ (π : Equiv.Perm (Fin (n+2))) x, d 0 1 (x ∘ π) = d (π 0) (π 1) x) :
    Integrable (fun x => ∑ i, ∑ j ∈ Iio i, d i j x) ∧ 2 * ((∫ x, ∑ i, ∑ j ∈ Iio i, d i j x) / (n+2).factorial) = (∫ x, d 0 1 x) / n.factorial := by
  have k (i j) (hj : j ∈ Iio i) := int_perm (Equiv.swap 0 i * Equiv.swap 1 (Equiv.swap 0 i j)) (F := d 0 1) (G := d i j) (by
    --> i j : Fin (n + 2);  hj : j ∈ Iio i
    --> ⊢ ∀ (x : Fin (n + 2) → X), d i j x = d 0 1 (x ∘ ⇑(Equiv.swap 0 i * Equiv.swap 1 ((Equiv.swap 0 i) j)))
    have : Equiv.swap 1 (Equiv.swap 0 i j) 0 = 0 := Equiv.swap_apply_of_ne_of_ne (by simp) (by
      --> ⊢ 0 ≠ (Equiv.swap 0 i) j
      rw [Ne, eq_comm, Equiv.swap_apply_eq_iff]; /-> ⊢ ¬j = (Equiv.swap 0 i) 0 -/ simpa using (mem_Iio.1 hj).ne)
    intro x; rw [e]; /-> x : Fin (n + 2) → X  ⊢ d i j x = d (… 0) ((Equiv.swap 0 i * Equiv.swap 1 ((Equiv.swap 0 i) j)) 1) x -/ simp [this])
  --> k : ∀ (i j : Fin (n + 2)), j ∈ Iio i → (Integrable (d 0 1) volume → Integrable (d i j) volume) ∧ ∫ (x : Fin (n + 2) → X), d i j x = ∫ (x : Fin (n + 2) → X), d 0 1 x
  have l (i) := integrable_finset_sum _ fun j hj => (k i j hj).1 h
  --> l : ∀ (i : Fin (n + 2)), Integrable (fun a => ∑ i_1 < i, d i i_1 a) volume
  refine ⟨integrable_finset_sum _ fun i _ => l i, ?_⟩
  --> ⊢ 2 * ((∫ (x : Fin (n + 2) → X), ∑ i, ∑ j < i, d i j x) / ↑(n + 2).factorial) = (∫ (x : Fin (n + 2) → X), d 0 1 x) / ↑n.factorial
  rw [integral_finset_sum _ fun i _ => l i, sum_congr rfl fun i _ => (integral_finset_sum _ fun j hj => (k i j hj).1 h).trans (sum_congr rfl fun j hj => (k i j hj).2)]
  --> ⊢ 2 * ((∑ i, ∑ j < i, ∫ (x : Fin (n + 2) → X), d 0 1 x) / ↑(n + 2).factorial) = …
  have q (m : ℕ) : ∑ i : Fin m, ((i:ℕ):ℝ) = m * (m - 1) / 2 := by
    induction m with
    --> ⊢ ∑ i, ↑↑i = ↑0 * (↑0 - 1) / 2
    | zero => simp
    --> ih : ∑ i, ↑↑i = ↑m * (↑m - 1) / 2  ⊢ ∑ i, ↑↑i = ↑(m + 1) * (↑(m + 1) - 1) / 2
    | succ m ih => rw [Fin.sum_univ_castSucc]; simp [ih]; /-> ⊢ ↑m * (↑m - 1) / 2 + ↑m = (↑m + 1) * ↑m / 2 -/ ring
  simp [← sum_mul, q, Nat.factorial_succ]; field_simp; /-> ⊢ (↑n + 2) * (↑n + 2 - 1) * ∫ (x : Fin (n + 2) → X), d 0 1 x = (∫ (x : Fin (n + 2) → X), d 0 1 x) * (↑n + 1) * (↑n + 1 + 1) -/ ring
def Ex (F : FS X n) (w : (Fin n → X) → ℝ) : ℝ := (∫ x, w x * F.1 x ^ 2) / n.factorial
def pk (K : Space → ℝ) (x : Fin n → X) : ℝ := ∑ i, ∑ j ∈ Iio i, K ((x i).1 - (x j).1)
def Rg (F : FS X (n+1)) : Prop := ∀ s, Reg fun y => F.1 (zp y s)
lemma good_zp {F : (Fin n → X) → ℝ} (h : ∀ s, Good fun y => F (zp y s)) : Good F := by
  choose C hC using fun s => (h s).1.b
  --> C : (Fin n → Fin 2) → ℝ;  hC : ∀ (s : Fin n → Fin 2) (x : Fin n → Space), |F (zp x s)| ≤ C s
  refine ⟨⟨?_, ∑ s, |C s|, fun x => (hC (fun i => (x i).2) (fun i => (x i).1)).trans ((le_abs_self _).trans (single_le_sum (f := fun s => |C s|) (by simp) (mem_univ _)))⟩, ible_zp' (fun s => (h s).1.m) fun s => (h s).2⟩
  --> ⊢ Measurable F
  exact (measurable_from_prod_countable_left (f := fun z : _ × _ => F (zp z.1 z.2)) fun s => (h s).1.m).comp (MeasurableEquiv.arrowProdEquivProdArrow Space (Fin 2) (Fin n)).measurable
lemma Rg.ker {F : FS X (n+1)} (h : Rg F) {K} (hK : Ker K) {p : (Fin n → X) → Space} (hp : Measurable p) : Integrable fun x : Fin (n+1) → X => K ((x 0).1 - p (Fin.tail x)) * F.1 x ^ 2 := by
  simp only [pow_two, ← mul_assoc]; apply F.2.1.1.muli
  --> ⊢ Integrable (fun x => K ((x 0).1 - p (Fin.tail x)) * ↑F x) volume
  have m := F.2.1.1.m
  --> m : Measurable ↑F
  have mK : Measurable K := by obtain ⟨k, b, m, _, hb, e⟩ := hK; rw [funext e]; /-> k b : Space → ℝ;  m : Measurable k;  left✝ : Integrable k volume;  hb : Bd b;  e : ∀ (x : Space), K x = k x + b x  ⊢ Measurable fun x => k x + b x -/ exact m.add hb.m
  choose w G hw hG w0 G0 hd using fun s => (h s).dom
  --> w : (Fin (n + 1) → Fin 2) → Space → ℝ;  G : (Fin (n + 1) → Fin 2) → (Fin n → Space) → ℝ
  --> hw : ∀ (s : Fin (n + 1) → Fin 2), Good (w s);  hG : ∀ (s : Fin (n + 1) → Fin 2), Good (G s)
  --> w0 : ∀ (s : Fin (n + 1) → Fin 2) (y : Space), 0 ≤ w s y
  --> G0 : ∀ (s : Fin (n + 1) → Fin 2) (x : Fin n → Space), 0 ≤ G s x
  --> hd : ∀ (s : Fin (n + 1) → Fin 2) (y : Space) (x : Fin n → Space), |↑F (zp (cs y x) s)| ≤ w s y * G s x
  rw [ible_s1]; simp only [s1, Fin.cons_zero, Fin.tail_cons]
  --> ⊢ Integrable (fun z => K (z.1.2 - p z.1.1) * ↑F (cs (z.1.2, z.2) z.1.1)) volume
  refine ible_fin' v2 (fun σ => by dsimp only; fun_prop) fun σ => ?_
  --> σ : Fin 2
  --> ⊢ Integrable (fun y => K ((y, σ).1.2 - p (y, σ).1.1) * ↑F (cs ((y, σ).1.2, (y, σ).2) (y, σ).1.1)) volume
  refine (hK.ible (Good.sum univ hw) (G := fun x : Fin n → X => ∑ s, G s fun i => (x i).1) (good_zp fun _ => Good.sum univ hG).2 hp (F := fun z => F.1 (cs (z.1, σ) z.2)) (by fun_prop) fun z => ?_).swap
  --> z : Space × (Fin n → X)  ⊢ |↑F (cs (z.1, σ) z.2)| ≤ (∑ i, w i z.1) * ∑ s, G s fun i => (z.2 i).1
  simp only [cs_zp]
  --> ⊢ |↑F (zp (cs z.1 fun i => (z.2 i).1) (cs σ fun i => (z.2 i).2))| ≤ (∑ i, w i z.1) * ∑ s, G s fun i => (z.2 i).1
  exact (hd _ _ _).trans (mul_le_mul (single_le_sum (fun s _ => w0 s _) (mem_univ _)) (single_le_sum (fun s _ => G0 s _) (mem_univ _)) (G0 _ _) (sum_nonneg fun s _ => w0 s _))
lemma Rg.pair {F : FS X (n+2)} (h : Rg F) {K} (hK : Ker K) : Integrable (fun x => pk K x * F.1 x ^ 2) ∧ Lf (s2 F.1) (fun f => BK K f f) (2 * Ex F (pk K)) := by
  have i : Integrable fun x : Fin (n+2) → X => K ((x 0).1 - (x 1).1) * F.1 x ^ 2 := h.ker hK (p := fun x => (x 0).1) (by fun_prop)
  have := sym2 (d := fun i j x => K ((x i).1 - (x j).1) * F.1 x ^ 2) i (by simp [F.2.2.sq])
  --> this : Integrable (fun x => ∑ i, ∑ j < i, K ((x i).1 - (x j).1) * ↑F x ^ 2) volume ∧ 2 * ((∫ (x : Fin (n + 2) → X), ∑ i, ∑ j < i, K ((x i).1 - (x j).1) * ↑F x ^ 2) / ↑(n + 2).factorial) = (∫ (x : Fin (n + 2) → X), K ((x 0).1 - (x 1).1) * ↑F x ^ 2) / ↑n.factorial
  simp only [Ex, pk, sum_mul, this.2]
  --> ⊢ Integrable (fun x => ∑ x_1, ∑ i < x_1, K ((x x_1).1 - (x i).1) * ↑F x ^ 2) volume ∧ Lf (s2 ↑F) (fun f => BK K f f) ((∫ (x : Fin (n + 2) → X), K ((x 0).1 - (x 1).1) * ↑F x ^ 2) / ↑n.factorial)
  exact ⟨this.1, lf2 i fun σ x => by simp [BK, s2, pow_two]⟩
def en (ψ : (Fin n → Space) → ℝ) : ℝ := ∫ x, (kinetic (fun _ => 1) ψ x + (coulomb nuclei x + nuclearRepulsion nuclei) * ψ x ^ 2)
lemma Reg.kin {ψ : (Fin (n+1) → Space) → ℝ} (h : Reg ψ) (i) : Good fun y => ∑ k, fderiv ℝ ψ y (Pi.single i (ek k)) ^ 2 / 2 :=
  Good.sum _ fun k => (h.dg _).sq.mulb (Bd.const _)
lemma Rg.energy {F : FS X (n+2)} (h : Rg F) : (∀ s, Integrable fun y => (coulomb nuclei y + nuclearRepulsion nuclei) * F.1 (zp y s) ^ 2) ∧
    Lf (s1 F.1) hf1 ((∑ s, en fun y => F.1 (zp y s)) / (n+2).factorial - Ex F (pk cou) - nuclearRepulsion nuclei * Ip F F) := by
  have iv : Integrable fun x : Fin (n+2) → X => Vn (x 0).1 * F.1 x ^ 2 := by
    simp only [Vn, sum_mul, mul_assoc]
    --> ⊢ Integrable (fun x => ∑ x_1 ∈ range 7, nZ x_1 * (cou ((x 0).1 - nR x_1) * ↑F x ^ 2)) volume
    exact integrable_finset_sum _ fun A _ => (h.ker ker_cou (p := fun _ => nR A) measurable_const).const_mul _
  have ik : Integrable (kd F.1 0) := (good_zp fun s => by simp only [kd_zp (h s).sm]; exact (h s).kin 0).2
  have a := sym1 (d := fun i x => kd F.1 i x - Vn (x i).1 * F.1 x ^ 2) (ik.sub iv) (by simp [F.2.2.sq, kd_perm F.2.2])
  --> a : Integrable (fun x => ∑ i, (kd (↑F) i x - Vn (x i).1 * ↑F x ^ 2)) volume ∧ (∫ (x : Fin (n + 1 + 1) → X), ∑ i, (kd (↑F) i x - Vn (x i).1 * ↑F x ^ 2)) / ↑(n + 1 + 1).factorial = (∫ (x : Fin (n + 1 + 1) → X), kd (↑F) 0 x - Vn (x 0).1 * ↑F x ^ 2) / ↑(n + 1).factorial
  have b := (sym1 (d := fun i x => Vn (x i).1 * F.1 x ^ 2) iv (by simp [F.2.2.sq])).1
  --> b : Integrable (fun x => ∑ i, Vn (x i).1 * ↑F x ^ 2) volume
  have c := (h.pair ker_cou).1
  --> c : Integrable (fun x => pk cou x * ↑F x ^ 2) volume
  have d := F.2.1.sq.2.const_mul (nuclearRepulsion nuclei)
  --> d : Integrable (fun x => nuclearRepulsion nuclei * ↑F x ^ 2) volume
  have e (y : Fin (n+2) → Space) (s) : coulomb nuclei y = pk cou (zp y s) - ∑ i, Vn (zp y s i).1 := by
    rw [coulomb, sum_sub_distrib]; congr 2; ext i
    --> i : Fin (n + 2)  ⊢ (List.map (fun n => n.1 / ‖y i - n.2‖) nuclei).sum = Vn (zp y s i).1
    simp [Vn, sum_range_succ, nZ, nR, nuclei, cou, zp, div_eq_mul_inv, add_assoc]
  refine ⟨fun s => ?_, ?_⟩
  --> s : Fin (n + 2) → Fin 2
  --> ⊢ Integrable (fun y => (coulomb nuclei y + nuclearRepulsion nuclei) * ↑F (zp y s) ^ 2) volume
  · refine (ible_zp ((c.sub b).add d) s).congr (ae_of_all _ fun y => ?_)
    --> y : Fin (n + 2) → Space
    --> ⊢ (fun y => (((fun x => pk cou x * ↑F x ^ 2) - fun x => ∑ i, Vn (x i).1 * ↑F x ^ 2) + fun x => nuclearRepulsion nuclei * ↑F x ^ 2) (zp y s)) y = … y
    simp only [e y s, Pi.add_apply, Pi.sub_apply, ← sum_mul]; /-> ⊢ pk cou (zp y s) * ↑F (zp y s) ^ 2 - (∑ i, Vn (zp y s i).1) * ↑F (zp y s) ^ 2 + nuclearRepulsion nuclei * ↑F (zp y s) ^ 2 = (pk cou (zp y s) - ∑ i, Vn (zp y s i).1 + nuclearRepulsion nuclei) * ↑F (zp y s) ^ 2 -/ ring
  --> ⊢ Lf (s1 ↑F) hf1 ((∑ s, en fun y => ↑F (zp y s)) / ↑(n + 2).factorial - Ex F (pk cou) - nuclearRepulsion nuclei * (Ip F) F)
  convert lf1 (F := F.1) (Q := hf1) (ik.sub iv) (fun σ x => ?_) using 1
  --> ⊢ … - nuclearRepulsion nuclei * (Ip F) F = (∫ (x : Fin (n + 1 + 1) → X), (kd (↑F) 0 - fun x => Vn (x 0).1 * ↑F x ^ 2) x) / ↑(n + 1).factorial
  · have z := int_zp ((a.1.add c).add d)
    --> z : ∫ (x : Fin (n + 1 + 1) → X), (((fun x => ∑ i, (kd (↑F) i x - Vn (x i).1 * ↑F x ^ 2)) + fun x => pk cou x * ↑F x ^ 2) + fun x => nuclearRepulsion nuclei * ↑F x ^ 2) x = ∑ s, ∫ (y : Fin (n + 1 + 1) → Space), (((fun x => ∑ i, (kd (↑F) i x - Vn (x i).1 * ↑F x ^ 2)) + fun x => pk cou x * ↑F x ^ 2) + fun x => nuclearRepulsion nuclei * ↑F x ^ 2) (zp y s)
    rw [integral_add' (a.1.add c) d, integral_add' a.1 c, integral_const_mul] at z
    --> z : ((∫ (a : Fin (n + 1 + 1) → X), ∑ i, (kd (↑F) i a - Vn (a i).1 * ↑F a ^ 2)) + ∫ (a : Fin (n + 1 + 1) → X), pk cou a * ↑F a ^ 2) + nuclearRepulsion nuclei * ∫ (a : Fin (n + 1 + 1) → X), ↑F a ^ 2 = …
    rw [show (∑ s, en fun y => F.1 (zp y s)) = _ from Eq.trans (sum_congr rfl fun s _ => ?_) z.symm]
    --> ⊢ (((∫ (a : Fin (n + 1 + 1) → X), ∑ i, (kd (↑F) i a - Vn (a i).1 * ↑F a ^ 2)) + ∫ (a : Fin (n + 1 + 1) → X), pk cou a * ↑F a ^ 2) + nuclearRepulsion nuclei * ∫ (a : Fin (n + 1 + 1) → X), ↑F a ^ 2) / ↑(n + 2).factorial - Ex F (pk cou) - nuclearRepulsion nuclei * (Ip F) F = …
    · simp only [Pi.sub_apply, ← a.2, Ex, Ip_eq, ← pow_two]; /-> ⊢ … - (∫ (x : Fin (n + 2) → X), pk cou x * ↑F x ^ 2) / ↑(n + 2).factorial - nuclearRepulsion nuclei * ((∫ (x : Fin (n + 2) → X), ↑F x ^ 2) / ↑(n + 2).factorial) = (∫ (a : Fin (n + 1 + 1) → X), ∑ i, (kd (↑F) i a - Vn (a i).1 * ↑F a ^ 2)) / ↑(n + 1 + 1).factorial -/ ring
    --> s : Fin (n + 2) → Fin 2;  x✝ : s ∈ univ
    --> ⊢ (en fun y => ↑F (zp y s)) = ∫ (y : Fin (n + 1 + 1) → Space), (((fun x => ∑ i, (kd (↑F) i x - Vn (x i).1 * ↑F x ^ 2)) + fun x => pk cou x * ↑F x ^ 2) + fun x => nuclearRepulsion nuclei * ↑F x ^ 2) (zp y s)
    · unfold en; congr 1; ext y
      --> y : Fin (n + 2) → Space
      --> ⊢ kinetic (fun x => 1) (fun y => ↑F (zp y s)) y + (coulomb nuclei y + nuclearRepulsion nuclei) * (fun y => ↑F (zp y s)) y ^ 2 = …
      simp only [e y s, Pi.add_apply, sum_sub_distrib, ← sum_mul, kd_zp (h s).sm, kinetic, ek, mul_one]; /-> ⊢ ∑ x, ∑ x_1, (fderiv ℝ (fun y => ↑F (zp y s)) y) (Pi.single x (EuclideanSpace.single x_1 1)) ^ 2 / 2 + (pk cou (zp y s) - ∑ i, Vn (zp y s i).1 + nuclearRepulsion nuclei) * ↑F (zp y s) ^ 2 = ∑ x, ∑ k, (fderiv ℝ (fun y => ↑F (zp y s)) y) (Pi.single x (EuclideanSpace.single k 1)) ^ 2 / 2 - (∑ i, Vn (zp y s i).1) * ↑F (zp y s) ^ 2 + pk cou (zp y s) * ↑F (zp y s) ^ 2 + nuclearRepulsion nuclei * ↑F (zp y s) ^ 2 -/ ring
  --> σ : Fin 2;  x : Fin (n + 1) → X
  --> ⊢ hf1 (s1 (↑F) σ x) = ∫ (y : Space), s1 (kd (↑F) 0 - fun x => Vn (x 0).1 * ↑F x ^ 2) σ x y
  · simp [hf1, s1, kd_cs (s1_sm (fun s => (h s).sm) σ x)]

def inn (f g : Space → ℝ) : ℝ := ∫ y, f y * g y
lemma inn_comm (f g) : inn f g = inn g f := by simp only [inn, mul_comm]
def spn (f : Space → ℝ) (σ : Fin 2) (y : X) : ℝ := f y.1 * dl y.2 σ
lemma Good.sp {f : Space → ℝ} (h : Good f) (σ) : Good (spn f σ) :=
  ⟨(h.1.cmp measurable_fst).mul (Bd.cmp (f := fun s : Fin 2 => dl s σ) ⟨measurable_of_finite _, 1, fun s => by unfold dl; split_ifs <;> simp⟩ measurable_snd), h.2.mul_prod (g := fun s : Fin 2 => dl s σ) Integrable.of_finite⟩
lemma An_sp {f : Space → ℝ} (h : Good f) (σ) (F : FS X (n+1)) (x) : (An (h.sp σ) F).1 x = inn f (s1 F.1 σ x) := by
  refine (int_fin v2 (ann_i (h.sp σ) F.2.1 x)).trans ?_
  --> ⊢ ∑ s, ∫ (y : Space), spn f σ (y, s) * ↑F (cs (y, s) x) = inn f (s1 (↑F) σ x)
  rw [Fintype.sum_eq_single σ] <;> simp +contextual [spn, dl, inn, s1]
def ten (f g : Space → ℝ) (z : Space × Space) : ℝ := f z.1 * g z.2
lemma Good.tn {f g : Space → ℝ} (h : Good f) (k : Good g) : Good (ten f g) := ⟨(h.1.cmp measurable_fst).mul (k.1.cmp measurable_snd), h.2.mul_prod k.2⟩
lemma An_sp2 {f g : Space → ℝ} (h : Good f) (k : Good g) (σ : Fin 2 × Fin 2) (F : FS X (n+2)) (x) : (An (k.sp σ.2) (An (h.sp σ.1) F)).1 x = BK 1 (ten f g) (s2 F.1 σ x) := by
  rw [An_sp k]; simp only [inn, s1, An_sp h, BK, Pi.one_apply, one_mul]
  --> ⊢ ∫ (y : Space), g y * ∫ (y_1 : Space), f y_1 * ↑F (cs (y_1, σ.1) (cs (y, σ.2) x)) = ∫ (z : Space × Space), ten f g z * s2 (↑F) σ x z
  refine Eq.trans ?_ (integral_prod_symm _ ((F.2.1.1.cmp (by fun_prop)).muli (h.tn k).2)).symm
  --> ⊢ … = ∫ (y : Space) (x_1 : Space), ten f g (x_1, y) * ↑F (cs ((x_1, y).1, σ.1) (cs ((x_1, y).2, σ.2) x))
  simp only [ten, ← integral_const_mul, mul_assoc, mul_left_comm]
lemma lf_ip {A S : Type} [Fintype S] {sl : S → (Fin n → X) → A} {Q : A → ℝ} {u v : S → FS X n} (e : ∀ σ x, Q (sl σ x) = (u σ).1 x * (v σ).1 x) : Lf sl Q (∑ σ, Ip (u σ) (v σ)) := by
  have k (σ) (_ : σ ∈ univ) := ((u σ).2.1.mulb (v σ).2.1.1).2
  --> k : ∀ σ ∈ univ, Integrable (fun x => ↑(u σ) x * ↑(v σ) x) volume
  constructor <;> simp only [e]
  --> ⊢ Integrable (fun x => ∑ x_1, ↑(u x_1) x * ↑(v x_1) x) volume
  · exact integrable_finset_sum _ k
  --> ⊢ (∫ (x : Fin n → X), ∑ x_1, ↑(u x_1) x * ↑(v x_1) x) / ↑n.factorial = ∑ σ, (Ip (u σ)) (v σ)
  · rw [integral_finset_sum _ k, sum_div]; /-> ⊢ ∑ i, (∫ (a : Fin n → X), ↑(u i) a * ↑(v i) a) / ↑n.factorial = ∑ σ, (Ip (u σ)) (v σ) -/ rfl
def g1 (F : FS X (n+1)) (f g : Space → ℝ) : ℝ := (∫ x, ∑ σ, inn f (s1 F.1 σ x) * inn g (s1 F.1 σ x)) / n.factorial
lemma lf_g1' (F : FS X (n+1)) {f g} (h : Good f) (k : Good g) : Lf (s1 F.1) (fun ψ => inn f ψ * inn g ψ) (∑ σ, Ip (An (h.sp σ) F) (An (k.sp σ) F)) :=
  lf_ip fun σ x => by rw [An_sp h, An_sp k]
lemma lf_g1 (F : FS X (n+1)) {f g} (h : Good f) (k : Good g) : Lf (s1 F.1) (fun ψ => inn f ψ * inn g ψ) (g1 F f g) := ⟨(lf_g1' F h k).i, rfl⟩
def rho (w : Space → ℝ) (x : Fin n → X) : ℝ := ∑ i, w (x i).1
lemma lf_pot (F : FS X (n+1)) {w : Space → ℝ} (h : Bd w) : Lf (s1 F.1) (fun ψ => ∫ y, w y * ψ y ^ 2) (Ex F (rho w)) := by
  have i : Integrable fun x : Fin (n+1) → X => w (x 0).1 * F.1 x ^ 2 := (h.cmp (by fun_prop)).imul F.2.1.sq.2
  simp only [Ex, rho, sum_mul, (sym1 (d := fun i x => w (x i).1 * F.1 x ^ 2) i (by simp [F.2.2.sq])).2]
  --> ⊢ Lf (s1 ↑F) … ((∫ (x : Fin (n + 1) → X), w (x 0).1 * ↑F x ^ 2) / ↑n.factorial)
  exact lf1 i fun σ x => by simp [s1]
lemma lf_nrm (F : FS X (n+1)) : Lf (s1 F.1) (fun ψ => inn ψ ψ) ((n+1) * Ip F F) := by
  simpa [Ex, rho, integral_const_mul, Ip_eq, inn, pow_two, mul_div_assoc] using lf_pot F (Bd.const 1)
lemma int_spn {f g} (h : Good f) (k : Good g) (σ τ) : ∫ y, spn f σ y * spn g τ y = inn f g * dl σ τ := by
  rw [int_fin v2 ((h.sp σ).mulb (k.sp τ).1).2]
  --> ⊢ ∑ s, ∫ (y : Space), spn f σ (y, s) * spn g τ (y, s) = inn f g * dl σ τ
  fin_cases σ <;> fin_cases τ <;> simp [spn, dl, inn]
end Z
end

noncomputable section
open MeasureTheory Finset Real
set_option synthInstance.maxSize 2048
namespace Z
def ds (x A : Space) : ℝ := ∑ k, (x k - A k)^2
lemma ds_nn (x A) : 0 ≤ ds x A := by unfold ds; positivity
lemma ds_comm (x A) : ds x A = ds A x := sum_congr rfl fun _ _ => by ring
lemma ds_eq (x A) : ds x A = ‖x - A‖^2 := by simp [ds, EuclideanSpace.norm_sq_eq]
def G (a : ℝ) (A x : Space) : ℝ := exp (-a * ds x A)
def g0 (a A x : ℝ) : ℝ := exp (-a * (x - A)^2)
lemma G_pos (a A x) : 0 < G a A x := exp_pos _
lemma G_pr (a A x) : G a A x = ∏ k, g0 a (A k) (x k) := by simp only [G, ds, mul_sum, exp_sum, g0]
lemma G_sub (a x y) : G a 0 (x - y) = G a y x := by simp [G, ds]
lemma G_comm (a x y) : G a x y = G a y x := by rw [G, G, ds_comm]
variable {a b : ℝ}
lemma G_le (h : 0 ≤ a) (A x) : G a A x ≤ 1 := exp_le_one_iff.2 (by nlinarith [ds_nn x A])
lemma G_sm (a A) : Sm (G a A) := by unfold Sm G ds; /-> ⊢ ContDiff ℝ ↑⊤ fun x => rexp (-a * ∑ k, (x.ofLp k - A.ofLp k) ^ 2) -/ fun_prop
lemma G_bd (h : 0 ≤ a) (A) : Bd (G a A) := ⟨(G_sm a A).continuous.measurable, 1, fun x => by rw [abs_of_pos (G_pos _ _ _)]; exact G_le h _ _⟩
lemma int_pr (f : Fin 3 → ℝ → ℝ) : ∫ x : Space, ∏ k, f k (x k) = ∏ k, ∫ t, f k t := …  -- left out, as it's much like another proof
lemma good_pi {Y : Type} [MeasureSpace Y] [SigmaFinite (volume : Measure Y)] {n} {f : Fin n → Y → ℝ} (h : ∀ k, Good (f k)) : Good fun x : Fin n → Y => ∏ k, f k (x k) := by
  choose C hC using fun k => (h k).1.b
  --> C : Fin n → ℝ;  hC : ∀ (k : Fin n) (x : Y), |f k x| ≤ C k
  exact ⟨⟨Finset.measurable_prod _ fun k _ => (h k).1.m.comp (measurable_pi_apply k), ∏ k, C k, fun x => by rw [abs_prod]; exact prod_le_prod (by simp) fun k _ => hC _ _⟩, Integrable.fintype_prod fun k => (h k).2⟩
lemma good_pr {f : Fin 3 → ℝ → ℝ} (h : ∀ k, Good (f k)) : Good fun x : Space => ∏ k, f k (x k) :=
  ⟨(good_pi h).1.cmp (PiLp.volume_preserving_ofLp (Fin 3)).measurable, (PiLp.volume_preserving_ofLp (Fin 3)).integrable_comp_of_integrable (good_pi h).2⟩
lemma mom_i (h : 0 < a) (A) (n : ℕ) : Integrable fun x => (x - A)^n * g0 a A x := by
  simpa [g0] using (integrable_rpow_mul_exp_neg_mul_sq h (s := n) (by linarith [n.cast_nonneg (α := ℝ)])).comp_sub_right A
lemma g0_d (a A x) : HasDerivAt (g0 a A) (-2 * a * (x - A) * g0 a A x) x :=
  ((((hasDerivAt_id' x).sub_const A).fun_pow 2).const_mul (-a)).exp.congr_deriv (by simp [g0]; ring)
def mom (a A : ℝ) (n : ℕ) : ℝ := ∫ x, (x - A)^n * g0 a A x
lemma mom_s (h : 0 < a) (A) (n : ℕ) : mom a A (n+1) = n / (2 * a) * mom a A (n-1) := by
  have i := (mom_i h A (n-1)).const_mul n
  --> i : Integrable (fun x => ↑n * ((x - A) ^ (n - 1) * g0 a A x)) volume
  have j := (mom_i h A (n+1)).const_mul (2*a)
  --> j : Integrable (fun x => 2 * a * ((x - A) ^ (n + 1) * g0 a A x)) volume
  have := integral_eq_zero_of_hasDerivAt_of_integrable (fun x => ((((hasDerivAt_id' x).sub_const A).fun_pow n).fun_mul (g0_d a A x)).congr_deriv (by simp only [Pi.sub_apply]; ring)) (i.sub j) (mom_i h A n)
  --> this : ∫ (x : ℝ), ((fun x => ↑n * ((x - A) ^ (n - 1) * g0 a A x)) - fun x => 2 * a * ((x - A) ^ (n + 1) * g0 a A x)) x = 0
  rw [integral_sub' i j, integral_const_mul, integral_const_mul] at this
  --> this : (↑n * ∫ (a_1 : ℝ), (a_1 - A) ^ (n - 1) * g0 a A a_1) - 2 * a * ∫ (a_1 : ℝ), (a_1 - A) ^ (n + 1) * g0 a A a_1 = 0
  rw [div_mul_eq_mul_div, eq_div_iff (by positivity)]; unfold mom; /-> ⊢ (∫ (x : ℝ), (x - A) ^ (n + 1) * g0 a A x) * (2 * a) = ↑n * ∫ (x : ℝ), (x - A) ^ (n - 1) * g0 a A x -/ linarith
lemma mom_0 (a A) : mom a A 0 = √(π / a) := by
  simp only [mom, pow_zero, one_mul, g0]; /-> ⊢ ∫ (x : ℝ), rexp (-a * (x - A) ^ 2) = √(π / a) -/ rw [integral_sub_right_eq_self (fun x => exp (-a * x^2)), integral_gaussian]
lemma quad_good (h : 0 < a) (A u v w : ℝ) : Good fun x => (u + v * (x - A) + w * (x - A)^2) * g0 a A x := by
  have p (x) : 0 < g0 a A x := exp_pos _
  have b0 (x) : g0 a A x ≤ 1 := exp_le_one_iff.2 (by nlinarith [sq_nonneg (x - A)])
  have b2 (x) : (x - A)^2 * g0 a A x ≤ 1 / a := by
    rw [g0, neg_mul, exp_neg, ← div_eq_mul_inv, div_le_div_iff₀ (exp_pos _) h]; /-> ⊢ (x - A) ^ 2 * a ≤ 1 * rexp (a * (x - A) ^ 2) -/ linarith [add_one_le_exp (a * (x - A)^2)]
  have k (n) (hn : n ≤ 2) : Good fun x => (x - A)^n * g0 a A x := by
    refine ⟨⟨by unfold g0; fun_prop, 1 + 1 / a, fun x => ?_⟩, mom_i h A n⟩
    --> x : ℝ  ⊢ |(x - A) ^ n * g0 a A x| ≤ 1 + 1 / a
    have : |(x - A)^n| ≤ 1 + (x - A)^2 := by interval_cases n <;> rw [abs_le] <;> constructor <;> nlinarith [sq_nonneg (x - A + 1), sq_nonneg (x - A - 1), sq_nonneg (x - A)]
    rw [abs_mul, abs_of_pos (p x)]; /-> ⊢ |(x - A) ^ n| * g0 a A x ≤ 1 + 1 / a -/ nlinarith [b0 x, b2 x, p x]
  convert (((k 0 (by simp)).mulb (.const u)).add ((k 1 (by simp)).mulb (.const v))).add ((k 2 le_rfl).mulb (.const w)) using 2; /-> ⊢ (u + v * (x✝ - A) + w * (x✝ - A) ^ 2) * g0 a A x✝ = (x✝ - A) ^ 0 * g0 a A x✝ * u + (x✝ - A) ^ 1 * g0 a A x✝ * v + (x✝ - A) ^ 2 * g0 a A x✝ * w -/ ring
def tg (e a A x : ℝ) : ℝ := ((1 - e + e * a) + 0 * (x - A) + (-2 * e * a^2) * (x - A)^2) * g0 a A x
lemma tg_int (h : 0 < a + b) (e f A B) : ∫ x, tg e a A x * tg f b B x = √(π / (a+b)) * g0 (a*b/(a+b)) B A *
    ((1-e)*(1-f) + (e+f-2*e*f) * (a*b/(a+b)) * (1 - 2*(a*b/(a+b))*(A-B)^2) + e*f*(a*b/(a+b))^2 * (3 - 12*(a*b/(a+b))*(A-B)^2 + 4*(a*b/(a+b))^2*(A-B)^4)) := by
  let P := (a*A+b*B)/(a+b)
  let u (e a A : ℝ) : Fin 3 → ℝ := ![1-e+e*a-2*e*a^2*(P-A)^2, -4*e*a^2*(P-A), -2*e*a^2]
  have k (x) : tg e a A x * tg f b B x = g0 (a*b/(a+b)) B A * ∑ i : Fin 3 × Fin 3, u e a A i.1 * u f b B i.2 * ((x-P)^(i.1.1+i.2.1) * g0 (a+b) P x) := by
    have : g0 a A x * g0 b B x = g0 (a*b/(a+b)) B A * g0 (a+b) P x := by simp only [g0, ← exp_add, P]; congr 1; field_simp; /-> ⊢ (-(a * (x - A) ^ 2) + -(b * (x - B) ^ 2)) * (a + b) = -(a * b * (A - B) ^ 2) + -(x * (a + b) - (a * A + b * B)) ^ 2 -/ ring
    rw [tg, tg, mul_mul_mul_comm, this]; simp [Fintype.sum_prod_type, Fin.sum_univ_three, u]; ring
  simp only [k]; rw [integral_const_mul, integral_finset_sum _ fun i _ => (mom_i h _ _).const_mul _]
  --> ⊢ g0 (a * b / (a + b)) B A * ∑ i, ∫ (a_1 : ℝ), u e a A i.1 * u f b B i.2 * ((a_1 - P) ^ (↑i.1 + ↑i.2) * g0 (a + b) P a_1) = …
  simp only [integral_const_mul, ← mom.eq_1]
  --> ⊢ g0 (a * b / (a + b)) B A * ∑ x, u e a A x.1 * u f b B x.2 * mom (a + b) P (↑x.1 + ↑x.2) = …
  simp [Fintype.sum_prod_type, Fin.sum_univ_three, u, mom_s h, mom_0, P]; field_simp; ring
def vol (a : ℝ) : ℝ := π / a * √(π / a)
lemma vol_eq (h : 0 < a) : vol a = √(π / a)^3 := by rw [vol, pow_succ, sq_sqrt (by positivity)]
def ov (a b d : ℝ) : ℝ := vol (a + b) * exp (-(a*b/(a+b)) * d)
def TG (a : ℝ) (A x : Space) : ℝ := (3 * a - 2 * a^2 * ds x A) * G a A x
lemma TG_pr (a A x) : TG a A x = ∑ i : Fin 3, ∏ k, tg (dl i k) a (A k) (x k) := by
  simp [TG, G_pr, Fin.sum_univ_three, Fin.prod_univ_three, dl, tg, ds]; ring
lemma G_pr' (a A x) : G a A x = ∏ k, tg 0 a (A k) (x k) := by simp [G_pr, tg]
lemma tg_good (h : 0 < a) (e A) : Good (tg e a A) := quad_good h _ _ _ _
lemma G_good (h : 0 < a) (A) : Good (G a A) := by rw [funext (G_pr' a A)]; /-> ⊢ Good fun x => ∏ k, tg 0 a (A.ofLp k) (x.ofLp k) -/ exact good_pr fun _ => tg_good h _ _
lemma TG_good (h : 0 < a) (A) : Good (TG a A) := by rw [funext (TG_pr a A)]; /-> ⊢ Good fun x => ∑ i, ∏ k, tg (dl i k) a (A.ofLp k) (x.ofLp k) -/ exact Good.sum _ fun _ => good_pr fun _ => tg_good h _ _
lemma inn_GG (h : 0 < a + b) (A B) : inn (G a A) (G b B) = ov a b (ds A B) := by
  simp only [inn, G_pr', ← prod_mul_distrib]; rw [int_pr fun k x => tg 0 a (A k) x * tg 0 b (B k) x, ov, ← G, G_pr, vol_eq h]
  --> ⊢ ∏ k, ∫ (t : ℝ), tg 0 a (A.ofLp k) t * tg 0 b (B.ofLp k) t = √(π / (a + b)) ^ 3 * ∏ k, g0 (a * b / (a + b)) (B.ofLp k) (A.ofLp k)
  simp only [tg_int h, Fin.prod_univ_three]; ring
lemma inn_TG (ha : 0 < a) (hb : 0 < b) (A B) : inn (TG a A) (G b B) = ov a b (ds A B) * (a*b/(a+b)) * (3 - 2*(a*b/(a+b)) * ds A B) := by
  have h := add_pos ha hb
  --> h : 0 < a + b
  simp only [inn, G_pr', TG_pr, sum_mul, ← prod_mul_distrib]
  --> ⊢ ∫ (y : Space), ∑ x, ∏ x_1, tg (dl x x_1) a (A.ofLp x_1) (y.ofLp x_1) * tg 0 b (B.ofLp x_1) (y.ofLp x_1) = …
  rw [integral_finset_sum _ fun i _ => (good_pr fun k => (tg_good ha _ _).mulb (tg_good hb _ _).1).2, sum_congr rfl fun i _ => int_pr fun k x => tg (dl i k) a (A k) x * tg 0 b (B k) x, ov, ← G, G_pr, vol_eq h]
  --> ⊢ ∑ i, ∏ k, ∫ (t : ℝ), tg (dl i k) a (A.ofLp k) t * tg 0 b (B.ofLp k) t = (√(π / (a + b)) ^ 3 * ∏ k, g0 (a * b / (a + b)) (B.ofLp k) (A.ofLp k)) * (a * b / (a + b)) * …
  simp only [tg_int h]; generalize a*b/(a+b) = m
  --> m : ℝ
  --> ⊢ ∑ x, ∏ x_1, √(π / (a + b)) * g0 m (B.ofLp x_1) (A.ofLp x_1) * ((1 - dl x x_1) * (1 - 0) + (dl x x_1 + 0 - 2 * dl x x_1 * 0) * m * (1 - 2 * m * (A.ofLp x_1 - B.ofLp x_1) ^ 2) + dl x x_1 * 0 * m ^ 2 * (3 - 12 * m * (A.ofLp x_1 - B.ofLp x_1) ^ 2 + 4 * m ^ 2 * (A.ofLp x_1 - B.ofLp x_1) ^ 4)) = (√(π / (a + b)) ^ 3 * ∏ x, g0 m (B.ofLp x) (A.ofLp x)) * m * (3 - 2 * m * ds A B)
  simp [Fin.prod_univ_three, Fin.sum_univ_three, dl, ds]; ring
lemma inn_TT (ha : 0 < a) (hb : 0 < b) (A B) : inn (TG a A) (TG b B) = ov a b (ds A B) * (a*b/(a+b))^2 * (15 - 20*(a*b/(a+b)) * ds A B + 4*(a*b/(a+b) * ds A B)^2) := by
  have h := add_pos ha hb
  --> h : 0 < a + b
  simp only [inn, TG_pr, sum_mul_sum, ← prod_mul_distrib, ← Fintype.sum_prod_type']
  --> ⊢ ∫ (y : Space), ∑ x, ∏ x_1, tg (dl x.1 x_1) a (A.ofLp x_1) (y.ofLp x_1) * tg (dl x.2 x_1) b (B.ofLp x_1) (y.ofLp x_1) = …
  rw [integral_finset_sum _ fun i _ => (good_pr fun k => (tg_good ha _ _).mulb (tg_good hb _ _).1).2, sum_congr rfl fun (i : Fin 3 × Fin 3) _ => int_pr fun k x => tg (dl i.1 k) a (A k) x * tg (dl i.2 k) b (B k) x, ov, ← G, G_pr, vol_eq h]
  --> ⊢ ∑ i, ∏ k, ∫ (t : ℝ), tg (dl i.1 k) a (A.ofLp k) t * tg (dl i.2 k) b (B.ofLp k) t = (√(π / (a + b)) ^ 3 * ∏ k, g0 (a * b / (a + b)) (B.ofLp k) (A.ofLp k)) * (a * b / (a + b)) ^ 2 * …
  simp only [tg_int h]; generalize a*b/(a+b) = m
  --> m : ℝ  ⊢ (long)
  simp [Fintype.sum_prod_type, Fin.prod_univ_three, Fin.sum_univ_three, dl, ds]; ring
def ctr (a : ℝ) (A : Space) (b : ℝ) (B : Space) : Space := WithLp.toLp 2 fun k => (a * A k + b * B k) / (a + b)
lemma G_mul (h : 0 < a + b) (A B x) : G a A x * G b B x = exp (-(a*b/(a+b)) * ds A B) * G (a+b) (ctr a A b B) x := by
  simp only [G, ← exp_add, ds, Fin.sum_univ_three, ctr]; congr 1; field_simp; ring
lemma int_G (h : 0 < a) (A) : ∫ x, G a A x = vol a := by
  simpa [inn, ov, G] using inn_GG (a := a) (b := 0) (by simpa) A A
def K2 (K f g : Space → ℝ) : ℝ := ∫ z : Space × Space, K (z.1 - z.2) * (f z.1 * g z.2)
lemma Ker.i2 {K f g : Space → ℝ} (h : Ker K) (hf : Good f) (hg : Good g) : Integrable fun z : Space × Space => K (z.1 - z.2) * (f z.1 * g z.2) :=
  h.ible (w := fun x => |f x|) ⟨⟨hf.1.m.abs, by simpa using hf.1.b⟩, hf.2.abs⟩ hg.2.abs measurable_id (hf.tn hg).1.m fun z => (abs_mul _ _).le
lemma K2_G (ha : 0 < a) (hb : 0 < b) {c : ℝ} (hc : 0 ≤ c) (A B) : K2 (G c 0) (G a A) (G b B) =
    vol a * vol b * (1 / √(1 + c * (1/a + 1/b))^3 * exp (-(c / (1 + c * (1/a + 1/b))) * ds A B)) := by
  rw [K2, Measure.volume_eq_prod, integral_prod_symm _ ((G_bd hc 0).ker.i2 (G_good ha A) (G_good hb B))]
  --> ⊢ ∫ (y : Space) (x : Space), G c 0 ((x, y).1 - (x, y).2) * (G a A (x, y).1 * G b B (x, y).2) = …
  simp only [G_sub, ← mul_assoc, integral_mul_const]
  --> ⊢ ∫ (y : Space), (∫ (a_1 : Space), G c y a_1 * G a A a_1) * G b B y = vol a * vol b * (1 / √(1 + c * (1 / a + 1 / b)) ^ 3) * …
  have this (y) : ∫ x, G c y x * G a A x = vol (c+a) * G (c*a/(c+a)) A y := inn_GG (by positivity) y A
  simp only [this, mul_assoc (vol (c+a)), integral_const_mul]
  --> ⊢ vol (c + a) * ∫ (a_1 : Space), G (c * a / (c + a)) A a_1 * G b B a_1 = …
  rw [← inn, inn_GG (by positivity), ov, ← mul_assoc]; congr 1
  --> ⊢ vol (c + a) * vol (c * a / (c + a) + b) = vol a * vol b * (1 / √(1 + c * (1 / a + 1 / b)) ^ 3)
  · rw [vol_eq ha, vol_eq hb, vol_eq (by positivity), vol_eq (by positivity), mul_one_div, ← mul_pow, ← mul_pow, ← div_pow, ← sqrt_mul (by positivity), ← sqrt_mul (by positivity), ← sqrt_div (by positivity)]
    --> ⊢ √(π / (c + a) * (π / (c * a / (c + a) + b))) ^ 3 = √(π / a * (π / b) / (1 + c * (1 / a + 1 / b))) ^ 3
    congr 2; field_simp; /-> ⊢ a * b + c * (b + a) = c * a + (c + a) * b -/ ring
  --> ⊢ rexp (-(c * a / (c + a) * b / (c * a / (c + a) + b)) * ds A B) = …
  · congr 3; field_simp; /-> ⊢ c * (a * b + c * (b + a)) = c * (c * a + (c + a) * b) -/ ring
def bo (x : ℝ) : ℝ := ∫ t in (0:ℝ)..1, exp (-x * t^2)
lemma K2_cou (ha : 0 < a) (hb : 0 < b) (A B) : K2 cou (G a A) (G b B) = vol a * vol b * (2 / √π / √(1/a + 1/b) * bo (ds A B / (1/a + 1/b))) := by
  have e (x : Space) : ∫ t in Set.Ioi (0:ℝ), G (t^2) 0 x = √π / 2 * cou x := by
    simp only [G, ds_eq, sub_zero, show ∀ t : ℝ, -t^2 * ‖x‖^2 = -‖x‖^2 * t^2 from fun _ => by ring, integral_gaussian_Ioi]
    --> ⊢ √(π / ‖x‖ ^ 2) / 2 = √π / 2 * cou x
    rw [sqrt_div pi_pos.le, sqrt_sq (norm_nonneg _), cou]; /-> ⊢ √π / ‖x‖ / 2 = √π / 2 * (1 / ‖x‖) -/ ring
  have i : Integrable (Function.uncurry fun (z : Space × Space) (t : ℝ) => G (t^2) 0 (z.1 - z.2) * (G a A z.1 * G b B z.2)) (volume.prod (volume.restrict (Set.Ioi 0))) := by
    refine (integrable_prod_iff (Continuous.aestronglyMeasurable (by unfold G ds Function.uncurry; fun_prop))).2 ⟨?_, ?_⟩
    --> ⊢ ∀ᵐ (x : Space × Space), Integrable (fun y => Function.uncurry (fun z t => …) (x, y)) (volume.restrict (Set.Ioi 0))
    · have : ∀ᵐ z : Space × Space, z.1 ≠ z.2 := (Measure.ae_prod_iff_ae_ae (measurableSet_eq_fun measurable_fst measurable_snd).compl).2 (ae_of_all _ fun x => (Measure.ae_ne volume x).mono fun _ h => h.symm)
      filter_upwards [this] with z hz
      --> z : Space × Space;  hz : z.1 ≠ z.2
      --> ⊢ Integrable (fun y => Function.uncurry … (z, y)) (volume.restrict (Set.Ioi 0))
      refine ((integrable_exp_neg_mul_sq (pow_pos (norm_pos_iff.2 (sub_ne_zero.2 hz)) 2)).restrict.mul_const (G a A z.1 * G b B z.2)).congr (ae_of_all _ fun t => ?_)
      --> t : ℝ  ⊢ (fun x => rexp (-‖z.1 - z.2‖ ^ 2 * x ^ 2) * (G a A z.1 * G b B z.2)) t = … t
      simp [G, ds_eq, mul_comm]
    --> ⊢ Integrable (fun x => ∫ (y : ℝ) in Set.Ioi 0, ‖Function.uncurry (fun z t => …) (x, y)‖) volume
    · simp only [Function.uncurry, norm_mul, norm_of_nonneg (G_pos _ _ _).le, integral_mul_const, e, mul_assoc]
      --> ⊢ Integrable (fun x => √π / 2 * (cou (x.1 - x.2) * (G a A x.1 * G b B x.2))) volume
      exact (ker_cou.i2 (G_good ha A) (G_good hb B)).const_mul _
  have w := integral_integral_swap i
  --> w : ∫ (x : Space × Space), ∫ (y : ℝ) in Set.Ioi 0, G (y ^ 2) 0 (x.1 - x.2) * (G a A x.1 * G b B x.2) = ∫ (y : ℝ) in Set.Ioi 0, ∫ (x : Space × Space), G (y ^ 2) 0 (x.1 - x.2) * (G a A x.1 * G b B x.2)
  simp only [integral_mul_const, e, mul_assoc (√π / 2), integral_const_mul, ← K2.eq_1, K2_G ha hb (sq_nonneg _)] at w
  --> w : √π / 2 * K2 cou (G a A) (G b B) = vol a * vol b * ∫ (a_1 : ℝ) in Set.Ioi 0, 1 / √(1 + a_1 ^ 2 * (1 / a + 1 / b)) ^ 3 * rexp (-(a_1 ^ 2 / (1 + a_1 ^ 2 * (1 / a + 1 / b))) * ds A B)
  have hs : 0 < 1/a + 1/b := by positivity
  generalize 1/a + 1/b = s at *; generalize ds A B = d at *
  --> s : ℝ;  hs : 0 < s;  d : ℝ
  --> w : √π / 2 * K2 cou (G a A) (G b B) = vol a * vol b * ∫ (a : ℝ) in Set.Ioi 0, 1 / √(1 + a ^ 2 * s) ^ 3 * rexp (-(a ^ 2 / (1 + a ^ 2 * s)) * d)
  --> ⊢ K2 cou (G a A) (G b B) = vol a * vol b * (2 / √π / √s * bo (d / s))
  obtain ⟨r, hr, rfl⟩ : ∃ r, 0 < r ∧ s = r^2 := ⟨√s, by positivity, (sq_sqrt hs.le).symm⟩
  --> ⊢ K2 cou (G a A) (G b B) = vol a * vol b * (2 / √π / √(r ^ 2) * bo (d / r ^ 2))
  have D (x) := ((by fun_prop : Continuous fun t : ℝ => exp (-(d/r^2) * t^2)).integral_hasStrictDerivAt 0 x).hasDerivAt.div_const r
  --> D : ∀ (x : ℝ), HasDerivAt (fun x => (∫ (x : ℝ) in 0..x, rexp (-(d / r ^ 2) * x ^ 2)) / r) (rexp (-(d / r ^ 2) * x ^ 2) / r) x
  rw [integral_Ioi_of_hasDerivAt_of_nonneg' (g := fun t => (∫ v in (0:ℝ)..sin (arctan (t * r)), exp (-(d/r^2) * v^2)) / r) (l := bo (d/r^2) / r)] at w
  --> w : √π / 2 * K2 cou (G a A) (G b B) = vol a * vol b * (bo (d / r ^ 2) / r - (∫ (v : ℝ) in 0..sin (arctan (0 * r)), rexp (-(d / r ^ 2) * v ^ 2)) / r)
  · simp only [zero_mul, arctan_zero, sin_zero, intervalIntegral.integral_same, zero_div, sub_zero] at w
    --> w : √π / 2 * K2 cou (G a A) (G b B) = vol a * vol b * (bo (d / r ^ 2) / r)
    rw [sqrt_sq hr.le]; field_simp at w ⊢; /-> w : √π * K2 cou (G a A) (G b B) * r = 2 * vol a * vol b * bo (d / r ^ 2)  ⊢ √π * K2 cou (G a A) (G b B) * r = 2 * vol a * vol b * bo (d / r ^ 2) -/ linarith
  --> ⊢ ∀ x ∈ Set.Ici 0, HasDerivAt (fun t => (∫ (v : ℝ) in 0..sin (arctan (t * r)), rexp (-(d / r ^ 2) * v ^ 2)) / r) (1 / √(1 + x ^ 2 * r ^ 2) ^ 3 * rexp (-(x ^ 2 / (1 + x ^ 2 * r ^ 2)) * d)) x
  · intro t _
    --> t : ℝ;  a✝ : t ∈ Set.Ici 0
    --> ⊢ HasDerivAt … (1 / √(1 + t ^ 2 * r ^ 2) ^ 3 * rexp (-(t ^ 2 / (1 + t ^ 2 * r ^ 2)) * d)) t
    refine ((D _).comp t ((hasDerivAt_id' t).mul_const r).arctan.sin).congr_deriv ?_
    --> ⊢ rexp (-(d / r ^ 2) * sin (arctan (t * r)) ^ 2) / r * (cos (arctan (t * r)) * (1 / (1 + (t * r) ^ 2) * (1 * r))) = 1 / √(1 + t ^ 2 * r ^ 2) ^ 3 * …
    have p : 0 < 1 + t^2 * r^2 := by positivity
    rw [sin_arctan, cos_arctan, div_pow, mul_pow, pow_succ _ 2, sq_sqrt p.le]; /-> ⊢ rexp (-(d / r ^ 2) * (t ^ 2 * r ^ 2 / (1 + t ^ 2 * r ^ 2))) / r * (1 / √(1 + t ^ 2 * r ^ 2) * (1 / (1 + t ^ 2 * r ^ 2) * (1 * r))) = 1 / ((1 + t ^ 2 * r ^ 2) * √(1 + t ^ 2 * r ^ 2)) * … -/ field_simp
  --> ⊢ ∀ x ∈ Set.Ioi 0, 0 ≤ 1 / √(1 + x ^ 2 * r ^ 2) ^ 3 * rexp (-(x ^ 2 / (1 + x ^ 2 * r ^ 2)) * d)
  · intro t _; /-> t : ℝ;  a✝ : t ∈ Set.Ioi 0  ⊢ 0 ≤ 1 / √(1 + t ^ 2 * r ^ 2) ^ 3 * rexp (-(t ^ 2 / (1 + t ^ 2 * r ^ 2)) * d) -/ positivity
  --> ⊢ Filter.Tendsto (fun t => (∫ (v : ℝ) in 0..sin (arctan (t * r)), rexp (-(d / r ^ 2) * v ^ 2)) / r) Filter.atTop (nhds (bo (d / r ^ 2) / r))
  · refine (D 1).continuousAt.tendsto.comp ?_
    --> ⊢ Filter.Tendsto (fun t => sin (arctan (t * r))) Filter.atTop (nhds 1)
    rw [← sin_pi_div_two]
    --> ⊢ Filter.Tendsto (fun t => sin (arctan (t * r))) Filter.atTop (nhds (sin (π / 2)))
    exact (continuous_sin.tendsto _).comp ((tendsto_nhds_of_tendsto_nhdsWithin tendsto_arctan_atTop).comp (Filter.tendsto_id.atTop_mul_const hr))
structure Hc (f : Space → ℝ) : Prop where
  s : Sm f
  g : Good f
  d : ∀ k, Good (pd k f)
lemma Sm.ln {f : Space → ℝ} (h : Sm f) (x k) (t : ℝ) : HasDerivAt (fun t : ℝ => f (x + t • ek k)) (pd k f (x + t • ek k)) t :=
  (h.d _).hasFDerivAt.comp_hasDerivAt t (by simpa using ((hasDerivAt_id' t).smul_const (ek k)).const_add x)
lemma Sm.pd_eq {f : Space → ℝ} (h : Sm f) {x k v} (d : HasDerivAt (fun t : ℝ => f (x + t • ek k)) v 0) : pd k f x = v := by
  simpa using (h.ln x k 0).unique d
lemma co_ln (x A : Space) (k) : HasDerivAt (fun t : ℝ => (x + t • ek k) k - A k) 1 0 := by
  simpa [ek] using ((hasDerivAt_id' (0:ℝ)).const_add (x k)).sub_const (A k)
lemma ds_ln (x A : Space) (k) : HasDerivAt (fun t : ℝ => ds (x + t • ek k) A) (2 * (x k - A k)) 0 :=
  (HasDerivAt.fun_sum (u := univ) fun i _ => ((((hasDerivAt_id' (0:ℝ)).mul_const (ek k i)).const_add (x i)).sub_const (A i)).fun_pow 2).congr_deriv (by simp [ek])
lemma pd_G (a A k) : pd k (G a A) = fun x => -2 * a * (x k - A k) * G a A x :=
  funext fun x => (G_sm a A).pd_eq (((ds_ln x A k).const_mul (-a)).exp.congr_deriv (by simp [G]; /-> ⊢ rexp (-(a * ds x A)) * (a * (2 * (x.ofLp k - A.ofLp k))) = 2 * a * (x.ofLp k - A.ofLp k) * rexp (-(a * ds x A)) -/ ring))
lemma G_hc (h : 0 < a) (A) : Hc (G a A) := ⟨G_sm a A, G_good h A, fun k => by
  --> ⊢ Good (pd k (G a A))
  convert good_pr fun i => quad_good h (A i) (1 - dl i k) (-2 * a * dl i k) 0 using 1
  --> ⊢ pd k (G a A) = fun x => ∏ k_1, (1 - dl k_1 k + -2 * a * dl k_1 k * (x.ofLp k_1 - A.ofLp k_1) + 0 * (x.ofLp k_1 - A.ofLp k_1) ^ 2) * g0 a (A.ofLp k_1) (x.ofLp k_1)
  ext x; /-> x : Space  ⊢ pd k (G a A) x = … -/ fin_cases k <;> simp [pd_G, G_pr, Fin.prod_univ_three, dl] <;> ring⟩
lemma ibp {f g : Space → ℝ} (hf : Hc f) (s : Sm g) (b : Bd g) {k} (d : Bd (pd k g)) : ∫ x, f x * pd k g x = - ∫ x, pd k f x * g x :=
  integral_mul_fderiv_eq_neg_fderiv_mul_of_integrable ((hf.d k).mulb b).2 (hf.g.mulb d).2 (hf.g.mulb b).2 (fun x _ => hf.s.d x) (fun x _ => s.d x)
def kin (f g : Space → ℝ) : ℝ := ∫ x, gd f g x
lemma Hc.gg {f g} (h : Hc f) (k : Hc g) : Good (gd f g) := Good.sum _ fun i => Good.bmul (.const _) ((h.d i).mulb (k.d i).1)
lemma kin_G {f} (hf : Hc f) (h : 0 < a) (A) : kin (G a A) f = inn (TG a A) f := by
  have s (k) : Sm (pd k (G a A)) := by rw [pd_G]; /-> ⊢ Sm fun x => -2 * a * (x.ofLp k - A.ofLp k) * G a A x -/ exact ContDiff.mul (by fun_prop) (G_sm a A)
  have e (k) : pd k (pd k (G a A)) = fun x => -2 * ∏ i, tg (dl k i) a (A i) (x i) := by
    ext x; apply (s k).pd_eq; rw [pd_G]
    --> x : Space
    --> ⊢ HasDerivAt (fun t => (fun x => -2 * a * (x.ofLp k - A.ofLp k) * G a A x) (x + t • ek k)) (-2 * …) 0
    refine (((co_ln x A k).const_mul (-2*a)).fun_mul ((G_sm a A).ln x k 0)).congr_deriv ?_
    --> ⊢ -2 * a * 1 * G a A (x + 0 • ek k) + -2 * a * ((x + 0 • ek k).ofLp k - A.ofLp k) * pd k (G a A) (x + 0 • ek k) = -2 * …
    fin_cases k <;> simp [pd_G, G_pr, Fin.prod_univ_three, dl, tg] <;> ring
  have g (k : Fin 3) := good_pr fun i => tg_good h (dl k i) (A i)
  --> g : ∀ (k : Fin 3), Good fun x => ∏ k_1, tg (dl k k_1) a (A.ofLp k_1) (x.ofLp k_1)
  simp only [kin, inn, gd, TG_pr, sum_mul]
  --> ⊢ ∫ (x : Space), ∑ k, 1 / 2 * (pd k (G a A) x * pd k f x) = ∫ (y : Space), ∑ i, (∏ x, tg (dl i x) a (A.ofLp x) (y.ofLp x)) * f y
  rw [integral_finset_sum _ fun i _ => (Good.bmul (.const _) (((G_hc h A).d i).mulb (hf.d i).1)).2, integral_finset_sum _ fun i _ => ((g i).mulb hf.g.1).2]
  --> ⊢ ∑ i, ∫ (a_1 : Space), 1 / 2 * (pd i (G a A) a_1 * pd i f a_1) = ∑ i, ∫ (a_1 : Space), (∏ k, tg (dl i k) a (A.ofLp k) (a_1.ofLp k)) * f a_1
  refine sum_congr rfl fun k _ => ?_
  --> k : Fin 3;  x✝ : k ∈ univ
  --> ⊢ ∫ (a_1 : Space), 1 / 2 * (pd k (G a A) a_1 * pd k f a_1) = ∫ (a_1 : Space), (∏ k_1, tg (dl k k_1) a (A.ofLp k_1) (a_1.ofLp k_1)) * f a_1
  have := ibp hf (s k) ((G_hc h A).d k).1 (k := k) (by rw [e]; /-> ⊢ Bd fun x => -2 * ∏ i, tg (dl k i) a (A.ofLp i) (x.ofLp i) -/ exact (Bd.const _).mul (g k).1)
  --> this : ∫ (x : Space), f x * pd k (pd k (G a A)) x = -∫ (x : Space), pd k f x * pd k (G a A) x
  simp only [e, mul_comm (f _), mul_comm (pd k f _), mul_assoc, integral_const_mul] at this ⊢; /-> this : -2 * ∫ (a_1 : Space), (∏ x, tg (dl k x) a (A.ofLp x) (a_1.ofLp x)) * f a_1 = -∫ (x : Space), pd k (G a A) x * pd k f x  ⊢ 1 / 2 * ∫ (a_1 : Space), pd k (G a A) a_1 * pd k f a_1 = ∫ (a_1 : Space), (∏ x, tg (dl k x) a (A.ofLp x) (a_1.ofLp x)) * f a_1 -/ linarith
lemma pd_add {f g} (h : Sm f) (k : Sm g) (i) : pd i (fun x => f x + g x) = fun x => pd i f x + pd i g x := by
  ext x; /-> x : Space  ⊢ pd i (fun x => f x + g x) x = pd i f x + pd i g x -/ simp [pd, fderiv_fun_add (h.d x) (k.d x)]
lemma pd_mul {f g} (h : Sm f) (k : Sm g) (i) : pd i (fun x => f x * g x) = fun x => f x * pd i g x + g x * pd i f x := by
  ext x; simp [pd, fderiv_fun_mul (h.d x) (k.d x)]
lemma pd_cmul {f} (h : Sm f) (c : ℝ) (i) : pd i (fun x => c * f x) = fun x => c * pd i f x := by
  ext x; /-> x : Space  ⊢ pd i (fun x => c * f x) x = c * pd i f x -/ simp [pd, fderiv_const_mul (h.d x)]
lemma Hc.add {f g} (h : Hc f) (k : Hc g) : Hc fun x => f x + g x := ⟨ContDiff.add h.s k.s, h.g.add k.g, fun i => by rw [pd_add h.s k.s]; /-> ⊢ Good fun x => pd i f x + pd i g x -/ exact (h.d i).add (k.d i)⟩
lemma Hc.cmul {f} (h : Hc f) (c : ℝ) : Hc fun x => c * f x := ⟨contDiff_const.mul h.s, .bmul (.const c) h.g, fun i => by rw [pd_cmul h.s]; /-> ⊢ Good fun x => c * pd i f x -/ exact .bmul (.const c) (h.d i)⟩
lemma Hc.mul {f g} (h : Hc f) (k : Hc g) : Hc fun x => f x * g x := ⟨ContDiff.mul h.s k.s, h.g.mulb k.g.1, fun i => by rw [pd_mul h.s k.s]; /-> ⊢ Good fun x => f x * pd i g x + g x * pd i f x -/ exact (h.g.mulb (k.d i).1).add (k.g.mulb (h.d i).1)⟩
def lc {α : Type} (n : ℕ) (c : ℕ → ℝ) (f : ℕ → α → ℝ) (x : α) : ℝ := ∑ i ∈ range n, c i * f i x
lemma lc_0 {α : Type} (c) (f : ℕ → α → ℝ) : lc 0 c f = fun _ => 0 := rfl
lemma lc_s {α : Type} (n c) (f : ℕ → α → ℝ) : lc (n+1) c f = fun x => lc n c f x + c n * f n x := funext fun _ => sum_range_succ _ _
lemma lc_good {α : Type} [MeasureSpace α] {f : ℕ → α → ℝ} (h : ∀ i, Good (f i)) (n c) : Good (lc n c f) := Good.sum _ fun i => .bmul (.const _) (h i)
lemma lc_hc {f} (h : ∀ i, Hc (f i)) (n c) : Hc (lc n c f) := by
  induction n with
  --> ⊢ Hc (lc 0 c f)
  | zero => exact ⟨contDiff_const, Good.zero, fun k => by unfold pd; /-> k : Fin 3  ⊢ Good fun x => (fderiv ℝ (lc 0 c f) x) (ek k) -/ simpa [lc_0] using Good.zero⟩
  --> ih : Hc (lc n c f)  ⊢ Hc (lc (n + 1) c f)
  | succ n ih => rw [lc_s]; /-> ⊢ Hc fun x => lc n c f x + c n * f n x -/ exact ih.add ((h n).cmul _)
lemma int_lc {α : Type} [MeasureSpace α] {f : ℕ → α → ℝ} {F : α → ℝ} {n} {c : ℕ → ℝ} (h : ∀ i, Integrable (f i)) (e : ∀ x, F x = ∑ i ∈ range n, c i * f i x) : ∫ x, F x = ∑ i ∈ range n, c i * ∫ x, f i x := by
  simp only [e, ← integral_const_mul]; /-> ⊢ ∫ (x : α), ∑ i ∈ range n, c i * f i x = ∑ x ∈ range n, ∫ (a : α), c x * f x a -/ exact integral_finset_sum _ fun i _ => (h i).const_mul _
lemma inn_lc {f : ℕ → Space → ℝ} {g} (h : ∀ i, Good (f i)) (k : Bd g) (n c) : inn (lc n c f) g = ∑ i ∈ range n, c i * inn (f i) g :=
  int_lc (fun i => ((h i).mulb k).2) fun x => by simp only [lc, sum_mul, mul_assoc]
lemma inn_lc' {f : ℕ → Space → ℝ} {g} (h : ∀ i, Good (f i)) (k : Bd g) (n c) : inn g (lc n c f) = ∑ i ∈ range n, c i * inn g (f i) := by
  simp only [inn_comm g, inn_lc h k]
lemma pd_lc {f} (h : ∀ i, Hc (f i)) (n c k) : pd k (lc n c f) = lc n c fun i => pd k (f i) := by
  induction n with
  --> ⊢ pd k (lc 0 c f) = lc 0 c fun i => pd k (f i)
  | zero => ext; /-> x✝ : Space  ⊢ pd k (lc 0 c f) x✝ = lc 0 c (fun i => pd k (f i)) x✝ -/ simp [pd, lc_0]
  --> ih : pd k (lc n c f) = lc n c fun i => pd k (f i)
  --> ⊢ pd k (lc (n + 1) c f) = lc (n + 1) c fun i => pd k (f i)
  | succ n ih => rw [lc_s, lc_s, pd_add (lc_hc h n c).s ((h n).cmul _).s, ih, pd_cmul (h n).s]
lemma kin_lc {f g} (h : ∀ i, Hc (f i)) (k : Hc g) (n c) : kin (lc n c f) g = ∑ i ∈ range n, c i * kin (f i) g :=
  int_lc (fun i => ((h i).gg k).2) fun x => by
    --> ⊢ gd (lc n c f) g x = ∑ i ∈ range n, c i * gd (f i) g x
    simp only [gd, pd_lc h, lc, sum_mul, mul_sum]; rw [sum_comm]; /-> ⊢ ∑ y ∈ range n, ∑ x_1, 1 / 2 * (c y * pd x_1 (f y) x * pd x_1 g x) = ∑ i ∈ range n, ∑ i_1, c i * (1 / 2 * (pd i_1 (f i) x * pd i_1 g x)) -/ exact sum_congr rfl fun _ _ => sum_congr rfl fun _ _ => by ring
end Z
end

noncomputable section
open MeasureTheory Finset Real
set_option synthInstance.maxSize 2048
namespace Z
variable {a : ℝ}
lemma g0_good (h : 0 < a) (A) : Good (g0 a A) := by simpa using quad_good h A 1 0 0
lemma poin1 (h : 0 < a) (A : ℝ) {f d : ℝ → ℝ} (hd : ∀ x, HasDerivAt f (d x) x) (c : Continuous d) (b : Bd d) :
    ∫ z : ℝ × ℝ, g0 a A z.1 * g0 a A z.2 * (f z.1 - f z.2)^2 ≤ ∫ z : ℝ × ℝ, g0 a A z.1 * g0 a A z.2 * (1 / a * d z.1 ^ 2) := by
  obtain ⟨Γ, D, z⟩ : ∃ Γ : ℝ → ℝ, (∀ x, HasDerivAt Γ (d x ^ 2) x) ∧ Γ A = 0 := ⟨_, fun x => ((c.pow 2).integral_hasStrictDerivAt A x).hasDerivAt, by simp⟩
  have cΓ : Continuous Γ := continuous_iff_continuousAt.2 fun x => (D x).continuousAt
  obtain ⟨C, hC⟩ := b.sq.b
  --> C : ℝ;  hC : ∀ (x : ℝ), |d x ^ 2| ≤ C
  have bΓ (x) : |Γ x| ≤ C * |x - A| := by
    simpa [z] using convex_univ.norm_image_sub_le_of_norm_hasDerivWithin_le (fun x _ => (D x).hasDerivWithinAt) (fun x _ => hC x) (Set.mem_univ A) (Set.mem_univ x)
  have i (n : ℕ) : Integrable fun x => (x - A)^n * g0 a A x * Γ x := ((mom_i h A (n+1)).norm.const_mul C).mono' ((mom_i h A n).1.mul cΓ.aestronglyMeasurable) (ae_of_all _ fun x => by
    --> n : ℕ;  x : ℝ  ⊢ ‖(x - A) ^ n * g0 a A x * Γ x‖ ≤ C * ‖(x - A) ^ (n + 1) * g0 a A x‖
    rw [norm_mul]; refine (mul_le_mul_of_nonneg_left (bΓ x) (norm_nonneg _)).trans_eq ?_; simp; /-> ⊢ |x - A| ^ n * |g0 a A x| * (C * |x - A|) = C * (|x - A| ^ (n + 1) * |g0 a A x|) -/ ring)
  have p (s t) : (f s - f t)^2 ≤ (s - t) * (Γ s - Γ t) := by
    wlog l : t ≤ s generalizing s t
    --> this : ∀ (s t : ℝ), t ≤ s → (f s - f t) ^ 2 ≤ (s - t) * (Γ s - Γ t);  l : ¬t ≤ s
    · linarith [this t s (by linarith)]
    --> l : t ≤ s
    have := discrim_le_zero (a := s - t) (b := 2 * (f s - f t)) (c := Γ s - Γ t) fun u => by
      --> u : ℝ  ⊢ 0 ≤ (s - t) * (u * u) + 2 * (f s - f t) * u + (Γ s - Γ t)
      have := monotone_of_hasDerivAt_nonneg (fun x => ((D x).fun_add ((hd x).const_mul (2*u))).fun_add ((hasDerivAt_id' x).const_mul (u*u))) (fun x => by simp only [Pi.zero_apply]; nlinarith [sq_nonneg (d x + u)]) l
      --> this : (fun i => Γ i + 2 * u * f i + u * u * i) t ≤ (fun i => Γ i + 2 * u * f i + u * u * i) s
      simp only at this; /-> this : Γ t + 2 * u * f t + u * u * t ≤ Γ s + 2 * u * f s + u * u * s -/ linarith
    --> this : discrim (s - t) (2 * (f s - f t)) (Γ s - Γ t) ≤ 0
    unfold discrim at this; /-> this : (2 * (f s - f t)) ^ 2 - 4 * (s - t) * (Γ s - Γ t) ≤ 0 -/ linarith
  have j := b.sq.muli (g0_good h A).2
  --> j : Integrable (fun x => g0 a A x * d x ^ 2) volume
  have e := integral_eq_zero_of_hasDerivAt_of_integrable (fun x => ((g0_d a A x).fun_mul (D x)).congr_deriv (by simp only [Pi.sub_apply]; ring)) (j.sub ((i 1).const_mul (2*a))) (by simpa using i 0)
  --> e : ∫ (x : ℝ), ((fun x => g0 a A x * d x ^ 2) - fun x => 2 * a * ((x - A) ^ 1 * g0 a A x * Γ x)) x = 0
  rw [integral_sub' j ((i 1).const_mul (2*a)), integral_const_mul, sub_eq_zero] at e
  --> e : ∫ (a_1 : ℝ), g0 a A a_1 * d a_1 ^ 2 = 2 * a * ∫ (a_1 : ℝ), (a_1 - A) ^ 1 * g0 a A a_1 * Γ a_1
  have i1 := (i 1).mul_prod (mom_i h A 0); have i2 := (mom_i h A 0).mul_prod (i 1)
  --> i1 : Integrable (fun z => (z.1 - A) ^ 1 * g0 a A z.1 * Γ z.1 * ((z.2 - A) ^ 0 * g0 a A z.2)) (volume.prod volume)
  --> i2 : Integrable (fun z => (z.1 - A) ^ 0 * g0 a A z.1 * ((z.2 - A) ^ 1 * g0 a A z.2 * Γ z.2)) (volume.prod volume)
  have i3 := (i 0).mul_prod (mom_i h A 1); have i4 := (mom_i h A 1).mul_prod (i 0)
  --> i3 : Integrable (fun z => (z.1 - A) ^ 0 * g0 a A z.1 * Γ z.1 * ((z.2 - A) ^ 1 * g0 a A z.2)) (volume.prod volume)
  --> i4 : Integrable (fun z => (z.1 - A) ^ 1 * g0 a A z.1 * ((z.2 - A) ^ 0 * g0 a A z.2 * Γ z.2)) (volume.prod volume)
  have gp (x) : 0 < g0 a A x := exp_pos _
  refine (integral_mono_of_nonneg (ae_of_all _ fun z => mul_nonneg (mul_pos (gp _) (gp _)).le (sq_nonneg _)) ((i1.add i2).sub (i3.add i4)) (ae_of_all _ fun z => ?_)).trans_eq ?_
  --> z : ℝ × ℝ
  --> ⊢ (fun z => …) z ≤ (((fun z => (z.1 - A) ^ 1 * g0 a A z.1 * Γ z.1 * ((z.2 - A) ^ 0 * g0 a A z.2)) + fun z => (z.1 - A) ^ 0 * g0 a A z.1 * ((z.2 - A) ^ 1 * g0 a A z.2 * Γ z.2)) - ((fun z => (z.1 - A) ^ 0 * g0 a A z.1 * Γ z.1 * ((z.2 - A) ^ 1 * g0 a A z.2)) + fun z => (z.1 - A) ^ 1 * g0 a A z.1 * ((z.2 - A) ^ 0 * g0 a A z.2 * Γ z.2))) z
  · refine (mul_le_mul_of_nonneg_left (p _ _) (mul_pos (gp _) (gp _)).le).trans_eq ?_; simp; /-> ⊢ g0 a A z.1 * g0 a A z.2 * ((z.1 - z.2) * (Γ z.1 - Γ z.2)) = (z.1 - A) * g0 a A z.1 * Γ z.1 * g0 a A z.2 + g0 a A z.1 * ((z.2 - A) * g0 a A z.2 * Γ z.2) - (g0 a A z.1 * Γ z.1 * ((z.2 - A) * g0 a A z.2) + (z.1 - A) * g0 a A z.1 * (g0 a A z.2 * Γ z.2)) -/ ring
  --> ⊢ ∫ (a_1 : ℝ × ℝ), (((fun z => (z.1 - A) ^ 1 * g0 a A z.1 * Γ z.1 * ((z.2 - A) ^ 0 * g0 a A z.2)) + fun z => (z.1 - A) ^ 0 * g0 a A z.1 * ((z.2 - A) ^ 1 * g0 a A z.2 * Γ z.2)) - ((fun z => (z.1 - A) ^ 0 * g0 a A z.1 * Γ z.1 * ((z.2 - A) ^ 1 * g0 a A z.2)) + fun z => (z.1 - A) ^ 1 * g0 a A z.1 * ((z.2 - A) ^ 0 * g0 a A z.2 * Γ z.2))) a_1 ∂volume.prod volume = …
  rw [integral_sub' (i1.add i2) (i3.add i4), integral_add' i1 i2, integral_add' i3 i4]
  have q {u v : ℝ → ℝ} (_ : Integrable u) (_ : Integrable v) := integral_prod_mul (μ := volume) (ν := volume) u v
  --> q : ∀ {u v : ℝ → ℝ}, Integrable u volume → Integrable v volume → ∫ (z : ℝ × ℝ), u z.1 * v z.2 ∂volume.prod volume = (∫ (x : ℝ), u x) * ∫ (y : ℝ), v y
  --> ⊢ (long)
  rw [q (i 1) (mom_i h A 0), q (mom_i h A 0) (i 1), q (i 0) (mom_i h A 1), q (mom_i h A 1) (i 0)]
  --> ⊢ (((∫ (x : ℝ), (x - A) ^ 1 * g0 a A x * Γ x) * ∫ (y : ℝ), (y - A) ^ 0 * g0 a A y) + (∫ (x : ℝ), (x - A) ^ 0 * g0 a A x) * ∫ (y : ℝ), (y - A) ^ 1 * g0 a A y * Γ y) - (((∫ (x : ℝ), (x - A) ^ 0 * g0 a A x * Γ x) * ∫ (y : ℝ), (y - A) ^ 1 * g0 a A y) + (∫ (x : ℝ), (x - A) ^ 1 * g0 a A x) * ∫ (y : ℝ), (y - A) ^ 0 * g0 a A y * Γ y) = …
  refine Eq.trans ?_ ((q (j.const_mul (1/a)) (mom_i h A 0)).symm.trans (integral_congr_ae (ae_of_all _ fun z => by simp only; /-> z : ℝ × ℝ  ⊢ 1 / a * (g0 a A z.1 * d z.1 ^ 2) * ((z.2 - A) ^ 0 * g0 a A z.2) = … -/ ring)))
  --> ⊢ … = (∫ (x : ℝ), 1 / a * (g0 a A x * d x ^ 2)) * ∫ (y : ℝ), (y - A) ^ 0 * g0 a A y
  rw [integral_const_mul, e, ← mom, ← mom, mom_s h A 0]; simp only [Nat.cast_zero, zero_div, zero_mul, mul_zero]
  --> ⊢ (… * mom a A 0 + mom a A 0 * ∫ (x : ℝ), (x - A) ^ 1 * g0 a A x * Γ x) - (0 + 0) = 1 / a * (2 * a * ∫ (x : ℝ), (x - A) ^ 1 * g0 a A x * Γ x) * mom a A 0
  generalize (∫ x, (x - A)^1 * g0 a A x * Γ x) = I; field_simp; /-> I : ℝ  ⊢ (1 + 1) * (I * mom a A 0 - 0) = I * mom a A 0 * 2 -/ ring
def swp (p : Fin 3 → Bool) (z : Fin 3 → ℝ × ℝ) : Fin 3 → ℝ × ℝ := fun i => if p i then (z i).swap else z i
lemma int_swp (p) (F : (Fin 3 → ℝ × ℝ) → ℝ) : ∫ z, F (swp p z) = ∫ z, F z := by
  have m : MeasurePreserving (swp p) := volume_preserving_pi (f := fun i (z : ℝ × ℝ) => if p i then z.swap else z) fun i => by
    --> i : Fin 3  ⊢ MeasurePreserving (fun z => if p i = true then z.swap else z) volume volume
    cases p i
    --> ⊢ MeasurePreserving (fun z => if false = true then z.swap else z) volume volume
    exacts [MeasurePreserving.id _, Measure.measurePreserving_swap]
  exact m.integral_comp (MeasurableEquiv.ofInvolutive (swp p) (fun z => by funext i; unfold swp; split_ifs <;> rfl) m.measurable).measurableEmbedding F
@[fun_prop] lemma swp_m (p) : Measurable (swp p) := measurable_pi_iff.2 fun i => by unfold swp; /-> ⊢ Measurable fun x => if p i = true then (x i).swap else x i -/ split_ifs <;> fun_prop
lemma poin (h : 0 < a) (A) {f} (hf : Hc f) : (∫ x, G a A x * f x ^ 2) ≤ inn (G a A) f ^ 2 / vol a + 1 / a * ∫ x, G a A x * gd f f x := by
  let w (z : Fin 3 → ℝ × ℝ) := ∏ k, g0 a (A k) (z k).1 * g0 a (A k) (z k).2
  have iw : Integrable w := Integrable.fintype_prod (f := fun k (z : ℝ × ℝ) => g0 a (A k) z.1 * g0 a (A k) z.2) fun k => (g0_good h _).2.mul_prod (g0_good h _).2
  let E (F : (Fin 3 → ℝ × ℝ) → ℝ) := ∫ z, w z * F z
  have Es (p F F') (e : ∀ z, F' z = F (swp p z)) : E F' = E F := by
    refine Eq.trans ?_ (int_swp p _); simp only [E, e]; congr 1; ext z; congr 1
    --> z : Fin 3 → ℝ × ℝ  ⊢ w z = w (swp p z)
    exact prod_congr rfl fun k _ => by unfold swp; /-> k : Fin 3;  x✝ : k ∈ univ  ⊢ g0 a (A.ofLp k) (z k).1 * g0 a (A.ofLp k) (z k).2 = g0 a (A.ofLp k) (if p k = true then (z k).swap else z k).1 * g0 a (A.ofLp k) (if p k = true then (z k).swap else z k).2 -/ split_ifs <;> simp [mul_comm]
  have Ea {F F'} (b : Bd F) (b' : Bd F') : E (fun z => F z + F' z) = E F + E F' := by simp only [E, mul_add]; /-> ⊢ ∫ (z : Fin 3 → ℝ × ℝ), w z * F z + w z * F' z = (∫ (z : Fin 3 → ℝ × ℝ), w z * F z) + ∫ (z : Fin 3 → ℝ × ℝ), w z * F' z -/ exact integral_add (b.muli iw) (b'.muli iw)
  let H (z : Fin 3 → ℝ × ℝ) : Space := WithLp.toLp 2 fun i => (z i).1
  have mH : Measurable H := by fun_prop
  let u (p z) := f (H (swp p z))
  have bu (p) : Bd (u p) := hf.g.1.cmp (by fun_prop)
  have b0 : Bd fun z => f (H z) := hf.g.1.cmp mH
  have us (p q r z) (e : ∀ i, xor (p i) (q i) = r i) : u p (swp q z) = u r z := by
    simp only [u]; congr 2; funext i; simp only [swp, ← e]; /-> i : Fin 3  ⊢ (if p i = true then (if q i = true then (z i).swap else z i).swap else if q i = true then (z i).swap else z i) = if (p i ^^ q i) = true then (z i).swap else z i -/ cases p i <;> cases q i <;> rfl
  have Ep (F F' : Space → ℝ) : E (fun z => F (H z) * F' (H (swp (fun _ => true) z))) = (∫ x, G a A x * F x) * ∫ x, G a A x * F' x := by
    simp only [← (EuclideanSpace.volume_preserving_symm_measurableEquiv_toLp (Fin 3)).symm.integral_comp']
    --> ⊢ … = (∫ (x : Fin 3 → ℝ), G a A ((MeasurableEquiv.toLp 2 (Fin 3 → ℝ)).symm.symm x) * F ((MeasurableEquiv.toLp 2 (Fin 3 → ℝ)).symm.symm x) ∂volume) * ∫ (x : Fin 3 → ℝ), G a A ((MeasurableEquiv.toLp 2 (Fin 3 → ℝ)).symm.symm x) * F' ((MeasurableEquiv.toLp 2 (Fin 3 → ℝ)).symm.symm x) ∂volume
    rw [← integral_prod_mul]
    --> ⊢ … = ∫ (z : (Fin 3 → ℝ) × (Fin 3 → ℝ)), G a A (… z.1) * F (… z.1) * (G a A (… z.2) * F' (… z.2)) ∂volume.prod volume
    refine Eq.trans ?_ ((volume_measurePreserving_arrowProdEquivProdArrow ℝ ℝ (Fin 3)).integral_comp' _)
    --> ⊢ … = ∫ (x : Fin 3 → ℝ × ℝ), G a A (… ((MeasurableEquiv.arrowProdEquivProdArrow ℝ ℝ (Fin 3)) x).1) * F (… ((MeasurableEquiv.arrowProdEquivProdArrow ℝ ℝ (Fin 3)) x).1) * (G a A (… ((MeasurableEquiv.arrowProdEquivProdArrow ℝ ℝ (Fin 3)) x).2) * F' (… ((MeasurableEquiv.arrowProdEquivProdArrow ℝ ℝ (Fin 3)) x).2)) ∂volume
    simp only [E]; congr 1; ext z; rw [mul_mul_mul_comm, G_pr, G_pr, ← prod_mul_distrib]; /-> z : Fin 3 → ℝ × ℝ  ⊢ w z * (F (H z) * F' (H (swp (fun x => true) z))) = (∏ x, g0 a (A.ofLp x) ((… (… z).1).ofLp x) * g0 a (A.ofLp x) ((… (… z).2).ofLp x)) * (F (… (… z).1) * F' (… (… z).2)) -/ rfl
  --> Ep : ∀ (F F' : Space → ℝ), (E fun z => F (H z) * F' (H (swp (fun x => true) z))) = (∫ (x : Space), G a A x * F x) * ∫ (x : Space), G a A x * F' x
  have one (j : Fin 3) : E (fun z => (f (H z) - u (· = j) z)^2) ≤ E fun z => 1 / a * pd j f (H z)^2 := by
    simp only [E]
    --> ⊢ ∫ (z : Fin 3 → ℝ × ℝ), w z * … ≤ ∫ (z : Fin 3 → ℝ × ℝ), w z * (1 / a * pd j f (H z) ^ 2)
    rw [int_ins j, int_ins j (fun z => w z * (1 / a * pd j f (H z)^2)), Measure.volume_eq_prod, integral_prod_symm _ ((ible_ins j _).1 ((b0.sub (bu _)).sq.muli iw)), integral_prod_symm _ ((ible_ins j _).1 (((Bd.const _).mul ((hf.d j).1.cmp mH).sq).muli iw))]
    --> ⊢ ∫ (y : Fin 2 → ℝ × ℝ) (x : ℝ × ℝ), w (j.insertNth (x, y).1 (x, y).2) * (f (H (j.insertNth (x, y).1 (x, y).2)) - u (fun x => decide (x = j)) (j.insertNth (x, y).1 (x, y).2)) ^ 2 ≤ ∫ (y : Fin 2 → ℝ × ℝ) (x : ℝ × ℝ), w (j.insertNth (x, y).1 (x, y).2) * (1 / a * pd j f (H (j.insertNth (x, y).1 (x, y).2)) ^ 2)
    refine integral_mono ((ible_ins j _).1 ((b0.sub (bu _)).sq.muli iw)).integral_prod_right ((ible_ins j _).1 (((Bd.const _).mul ((hf.d j).1.cmp mH).sq).muli iw)).integral_prod_right fun y => ?_
    --> y : Fin 2 → ℝ × ℝ  ⊢ ∫ (x : ℝ × ℝ), … ≤ ∫ (x : ℝ × ℝ), …
    let x := H (j.insertNth 0 y)
    have e1 (t) : H (j.insertNth t y) = x + t.1 • ek j := by ext i; /-> i : Fin 3  ⊢ (H (j.insertNth t y)).ofLp i = (x + t.1 • ek j).ofLp i -/ cases i using Fin.succAboveCases j <;> simp [H, x, ek]
    have e2 (t) : swp (· = j) (j.insertNth t y) = j.insertNth t.swap y := by funext i; /-> i : Fin 3  ⊢ swp (fun x => decide (x = j)) (j.insertNth t y) i = j.insertNth t.swap y i -/ cases i using Fin.succAboveCases j <;> simp [swp]
    simp only [u, e2, e1, w, Fin.prod_univ_succAbove _ j, Fin.insertNth_apply_same, Fin.insertNth_apply_succAbove, mul_right_comm _ (∏ _, _), integral_mul_const]
    --> ⊢ (∫ (a_1 : ℝ × ℝ), g0 a (A.ofLp j) a_1.1 * g0 a (A.ofLp j) a_1.2 * (f (x + a_1.1 • ek j) - f (x + a_1.swap.1 • ek j)) ^ 2) * ∏ x, g0 a (A.ofLp (j.succAbove x)) (y x).1 * g0 a (A.ofLp (j.succAbove x)) (y x).2 ≤ (∫ (a_1 : ℝ × ℝ), g0 a (A.ofLp j) a_1.1 * g0 a (A.ofLp j) a_1.2 * (1 / a * pd j f (x + a_1.1 • ek j) ^ 2)) * ∏ x, g0 a (A.ofLp (j.succAbove x)) (y x).1 * g0 a (A.ofLp (j.succAbove x)) (y x).2
    exact mul_le_mul_of_nonneg_right (poin1 h (A j) (hf.s.ln x j) ((hf.s.c _).comp (by fun_prop)) ((hf.d j).1.cmp (by fun_prop))) (by unfold g0; /-> ⊢ 0 ≤ ∏ x, rexp (-a * ((y x).1 - A.ofLp (j.succAbove x)) ^ 2) * rexp (-a * ((y x).2 - A.ofLp (j.succAbove x)) ^ 2) -/ positivity)
  let m (j : ℕ) := E fun z => f (H z) * u (·.1 < j) z
  have st (j : Fin 3) : 2 * (m j - m (j + 1)) ≤ (∫ x, G a A x * (1 / a * pd j f x ^ 2)) * vol a := by
    have o := one j
    --> o : (E fun z => (f (H z) - u (fun x => decide (x = j)) z) ^ 2) ≤ E fun z => 1 / a * pd j f (H z) ^ 2
    have := Ep (fun x => 1 / a * pd j f x ^ 2) fun _ => 1
    --> this : (E fun z => 1 / a * pd j f (H z) ^ 2 * 1) = (∫ (x : Space), G a A x * (1 / a * pd j f x ^ 2)) * ∫ (x : Space), G a A x * 1
    simp only [mul_one, int_G h] at this; rw [this] at o
    --> o : … ≤ (∫ (x : Space), G a A x * (1 / a * pd j f x ^ 2)) * vol a
    --> this : (E fun z => 1 / a * pd j f (H z) ^ 2) = (∫ (x : Space), G a A x * (1 / a * pd j f x ^ 2)) * vol a
    have s1 : E (fun z => u (· = j) z * u (·.1 < j.1 + 1) z) = m j := Es (· = j) _ _ fun z => by rw [us _ _ (·.1 < j.1 + 1) z (by clear * -; revert j; /-> ⊢ ∀ (j i : Fin 3), (decide (↑i < ↑j) ^^ decide (i = j)) = decide (↑i < ↑j + 1) -/ decide)]
    have s2 : E (fun z => u (· = j) z * u (·.1 < j.1) z) = m (j + 1) := Es (· = j) _ _ fun z => by rw [us _ _ (·.1 < j.1) z (by clear * -; revert j; /-> ⊢ ∀ (j i : Fin 3), (decide (↑i < ↑j + 1) ^^ decide (i = j)) = decide (↑i < ↑j) -/ decide)]
    have s3 : E (fun z => (u (·.1 < j.1) z - u (·.1 < j.1 + 1) z)^2) = E (fun z => (f (H z) - u (· = j) z)^2) := Es (·.1 < j.1) _ _ fun z => by rw [us _ _ (·.1 < j.1 + 1) z (by clear * -; revert j; /-> ⊢ ∀ (j i : Fin 3), (decide (i = j) ^^ decide (↑i < ↑j)) = decide (↑i < ↑j + 1) -/ decide)]
    have k {F1 F2 F3 F4 F5 F6} (h1 : Bd F1) (h2 : Bd F2) (h3 : Bd F3) (h4 : Bd F4) (h5 : Bd F5) (h6 : Bd F6) (l : ∀ z, (F1 z + F2 z) + (F1 z + F2 z) ≤ (F3 z + F4 z) + (F3 z + F4 z) + (F5 z + F6 z)) : (E F1 + E F2) + (E F1 + E F2) ≤ (E F3 + E F4) + (E F3 + E F4) + (E F5 + E F6) := by
      have p := h1.add h2; have q := h3.add h4; have r := h5.add h6
      --> p : Bd fun x => F1 x + F2 x;  q : Bd fun x => F3 x + F4 x;  r : Bd fun x => F5 x + F6 x
      rw [← Ea h1 h2, ← Ea h3 h4, ← Ea h5 h6, ← Ea p p, ← Ea q q, ← Ea (q.add q) r]
      --> ⊢ (E fun z => F1 z + F2 z + (F1 z + F2 z)) ≤ E fun z => F3 z + F4 z + (F3 z + F4 z) + (F5 z + F6 z)
      exact integral_mono ((p.add p).muli iw) (((q.add q).add r).muli iw) fun z => mul_le_mul_of_nonneg_left (l z) (by simp only [w, g0]; /-> z : Fin 3 → ℝ × ℝ  ⊢ 0 ≤ ∏ k, rexp (-a * ((z k).1 - A.ofLp k) ^ 2) * rexp (-a * ((z k).2 - A.ofLp k) ^ 2) -/ positivity)
    have := k (b0.mul (bu (·.1 < j.1))) ((bu (· = j)).mul (bu (·.1 < j.1 + 1))) (b0.mul (bu (·.1 < j.1 + 1))) ((bu (· = j)).mul (bu (·.1 < j.1))) ((bu (·.1 < j.1)).sub (bu (·.1 < j.1 + 1))).sq (b0.sub (bu (· = j))).sq fun z => by
      --> z : Fin 3 → ℝ × ℝ  ⊢ (long)
      linarith [sq_nonneg (f (H z) - u (· = j) z - u (·.1 < j.1) z + u (·.1 < j.1 + 1) z)]
    rw [s1, s2, s3] at this; simp only [m] at this ⊢; /-> ⊢ 2 * ((E fun z => f (H z) * u (fun x => decide (↑x < ↑j)) z) - E fun z => f (H z) * u (fun x => decide (↑x < ↑j + 1)) z) ≤ … -/ linarith
  have m0 : m 0 = (∫ x, G a A x * f x ^ 2) * vol a := by
    have := Ep (fun x => f x ^ 2) fun _ => 1
    --> this : (E fun z => f (H z) ^ 2 * 1) = (∫ (x : Space), G a A x * f x ^ 2) * ∫ (x : Space), G a A x * 1
    simp only [mul_one, int_G h] at this; rw [← this]; simp only [pow_two]; /-> this : (E fun z => f (H z) ^ 2) = (∫ (x : Space), G a A x * f x ^ 2) * vol a  ⊢ m 0 = E fun z => f (H z) * f (H z) -/ rfl
  have m3 : m 3 = inn (G a A) f ^ 2 := by rw [pow_two, inn, ← Ep]; /-> ⊢ m 3 = E fun z => f (H z) * f (H (swp (fun x => true) z)) -/ simp [m, u]
  have := sum_le_sum fun j (_ : j ∈ univ) => st j
  --> this : ∑ i, 2 * (m ↑i - m (↑i + 1)) ≤ ∑ i, (∫ (x : Space), G a A x * (1 / a * pd i f x ^ 2)) * vol a
  rw [← sum_mul, ← integral_finset_sum _ fun j _ => ((G_good h A).mulb ((Bd.const _).mul (hf.d j).1.sq)).2] at this
  --> this : ∑ i, 2 * (m ↑i - m (↑i + 1)) ≤ (∫ (a_1 : Space), ∑ i, G a A a_1 * (1 / a * pd i f a_1 ^ 2)) * vol a
  have e (x) : ∑ j, G a A x * (1 / a * pd j f x ^ 2) = 2 * (1 / a * (G a A x * gd f f x)) := by simp only [gd, Fin.sum_univ_three]; /-> ⊢ G a A x * (1 / a * pd 0 f x ^ 2) + G a A x * (1 / a * pd 1 f x ^ 2) + G a A x * (1 / a * pd 2 f x ^ 2) = 2 * (1 / a * (G a A x * (1 / 2 * (pd 0 f x * pd 0 f x) + 1 / 2 * (pd 1 f x * pd 1 f x) + 1 / 2 * (pd 2 f x * pd 2 f x)))) -/ ring
  simp only [e, integral_const_mul] at this
  --> this : ∑ i, 2 * (m ↑i - m (↑i + 1)) ≤ 2 * (1 / a * ∫ (a_1 : Space), G a A a_1 * gd f f a_1) * vol a
  have v : 0 < vol a := by unfold vol; /-> ⊢ 0 < π / a * √(π / a) -/ positivity
  rw [← sub_le_iff_le_add, le_div_iff₀ v]; simp [Fin.sum_univ_three] at this ⊢; /-> this : 2 * (m 0 - m 1) + 2 * (m 1 - m 2) + 2 * (m 2 - m 3) ≤ 2 * (a⁻¹ * …) * vol a  ⊢ ((∫ (x : Space), G a A x * f x ^ 2) - a⁻¹ * ∫ (x : Space), G a A x * gd f f x) * vol a ≤ inn (G a A) f ^ 2 -/ linarith
lemma hardy {f} (hf : Hc f) (A) {η : ℝ} (h : 0 < η) : Bd (fun x => 1 / (ds x A + η)) ∧ ∫ x, 1 / (ds x A + η) * f x ^ 2 ≤ 8 * kin f f := by
  have p (x) : 0 < ds x A + η := by linarith [ds_nn x A]
  have b : Bd (fun x => 1 / (ds x A + η)) := ⟨by unfold ds; fun_prop, 1 / η, fun x => by rw [abs_of_pos (one_div_pos.2 (p x))]; gcongr; /-> x : Space  ⊢ η ≤ ds x A + η -/ linarith [ds_nn x A]⟩
  let F (k) (x : Space) := (x k - A k) / (ds x A + η)
  have s (k) : Sm (F k) := ContDiff.div (by fun_prop) (by unfold ds; fun_prop) fun x => (p x).ne'
  have q (x) : ∑ k, F k x ^ 2 ≤ 1 / (ds x A + η) := by
    simp only [F, div_pow, ← sum_div]; rw [← ds, div_le_div_iff₀ (pow_pos (p x) 2) (p x)]; /-> ⊢ ds x A * (ds x A + η) ≤ 1 * (ds x A + η) ^ 2 -/ nlinarith [p x]
  have bF (k) : Bd (F k) := by
    obtain ⟨C, hC⟩ := b.b
    --> C : ℝ;  hC : ∀ (x : Space), |1 / (ds x A + η)| ≤ C
    refine ⟨(s k).continuous.measurable, √C, fun x => abs_le_sqrt ?_⟩
    --> x : Space  ⊢ F k x ^ 2 ≤ C
    exact (single_le_sum (fun k _ => sq_nonneg (F k x)) (mem_univ k)).trans ((q x).trans ((le_abs_self _).trans (hC x)))
  have d (k) : pd k (F k) = fun x => 1 / (ds x A + η) - 2 * F k x ^ 2 := funext fun x => (s k).pd_eq
    (((co_ln x A k).fun_div ((ds_ln x A k).add_const η) (p _).ne').congr_deriv (by have := p x; simp [F]; /-> k : Fin 3;  x : Space;  this : 0 < ds x A + η  ⊢ (ds x A + η - (x.ofLp k - A.ofLp k) * (2 * (x.ofLp k - A.ofLp k))) / (ds x A + η) ^ 2 = (ds x A + η)⁻¹ - 2 * ((x.ofLp k - A.ofLp k) / (ds x A + η)) ^ 2 -/ field_simp))
  have bd (k) : Bd (pd k (F k)) := by rw [d]; /-> ⊢ Bd fun x => 1 / (ds x A + η) - 2 * F k x ^ 2 -/ exact b.sub ((Bd.const _).mul (bF k).sq)
  have ff := hf.mul hf
  --> ff : Hc fun x => f x * f x
  have i1 (k) := (ff.g.mulb (bd k)).2; have i2 (k) := ((ff.d k).mulb (bF k)).2
  --> i1 : ∀ (k : Fin 3), Integrable (fun x => f x * f x * pd k (F k) x) volume
  --> i2 : ∀ (k : Fin 3), Integrable (fun x => pd k (fun x => f x * f x) x * F k x) volume
  have i := integrable_finset_sum univ fun k _ => (i1 k).add (i2 k)
  --> i : Integrable (fun a => ∑ i, ((fun x => f x * f x * pd i (F i) x) + fun x => pd i (fun x => f x * f x) x * F i x) a) volume
  refine ⟨b, (integral_mono (b.imul hf.g.sq.2) (((hf.gg hf).2.const_mul 8).add (i.const_mul 2)) fun x => ?_).trans_eq ?_⟩
  --> x : Space
  --> ⊢ 1 / (ds x A + η) * f x ^ 2 ≤ ((fun x => 8 * gd f f x) + fun x => 2 * ∑ i, ((fun x => f x * f x * pd i (F i) x) + fun x => pd i (fun x => f x * f x) x * F i x) x) x
  · have := mul_le_mul_of_nonneg_right (q x) (sq_nonneg (f x))
    --> this : (∑ k, F k x ^ 2) * f x ^ 2 ≤ 1 / (ds x A + η) * f x ^ 2
    have t (k) := sq_nonneg (2 * pd k f x + F k x * f x)
    --> t : ∀ (k : Fin 3), 0 ≤ (2 * pd k f x + F k x * f x) ^ 2
    simp only [Pi.add_apply, d, pd_mul hf.s hf.s, gd, Fin.sum_univ_three] at this ⊢; linarith [t 0, t 1, t 2]
  --> ⊢ ∫ (x : Space), ((fun x => 8 * gd f f x) + fun x => 2 * ∑ i, ((fun x => f x * f x * pd i (F i) x) + fun x => pd i (fun x => f x * f x) x * F i x) x) x = 8 * kin f f
  rw [integral_add' ((hf.gg hf).2.const_mul 8) (i.const_mul 2), integral_const_mul, integral_const_mul, integral_finset_sum _ fun k _ => (i1 k).add (i2 k), sum_eq_zero fun k _ => by rw [integral_add' (i1 k) (i2 k), ibp ff (s k) (bF k) (bd k), neg_add_cancel]]
  --> ⊢ (8 * ∫ (a : Space), gd f f a) + 2 * 0 = 8 * kin f f
  simp [kin]
lemma Ker.i1 {K f : Space → ℝ} (h : Ker K) (hf : Good f) (A) : Integrable fun x => K (x - A) * f x := by
  obtain ⟨k, b, _, i, hb, e⟩ := h
  --> k b : Space → ℝ;  left✝ : Measurable k;  i : Integrable k volume;  hb : Bd b
  --> e : ∀ (x : Space), K x = k x + b x
  simp only [e, add_mul]; /-> ⊢ Integrable (fun x => k (x - A) * f x + b (x - A) * f x) volume -/ exact (hf.1.muli (i.comp_sub_right A)).add ((hb.cmp (by fun_prop)).imul hf.2)
lemma cou_le {f} (hf : Hc f) (A) {ε : ℝ} (he : 0 ≤ ε) {V : Space → ℝ} (b : Bd V) (l : ∀ x r, 0 < r → ds x A ≤ r^2 → 1 / r ≤ ε / r^2 + V x) :
    ∫ x, cou (x - A) * f x ^ 2 ≤ ε * (8 * kin f f) + ∫ x, V x * f x ^ 2 := by
  have t := tendsto_integral_of_dominated_convergence (μ := volume) (F := fun (n : ℕ) x => 1 / √(ds x A + 1 / (n + 1)) * f x ^ 2) (f := fun x => cou (x - A) * f x ^ 2) _
    (fun n => by have := hf.g.1.m; exact Measurable.aestronglyMeasurable (by unfold ds; fun_prop)) (ker_cou.i1 hf.g.sq A)
    (fun n => (Measure.ae_ne volume A).mono fun x hx => by
      --> n : ℕ;  x : Space;  hx : x ≠ A  ⊢ ‖1 / √(ds x A + 1 / (↑n + 1)) * f x ^ 2‖ ≤ cou (x - A) * f x ^ 2
      have := norm_pos_iff.2 (sub_ne_zero.2 hx)
      --> this : 0 < ‖x - A‖
      rw [norm_of_nonneg (by positivity), cou]; gcongr; apply le_sqrt_of_sq_le; rw [ds_eq, le_add_iff_nonneg_right]; /-> ⊢ 0 ≤ 1 / (↑n + 1) -/ positivity)
    ((Measure.ae_ne volume A).mono fun x hx => by
      --> x : Space;  hx : x ≠ A
      --> ⊢ Filter.Tendsto (fun n => 1 / √(ds x A + 1 / (↑n + 1)) * f x ^ 2) Filter.atTop (nhds (cou (x - A) * f x ^ 2))
      refine (tendsto_const_nhds.div ?_ (norm_ne_zero_iff.2 (sub_ne_zero.2 hx))).mul_const _
      --> ⊢ Filter.Tendsto (fun n => √(ds x A + 1 / (↑n + 1))) Filter.atTop (nhds ‖x - A‖)
      simpa [ds_eq] using ((tendsto_one_div_add_atTop_nhds_zero_nat (𝕜 := ℝ)).const_add (ds x A)).sqrt)
  --> t : Filter.Tendsto (fun n => ∫ (a : Space), 1 / √(ds a A + 1 / (↑n + 1)) * f a ^ 2) Filter.atTop (nhds (∫ (a : Space), cou (a - A) * f a ^ 2))
  refine le_of_tendsto' t fun n => ?_
  --> n : ℕ
  --> ⊢ ∫ (a : Space), 1 / √(ds a A + 1 / (↑n + 1)) * f a ^ 2 ≤ ε * (8 * kin f f) + ∫ (x : Space), V x * f x ^ 2
  have hn : (0:ℝ) < 1 / (n + 1) := by positivity
  obtain ⟨c, H⟩ := hardy hf A hn
  --> c : Bd fun x => 1 / (ds x A + 1 / (↑n + 1))
  --> H : ∫ (x : Space), 1 / (ds x A + 1 / (↑n + 1)) * f x ^ 2 ≤ 8 * kin f f
  have i := (c.imul hf.g.sq.2).const_mul ε; have j := b.imul hf.g.sq.2
  --> i : Integrable (fun x => ε * (1 / (ds x A + 1 / (↑n + 1)) * f x ^ 2)) volume
  --> j : Integrable (fun x => V x * f x ^ 2) volume
  refine (integral_mono_of_nonneg (ae_of_all _ fun x => by simp only [Pi.zero_apply]; positivity) (i.add j) (ae_of_all _ fun x => ?_)).trans ?_
  --> x : Space
  --> ⊢ 1 / √(ds x A + 1 / (↑n + 1)) * f x ^ 2 ≤ ((fun x => ε * (1 / (ds x A + 1 / (↑n + 1)) * f x ^ 2)) + fun x => V x * f x ^ 2) x
  · have p : 0 < ds x A + 1 / (n + 1) := by linarith [ds_nn x A]
    have := l x _ (sqrt_pos.2 p); rw [sq_sqrt p.le] at this
    --> this : ds x A ≤ ds x A + 1 / (↑n + 1) → 1 / √(ds x A + 1 / (↑n + 1)) ≤ ε / (ds x A + 1 / (↑n + 1)) + V x
    exact (mul_le_mul_of_nonneg_right (this (by linarith)) (sq_nonneg _)).trans_eq (by simp only [Pi.add_apply]; /-> ⊢ (ε / (ds x A + 1 / (↑n + 1)) + V x) * f x ^ 2 = ε * (1 / (ds x A + 1 / (↑n + 1)) * f x ^ 2) + V x * f x ^ 2 -/ ring)
  --> ⊢ ∫ (a : Space), ((fun x => ε * (1 / (ds x A + 1 / (↑n + 1)) * f x ^ 2)) + fun x => V x * f x ^ 2) a ≤ …
  rw [integral_add' i j, integral_const_mul]; /-> ⊢ (ε * ∫ (a : Space), 1 / (ds a A + 1 / (↑n + 1)) * f a ^ 2) + ∫ (a : Space), V a * f a ^ 2 ≤ … -/ gcongr
end Z
end

noncomputable section
open MeasureTheory Finset
set_option synthInstance.maxSize 2048
namespace Z
section
open Lean Meta
def leafs : Nat → Expr → Array (UInt64 × Array Expr)
  | 0, _ => #[]
  | k+1, e =>
    let as := e.getAppArgs.map fun a => if a.isAppOfArity ``HAdd.hAdd 6 then a.appArg! else a
    let as := as.map fun a => if a.isAppOfArity ``Fin.val 2 then a.appArg! else a
    if e.isAppOfArity ``HMul.hMul 6 then leafs k e.appFn!.appArg! ++ leafs k e.appArg! else #[(e.getAppFn.hash, as)]
def keyOf (l : Array (UInt64 × Array Expr)) : Nat → Expr → UInt64
  | 0, _ => 1
  | k+1, v => l.foldl (init := 0) fun t (h, as) => as.zipIdx.foldl (init := t) fun t (a, i) =>
    if a == v then t + as.foldl (fun u b => mixHash u (keyOf l k b)) (mixHash h i.toUInt64) else t
def wantSwap : Nat → Expr → Array Expr → MetaM Bool
  | 0, _, _ => pure false
  | k+1, e, vs =>
    if e.isAppOfArity ``Finset.sum 5 then
      withLocalDeclD `x (e.getArg! 0) fun x => wantSwap k (e.appArg!.beta #[x]) (vs.push x)
    else pure (vs.size ≥ 2 && keyOf (leafs 20 e) 3 vs[1]! < keyOf (leafs 20 e) 3 vs[0]!)
simproc_decl sortS (Finset.sum _ _) := fun e => do
  unless ← wantSwap 20 e #[] do return .continue
  let some r ← Simp.tryTheorem? e { origin := .decl ``Finset.sum_comm, proof := mkConst ``Finset.sum_comm, rfl := false } | return .continue
  return .visit r
end
lemma numS (n : ℕ) [n.AtLeastTwo] : (ofNat(n) : ℝ) = n • (1:ℝ) := by simp; /-> ⊢ OfNat.ofNat n = ↑n -/ rfl
macro "dist" : tactic => `(tactic| simp (config := {maxSteps := 4000000}) only [mul_add, add_mul, mul_sub, sub_mul, neg_mul, mul_neg, Finset.mul_sum, Finset.sum_mul, Finset.sum_add_distrib, Finset.sum_sub_distrib, Finset.sum_neg_distrib])
macro "dlt" : tactic => `(tactic| simp (config := {maxSteps := 4000000}) only [dl, mul_ite, ite_mul, mul_zero, zero_mul, mul_one, one_mul, ite_self, Finset.sum_ite_irrel, Finset.sum_const_zero, Finset.sum_ite_eq, Finset.sum_ite_eq', Finset.mem_univ, if_true])
macro "nsum" : tactic => `(tactic| ((try dist) <;> (try dlt) <;> (try simp only [numS, smul_mul_assoc, mul_smul_comm, one_mul, mul_one, ← Finset.smul_sum]) <;> (try simp only [sortS]) <;> (try simp only [mul_assoc, mul_comm, mul_left_comm]) <;> (try simp only [nsmul_eq_mul, Nat.cast_ofNat]) <;> ring1))
section
variable {α : Type} [Fintype α] {k : α → α → ℝ}
def qf (k : α → α → ℝ) (z : α → ℝ) : ℝ := ∑ a, ∑ b, z a * k a b * z b
structure PD (k : α → α → ℝ) : Prop where
  s : ∀ a b, k a b = k b a
  p : ∀ z, 0 ≤ qf k z
open scoped MatrixOrder in
lemma PD.tr (h : PD k) {Z : α → α → ℝ} (hZ : ∀ z, 0 ≤ qf Z z) : 0 ≤ ∑ a, ∑ b, Z a b * k a b := by
  classical
  have : (Matrix.of k).PosSemidef := .of_dotProduct_mulVec_nonneg (by ext a b; exact h.s b a) fun z => by
    --> z : α → ℝ  ⊢ 0 ≤ star z ⬝ᵥ (Matrix.of k).mulVec z
    simpa [qf, dotProduct, Matrix.mulVec, mul_sum, mul_assoc] using h.p z
  obtain ⟨B, e⟩ := CStarAlgebra.nonneg_iff_eq_star_mul_self.1 this.nonneg
  --> B : Matrix α α ℝ;  e : Matrix.of k = star B * B
  have e (a b) : k a b = ∑ c, B c a * B c b := congrFun₂ e a b
  refine (sum_nonneg fun c (_ : c ∈ univ) => hZ (B c)).trans_eq ?_
  --> ⊢ ∑ i, qf Z (B i) = ∑ a, ∑ b, Z a b * k a b
  simp only [e, qf]; /-> ⊢ ∑ i, ∑ a, ∑ b, B i a * Z a b * B i b = ∑ x, ∑ x_1, Z x x_1 * ∑ c, B c x * B c x_1 -/ nsum
lemma PD.split (h : PD k) (u v : α → ℝ) : qf k (u + v) ≤ 1.125 * qf k u + 9 * qf k v := by
  have : 1.125 * qf k u + 9 * qf k v = qf k (u + v) + 1/8 * qf k (fun a => u a - 8 * v a) := by
    simp only [qf, mul_sum, ← sum_add_distrib, Pi.add_apply]; congr! 2; /-> x✝¹ : α;  a✝¹ : x✝¹ ∈ univ;  x✝ : α;  a✝ : x✝ ∈ univ  ⊢ 1.125 * (u x✝¹ * k x✝¹ x✝ * u x✝) + 9 * (v x✝¹ * k x✝¹ x✝ * v x✝) = (u x✝¹ + v x✝¹) * k x✝¹ x✝ * (u x✝ + v x✝) + 1 / 8 * ((u x✝¹ - 8 * v x✝¹) * k x✝¹ x✝ * (u x✝ - 8 * v x✝)) -/ ring
  linarith [h.p fun a => u a - 8 * v a]
end
variable {V : ℕ → Type} [∀ n, AddCommGroup (V n)] [∀ n, Module ℝ (V n)]
section
variable {ι : Type} {g : ι → ι → ℝ} (K : CAR g V) {n : ℕ}
lemma CAR.adj' (p) (u : V n) (v) : K.ip v (K.c p u) = K.ip (K.a p v) u := by rw [K.sy, K.adj, K.sy]
lemma CAR.qf_eq {α β : Type} [Fintype α] [Fintype β] (v : α → β → V n) {k : α → α → ℝ} (h : ∀ a b, k a b = ∑ s, K.ip (v a s) (v b s)) (z) :
    qf k z = ∑ s, K.ip (∑ a, z a • v a s) (∑ a, z a • v a s) := by
  simp only [qf, h, LinearMap.map_sum₂]; simp only [map_sum, map_smul, LinearMap.smul_apply, smul_eq_mul, mul_sum, sum_mul]
  --> ⊢ ∑ x, ∑ x_1, ∑ i, z x * (K.ip (v x i)) (v x_1 i) * z x_1 = ∑ x, ∑ x_1, ∑ x_2, z x_2 * (z x_1 * (K.ip (v x_1 x)) (v x_2 x))
  rw [sum_comm (s := (univ : Finset β))]; congr! 1; rw [sum_comm]; congr! 2; /-> x✝² : α;  a✝² : x✝² ∈ univ;  x✝¹ : β;  a✝¹ : x✝¹ ∈ univ;  x✝ : α;  a✝ : x✝ ∈ univ  ⊢ z x✝² * (K.ip (v x✝² x✝¹)) (v x✝ x✝¹) * z x✝ = z x✝ * (z x✝² * (K.ip (v x✝² x✝¹)) (v x✝ x✝¹)) -/ ring
lemma CAR.pd {α β : Type} [Fintype α] [Fintype β] (v : α → β → V n) {k : α → α → ℝ} (h : ∀ a b, k a b = ∑ s, K.ip (v a s) (v b s)) : PD k :=
  ⟨fun a b => by simp only [h, K.sy (v a _)], fun z => by rw [K.qf_eq v h]; /-> ⊢ 0 ≤ ∑ s, (K.ip (∑ a, z a • v a s)) (∑ a, z a • v a s) -/ exact sum_nonneg fun _ _ => K.nn _⟩
lemma CAR.csum {β : Type} [Fintype β] (p : β → ι) (w : β → V (n+1)) (h : ∀ b, g (p b) (p b) = 1) :
    K.ip (∑ b, K.c (p b) (w b)) (∑ b, K.c (p b) (w b)) ≤ Fintype.card β * ∑ b, K.ip (w b) (w b) := by
  have l (b) : K.ip (K.c (p b) (w b)) (K.c (p b) (w b)) ≤ K.ip (w b) (w b) := by
    rw [K.adj, K.ac, h]; /-> ⊢ (K.ip (w b)) (1 • w b - (K.c (p b)) ((K.a (p b)) (w b))) ≤ (K.ip (w b)) (w b) -/ simp [K.adj', K.nn]
  have m (u v : V (n+2)) : K.ip u v ≤ 1/2 * K.ip u u + 1/2 * K.ip v v := by
    have := K.nn (u - v); simp at this; /-> this : (K.ip v) u ≤ (K.ip u) u - (K.ip u) v + (K.ip v) v -/ linarith [K.sy u v]
  rw [LinearMap.map_sum₂]; simp only [map_sum]
  --> ⊢ ∑ x, ∑ x_1, (K.ip ((K.c (p x)) (w x))) ((K.c (p x_1)) (w x_1)) ≤ ↑(Fintype.card β) * ∑ b, (K.ip (w b)) (w b)
  calc _ ≤ ∑ a, ∑ b, (1/2 * K.ip (w a) (w a) + 1/2 * K.ip (w b) (w b)) := by gcongr with a _ b _; /-> a : β;  a✝¹ : a ∈ univ;  b : β;  a✝ : b ∈ univ  ⊢ (K.ip ((K.c (p a)) (w a))) ((K.c (p b)) (w b)) ≤ 1 / 2 * (K.ip (w a)) (w a) + 1 / 2 * (K.ip (w b)) (w b) -/ linarith [l a, l b, m (K.c (p a) (w a)) (K.c (p b) (w b))]
    _ = _ := by simp [sum_add_distrib, ← mul_sum]; /-> ⊢ ↑(Fintype.card β) * (2⁻¹ * ∑ i, (K.ip (w i)) (w i)) + ↑(Fintype.card β) * (2⁻¹ * ∑ i, (K.ip (w i)) (w i)) = ↑(Fintype.card β) * ∑ i, (K.ip (w i)) (w i) -/ ring
end
variable {S : ℕ → ℕ → ℝ} (K : CAR (fun p q : ℕ × Fin 2 => S p.1 q.1 * dl p.2 q.2) V) (Ψ : V 10)
def r1 (p q : ℕ) : ℝ := ∑ σ, K.ip (K.a (p,σ) Ψ) (K.a (q,σ) Ψ)
def r2 (p q r s : ℕ) : ℝ := ∑ σ : Fin 2 × Fin 2, K.ip (K.a (q,σ.2) (K.a (p,σ.1) Ψ)) (K.a (s,σ.2) (K.a (r,σ.1) Ψ))
lemma dl_self {ι : Type} [DecidableEq ι] (p : ι) : dl p p = 1 := if_pos rfl
lemma dl01 : dl (0 : Fin 2) 1 = 0 := rfl
lemma dl10 : dl (1 : Fin 2) 0 = 0 := rfl
lemma dl_val {n} (p q : Fin n) : dl p.1 q.1 = dl p q := by simp [dl, Fin.val_inj]
macro "lins" "[" ts:Lean.Parser.Tactic.simpLemma,* "]" : tactic => `(tactic| simp (config := {maxSteps := 4000000}) only [map_add, map_sub, map_neg, map_smul, map_zero, LinearMap.add_apply, LinearMap.sub_apply, LinearMap.neg_apply, LinearMap.smul_apply, LinearMap.zero_apply, smul_eq_mul, mul_zero, zero_mul, mul_one, one_mul, zero_smul, one_smul, smul_zero, neg_zero, sub_zero, zero_sub, add_zero, zero_add, neg_neg, $ts,*])
macro "spins" : tactic => `(tactic| simp only [r1, r2, Fintype.sum_prod_type, Fin.sum_univ_two])
macro "wick" K:term : tactic => `(tactic| (lins [CAR.ac $K, dl_self, dl01, dl10]; (try lins [CAR.adj $K]); (try lins [CAR.ac $K, dl_self, dl01, dl10]); (try lins [CAR.adj' $K])))
section
variable (S) (γ : ℕ → ℕ → ℝ) (Γ : ℕ → ℕ → ℕ → ℕ → ℝ)
def kG (p q r s : ℕ) : ℝ := S p r * γ q s + Γ q r p s
def kT (p q r s : ℕ) : ℝ := 3 * S p r * γ q s - 2 * Γ q r s p - Γ q r p s
def kQ (p q r s : ℕ) : ℝ := Γ r s p q + 4 * S p r * S q s - 2 * S p s * S q r - 2 * S p r * γ s q - 2 * S q s * γ r p + S p s * γ r q + S q r * γ s p
def kH (l i m u : ℕ) : ℝ := 4 * S l i * S m u - 2 * S l i * γ u m - 2 * S m u * γ l i + S i u * γ l m + Γ l u i m
def kA (l i m u : ℕ) : ℝ := 2 * S l i * S m u - S l i * γ u m - S m u * γ l i + 2 * S i u * γ l m - Γ l u m i
def kN (l i j m u v : ℕ) : ℝ := γ l m * (2 * S i u * S j v - S i v * S j u)
def kC (l i j m u v : ℕ) : ℝ := S j v * kA S γ Γ l i m u - S j u * kH S γ Γ l i m v - S i v * kH S γ Γ l j m u + 2 * S i u * kH S γ Γ l j m v
end
def Ep (p q : ℕ) : V 10 := ∑ σ, K.c (p,σ) (K.a (q,σ) Ψ)
lemma r1_sy (p q) : r1 K Ψ p q = r1 K Ψ q p := sum_congr rfl fun _ _ => K.sy _ _
lemma Ep_1 (p q) : K.ip Ψ (Ep K Ψ p q) = r1 K Ψ p q := by simp only [Ep, map_sum, K.adj', r1]
lemma Ep_2 (p q r s) : K.ip (Ep K Ψ p q) (Ep K Ψ r s) = kG S (r1 K Ψ) (r2 K Ψ) p q r s := by
  unfold Ep kG; spins; lins [K.adj]; wick K; lins [K.aa (p,_) (s,_)]; ring
variable {M n : ℕ}
lemma pdG (h : K.ip Ψ Ψ = 1) (c : ℕ → ℕ → ℝ) : PD fun a b : Fin M × Fin M => kG S (r1 K Ψ) (r2 K Ψ) a.1 a.2 b.1 b.2 - c a.1 a.2 * r1 K Ψ b.1 b.2 - c b.1 b.2 * r1 K Ψ a.1 a.2 + c a.1 a.2 * c b.1 b.2 :=
  K.pd (fun a (_ : Unit) => Ep K Ψ a.1 a.2 - c a.1 a.2 • Ψ) fun a b => by simp [Ep_2, K.sy (Ep _ _ _ _) Ψ, Ep_1, h]; /-> ⊢ kG S (r1 K Ψ) (r2 K Ψ) ↑a.1 ↑a.2 ↑b.1 ↑b.2 - c ↑a.1 ↑a.2 * r1 K Ψ ↑b.1 ↑b.2 - c ↑b.1 ↑b.2 * r1 K Ψ ↑a.1 ↑a.2 + c ↑a.1 ↑a.2 * c ↑b.1 ↑b.2 = kG S (r1 K Ψ) (r2 K Ψ) ↑a.1 ↑a.2 ↑b.1 ↑b.2 - c ↑b.1 ↑b.2 * r1 K Ψ ↑a.1 ↑a.2 - c ↑a.1 ↑a.2 * (r1 K Ψ ↑b.1 ↑b.2 - c ↑b.1 ↑b.2) -/ ring
lemma pdT : PD fun a b : Fin M × Fin M => kT S (r1 K Ψ) (r2 K Ψ) a.1 a.2 b.1 b.2 := by
  let e (a : Fin M × Fin M) (σ τ) := K.c (a.1,σ) (K.a (a.2,τ) Ψ)
  refine K.pd (fun a => ![e a 0 0 - e a 1 1, e a 0 1 + e a 1 0, e a 0 1 - e a 1 0]) ?_
  --> ⊢ ∀ (a b : Fin M × Fin M), … = ∑ s, (K.ip (![e a 0 0 - e a 1 1, e a 0 1 + e a 1 0, e a 0 1 - e a 1 0] s)) (![e b 0 0 - e b 1 1, e b 0 1 + e b 1 0, e b 0 1 - e b 1 0] s)
  rintro ⟨p, q⟩ ⟨r, s⟩
  --> p q r s : Fin M
  --> ⊢ kT S (r1 K Ψ) (r2 K Ψ) ↑(p, q).1 ↑(p, q).2 ↑(r, s).1 ↑(r, s).2 = ∑ s_1, (K.ip (![e (p, q) 0 0 - e (p, q) 1 1, e (p, q) 0 1 + e (p, q) 1 0, e (p, q) 0 1 - e (p, q) 1 0] s_1)) (![e (r, s) 0 0 - e (r, s) 1 1, e (r, s) 0 1 + e (r, s) 1 0, e (r, s) 0 1 - e (r, s) 1 0] s_1)
  simp only [Fin.sum_univ_three, Matrix.cons_val, kT, e]; spins; lins [K.adj]; wick K; lins [K.aa (p,_) (s,_)]; ring
lemma pdQ (h : K.ip Ψ Ψ = 1) : PD fun a b : Fin M × Fin M => kQ S (r1 K Ψ) (r2 K Ψ) a.1 a.2 b.1 b.2 := by
  refine K.pd (fun a (σ : Fin 2 × Fin 2) => K.c (a.1,σ.1) (K.c (a.2,σ.2) Ψ)) ?_
  --> ⊢ ∀ (a b : Fin M × Fin M), … = ∑ s, (K.ip ((K.c (↑a.1, s.1)) ((K.c (↑a.2, s.2)) Ψ))) ((K.c (↑b.1, s.1)) ((K.c (↑b.2, s.2)) Ψ))
  rintro ⟨p, q⟩ ⟨r, s⟩
  --> p q r s : Fin M
  --> ⊢ kQ S (r1 K Ψ) (r2 K Ψ) ↑(p, q).1 ↑(p, q).2 ↑(r, s).1 ↑(r, s).2 = ∑ s_1, (K.ip ((K.c (↑(p, q).1, s_1.1)) ((K.c (↑(p, q).2, s_1.2)) Ψ))) ((K.c (↑(r, s).1, s_1.1)) ((K.c (↑(r, s).2, s_1.2)) Ψ))
  unfold kQ; spins; lins [K.adj]; wick K; lins [h]; ring
lemma pdD : PD fun a b : Fin M × Fin M => r2 K Ψ a.1 a.2 b.1 b.2 :=
  K.pd (fun a (σ : Fin 2 × Fin 2) => K.a (a.2,σ.2) (K.a (a.1,σ.1) Ψ)) fun _ _ => rfl
def Bes (M : ℕ) : Prop := ∀ n (v : V (n+1)), ∑ r : Fin M × Fin 2, K.ip (K.a (r.1,r.2) v) (K.a (r.1,r.2) v) ≤ (n+1) * K.ip v v
lemma Bes.pd (hB : Bes K M) (v : Fin M → Fin 2 → V (n+1)) {k : Fin M → Fin M → ℝ}
    (h : ∀ a b, k a b = (n+1) * (∑ s, K.ip (v a s) (v b s)) - ∑ r : Fin M, ∑ s : Fin 2 × Fin 2, K.ip (K.a (r,s.2) (v a s.1)) (K.a (r,s.2) (v b s.1))) : PD k := by
  refine ⟨fun a b => by simp only [h, K.sy (v a _), K.sy (K.a _ (v a _))], fun z => ?_⟩
  --> z : Fin M → ℝ  ⊢ 0 ≤ qf k z
  have a := K.qf_eq v (fun _ _ => rfl) z
  --> a : qf (fun x x_1 => ∑ s, (K.ip (v x s)) (v x_1 s)) z = ∑ s, (K.ip (∑ a, z a • v a s)) (∑ a, z a • v a s)
  have b := K.qf_eq (fun a (s : Fin M × Fin 2 × Fin 2) => K.a (s.1,s.2.2) (v a s.2.1)) (fun _ _ => (Fintype.sum_prod_type _).symm) z
  --> b : qf (fun x x_1 => ∑ x_2, ∑ y, (K.ip ((K.a (↑(x_2, y).1, (x_2, y).2.2)) (v x (x_2, y).2.1))) ((K.a (↑(x_2, y).1, (x_2, y).2.2)) (v x_1 (x_2, y).2.1))) z = ∑ s, (K.ip (∑ a, z a • (K.a (↑s.1, s.2.2)) (v a s.2.1))) (∑ a, z a • (K.a (↑s.1, s.2.2)) (v a s.2.1))
  simp only [← map_smul, ← map_sum] at b
  --> b : qf (fun x x_1 => ∑ x_2, ∑ x_3, (K.ip ((K.a (↑x_2, x_3.2)) (v x x_3.1))) ((K.a (↑x_2, x_3.2)) (v x_1 x_3.1))) z = ∑ x, (K.ip ((K.a (↑x.1, x.2.2)) (∑ x_1, z x_1 • v x_1 x.2.1))) ((K.a (↑x.1, x.2.2)) (∑ x_1, z x_1 • v x_1 x.2.1))
  have c := sum_le_sum fun s (_ : s ∈ univ) => hB n (∑ a, z a • v a s)
  --> c : ∑ i, ∑ r, (K.ip ((K.a (↑r.1, r.2)) (∑ a, z a • v a i))) ((K.a (↑r.1, r.2)) (∑ a, z a • v a i)) ≤ ∑ i, (↑n + 1) * (K.ip (∑ a, z a • v a i)) (∑ a, z a • v a i)
  rw [← mul_sum, ← a] at c; simp only [Fintype.sum_prod_type] at b c; rw [sum_comm, ← b] at c
  --> b : qf (fun x x_1 => ∑ x_2, ∑ x_3, ∑ x_4, (K.ip ((K.a (↑x_2, x_4)) (v x x_3))) ((K.a (↑x_2, x_4)) (v x_1 x_3))) z = ∑ x, ∑ x_1, ∑ x_2, (K.ip ((K.a (↑x, x_2)) (∑ x, z x • v x x_1))) ((K.a (↑x, x_2)) (∑ x, z x • v x x_1))
  --> c : qf (fun x x_1 => ∑ x_2, ∑ x_3, ∑ x_4, (K.ip ((K.a (↑x_2, x_4)) (v x x_3))) ((K.a (↑x_2, x_4)) (v x_1 x_3))) z ≤ (↑n + 1) * qf (fun x x_1 => ∑ s, (K.ip (v x s)) (v x_1 s)) z
  refine (sub_nonneg.2 c).trans_eq ?_
  --> ⊢ (↑n + 1) * qf (fun x x_1 => ∑ s, (K.ip (v x s)) (v x_1 s)) z - qf (fun x x_1 => ∑ x_2, ∑ x_3, ∑ x_4, (K.ip ((K.a (↑x_2, x_4)) (v x x_3))) ((K.a (↑x_2, x_4)) (v x_1 x_3))) z = qf k z
  simp only [qf, h, Fintype.sum_prod_type, Fin.sum_univ_two]; rw [mul_sum, ← sum_sub_distrib]; congr! 1; rw [mul_sum, ← sum_sub_distrib]; congr! 1; /-> x✝¹ : Fin M;  a✝¹ : x✝¹ ∈ univ;  x✝ : Fin M;  a✝ : x✝ ∈ univ  ⊢ (long) -/ ring
lemma pdR (hB : Bes K M) : PD fun p q : Fin M => 9 * r1 K Ψ p q - ∑ r : Fin M, r2 K Ψ p r q r :=
  Bes.pd K hB (fun p σ => K.a (p,σ) Ψ) fun _ _ => by norm_num only [r1, r2]
lemma pdS (h : K.ip Ψ Ψ = 1) (hB : Bes K M) (ho : ∀ p q : Fin M, S p q = dl p q) : PD fun p q : Fin M => 20 * dl p q - 2 * dl p q * (∑ r : Fin M, r1 K Ψ r r) - 9 * r1 K Ψ q p + ∑ r : Fin M, r2 K Ψ q r p r := by
  refine Bes.pd K hB (fun p σ => K.c (p,σ) Ψ) fun p q => ?_
  --> p q : Fin M
  --> ⊢ … = (↑10 + 1) * ∑ s, (K.ip ((K.c (↑p, s)) Ψ)) ((K.c (↑q, s)) Ψ) - ∑ r, ∑ s, (K.ip ((K.a (↑r, s.2)) ((K.c (↑p, s.1)) Ψ))) ((K.a (↑r, s.2)) ((K.c (↑q, s.1)) Ψ))
  have a : ∑ s, K.ip (K.c (p,s) Ψ) (K.c (q,s) Ψ) = 2 * S p q - r1 K Ψ q p := by spins; lins [K.adj]; wick K; lins [h]; /-> ⊢ S ↑p ↑q - (K.ip ((K.a (↑q, 0)) Ψ)) ((K.a (↑p, 0)) Ψ) + (S ↑p ↑q - (K.ip ((K.a (↑q, 1)) Ψ)) ((K.a (↑p, 1)) Ψ)) = 2 * S ↑p ↑q - ((K.ip ((K.a (↑q, 0)) Ψ)) ((K.a (↑p, 0)) Ψ) + (K.ip ((K.a (↑q, 1)) Ψ)) ((K.a (↑p, 1)) Ψ)) -/ ring
  have b (r : Fin M) : ∑ s : Fin 2 × Fin 2, K.ip (K.a (r,s.2) (K.c (p,s.1) Ψ)) (K.a (r,s.2) (K.c (q,s.1) Ψ)) = 2 * S r p * S r q - S r p * r1 K Ψ q r - S r q * r1 K Ψ r p + 2 * S p q * r1 K Ψ r r - r2 K Ψ q r p r := by
    spins; wick K; lins [h, K.aa (q,_) (r,_), K.aa (p,_) (r,_)]; ring
  simp only [a, b, ho, sum_add_distrib, sum_sub_distrib, ← mul_sum]
  --> ⊢ … = (↑10 + 1) * (2 * dl p q - r1 K Ψ ↑q ↑p) - (∑ x, 2 * dl x p * dl x q - ∑ x, dl x p * r1 K Ψ ↑q ↑x - ∑ x, dl x q * r1 K Ψ ↑x ↑p + 2 * dl p q * ∑ r, r1 K Ψ ↑r ↑r - ∑ r, r2 K Ψ ↑q ↑r ↑p ↑r)
  by_cases e : p = q <;> simp [dl, e, eq_comm (a := q)] <;> ring
def on3 (n : ℕ) (k : ℕ → ℕ → ℕ → ℕ → ℕ → ℕ → ℝ) (a b : Fin n × Fin 5 × Fin 5) : ℝ := k a.1 a.2.1 a.2.2 b.1 b.2.1 b.2.2
def Cb (l : ℕ) (i j : Fin 5) (s : Fin 5 × Fin 2 × Fin 2) : V 10 :=
  dl s.1 j • K.a (l,s.2.2) (K.c (i,s.2.1) Ψ) - (dl s.1 i * dl s.2.1 s.2.2) • ∑ τ, K.a (l,τ) (K.c (j,τ) Ψ)
lemma dl_dl {ι : Type} [DecidableEq ι] [Fintype ι] (a b : ι) (x : ℝ) : dl a b * x = ∑ c, dl c a * dl c b * x := by simp [dl, eq_comm]
lemma Cb_eq (h : K.ip Ψ Ψ = 1) (ho : ∀ p q : Fin 5, S p q = dl p q) (l m) (i j u v : Fin 5) : kC S (r1 K Ψ) (r2 K Ψ) l i j m u v = ∑ s, K.ip (Cb K Ψ l i j s) (Cb K Ψ m u v s) := by
  rw [kC, ho, ho, ho, ho, mul_assoc, dl_dl, dl_dl j u, dl_dl i v, dl_dl i u, Fintype.sum_prod_type, mul_sum, ← sum_sub_distrib, ← sum_sub_distrib, ← sum_add_distrib]
  --> ⊢ ∑ x, (dl x j * dl x v * kA S (r1 K Ψ) (r2 K Ψ) l (↑i) m ↑u - dl x j * dl x u * kH S (r1 K Ψ) (r2 K Ψ) l (↑i) m ↑v - dl x i * dl x v * kH S (r1 K Ψ) (r2 K Ψ) l (↑j) m ↑u + 2 * (dl x i * dl x u * kH S (r1 K Ψ) (r2 K Ψ) l (↑j) m ↑v)) = ∑ x, ∑ y, (K.ip (Cb K Ψ l i j (x, y))) (Cb K Ψ m u v (x, y))
  congr! 1; unfold Cb kA kH; spins; wick K; lins [h, K.aa (i,_) (m,_), K.aa (j,_) (m,_)]; /-> a✝ : x✝ ∈ univ  ⊢ (long) -/ ring
lemma Cq_le (h : K.ip Ψ Ψ = 1) (ho : ∀ p q : Fin 5, S p q = dl p q) (z : Fin n × Fin 5 × Fin 5 → ℝ) (hz : ∀ a, z a = 0 ∨ ∀ i : Fin 5, S a.1 i = 0) :
    qf (on3 n (kC S (r1 K Ψ) (r2 K Ψ))) z ≤ 20 * qf (on3 n (kN S (r1 K Ψ))) z := by
  let w (a : Fin n × Fin 5 × Fin 5) (s : (Fin 5 × Fin 2 × Fin 2) × Fin 5 × Fin 2) : V 9 :=
    (dl s.1.1 a.2.1 * dl s.2.1 a.2.2 * dl s.1.2.1 s.1.2.2) • K.a (a.1,s.2.2) Ψ - (dl s.1.1 a.2.2 * dl s.2.1 a.2.1 * dl s.2.2 s.1.2.1) • K.a (a.1,s.1.2.2) Ψ
  have e := K.qf_eq w (k := fun a b => 2 * on3 n (kN S (r1 K Ψ)) a b) (by
    --> ⊢ ∀ (a b : Fin n × Fin 5 × Fin 5), 2 * on3 n (kN S (r1 K Ψ)) a b = ∑ s, (K.ip (w a s)) (w b s)
    rintro ⟨l, i, j⟩ ⟨m, u, v⟩
    --> l : Fin n;  i j : Fin 5;  m : Fin n;  u v : Fin 5
    --> ⊢ 2 * on3 n (kN S (r1 K Ψ)) (l, i, j) (m, u, v) = ∑ s, (K.ip (w (l, i, j) s)) (w (m, u, v) s)
    trans ∑ c : Fin 5, ∑ d : Fin 5, r1 K Ψ l m * (2 * dl c i * dl d j * dl c u * dl d v + 2 * dl c j * dl d i * dl c v * dl d u - dl c i * dl d j * dl c v * dl d u - dl c j * dl d i * dl c u * dl d v)
    --> ⊢ … = ∑ c, ∑ d, r1 K Ψ ↑l ↑m * (2 * dl c i * dl d j * dl c u * dl d v + 2 * dl c j * dl d i * dl c v * dl d u - dl c i * dl d j * dl c v * dl d u - dl c j * dl d i * dl c u * dl d v)
    · simp only [on3, kN, ho]; dist; dlt; simp only [eq_comm (a := u), eq_comm (a := v)]; /-> ⊢ ((if j = v then if i = u then 2 * (r1 K Ψ ↑l ↑m * 2) else 0 else 0) - if j = u then if i = v then 2 * r1 K Ψ ↑l ↑m else 0 else 0) = (((if j = v then if i = u then r1 K Ψ ↑l ↑m * 2 else 0 else 0) + if i = u then if j = v then r1 K Ψ ↑l ↑m * 2 else 0 else 0) - if j = u then if i = v then r1 K Ψ ↑l ↑m else 0 else 0) - if i = v then if j = u then r1 K Ψ ↑l ↑m else 0 else 0 -/ split_ifs <;> ring
    --> ⊢ ∑ c, ∑ d, r1 K Ψ ↑l ↑m * (2 * dl c i * dl d j * dl c u * dl d v + 2 * dl c j * dl d i * dl c v * dl d u - dl c i * dl d j * dl c v * dl d u - dl c j * dl d i * dl c u * dl d v) = …
    · spins; simp only [← sum_add_distrib]; congr! 2; lins [w, dl_self, dl01, dl10]; ring) z
  --> e : qf (fun a b => 2 * on3 n (kN S (r1 K Ψ)) a b) z = ∑ s, (K.ip (∑ a, z a • w a s)) (∑ a, z a • w a s)
  have e2 : qf (fun a b => 2 * on3 n (kN S (r1 K Ψ)) a b) z = 2 * qf (on3 n (kN S (r1 K Ψ))) z := by simp only [qf, mul_sum]; congr! 2; /-> x✝¹ : Fin n × Fin 5 × Fin 5;  a✝¹ : x✝¹ ∈ univ;  x✝ : Fin n × Fin 5 × Fin 5;  a✝ : x✝ ∈ univ  ⊢ z x✝¹ * (2 * on3 n (kN S (r1 K Ψ)) x✝¹ x✝) * z x✝ = 2 * (z x✝¹ * on3 n (kN S (r1 K Ψ)) x✝¹ x✝ * z x✝) -/ ring
  rw [show (20:ℝ) = 10 * 2 by norm_num, mul_assoc, ← e2, e, K.qf_eq (k := on3 n (kC S (r1 K Ψ) (r2 K Ψ))) (fun a : Fin n × Fin 5 × Fin 5 => Cb K Ψ a.1 a.2.1 a.2.2) fun a b => Cb_eq K Ψ h ho _ _ _ _ _ _, Fintype.sum_prod_type (α₁ := _ × _), mul_sum]
  --> ⊢ ∑ s, (K.ip (∑ a, z a • Cb K Ψ (↑a.1) a.2.1 a.2.2 s)) (∑ a, z a • Cb K Ψ (↑a.1) a.2.1 a.2.2 s) ≤ ∑ i, 10 * ∑ y, (K.ip (∑ a, z a • w a (i, y))) (∑ a, z a • w a (i, y))
  refine sum_le_sum fun s _ => ?_
  --> s : Fin 5 × Fin 2 × Fin 2;  x✝ : s ∈ univ
  --> ⊢ … ≤ 10 * ∑ y, (K.ip (∑ a, z a • w a (s, y))) (∑ a, z a • w a (s, y))
  have : ∑ a, z a • Cb K Ψ a.1 a.2.1 a.2.2 s = ∑ b : Fin 5 × Fin 2, K.c (b.1,b.2) (∑ a, z a • w a (s, b)) := by
    simp only [map_sum, map_smul]; rw [sum_comm]; refine sum_congr rfl fun a _ => ?_
    --> a : Fin n × Fin 5 × Fin 5;  x✝ : a ∈ univ
    --> ⊢ z a • Cb K Ψ (↑a.1) a.2.1 a.2.2 s = ∑ x, z a • (K.c (↑x.1, x.2)) (w a (s, x))
    rw [← smul_sum]; rcases hz a with e | e
    --> e : z a = 0  ⊢ z a • Cb K Ψ (↑a.1) a.2.1 a.2.2 s = z a • ∑ x, (K.c (↑x.1, x.2)) (w a (s, x))
    · simp [e]
    --> e : ∀ (i : Fin 5), S ↑a.1 ↑i = 0
    --> ⊢ z a • Cb K Ψ (↑a.1) a.2.1 a.2.2 s = z a • ∑ x, (K.c (↑x.1, x.2)) (w a (s, x))
    congr 1; obtain ⟨c, σ, ρ⟩ := s
    --> c : Fin 5;  σ ρ : Fin 2;  x✝ : (c, σ, ρ) ∈ univ
    --> ⊢ Cb K Ψ (↑a.1) a.2.1 a.2.2 (c, σ, ρ) = ∑ x, (K.c (↑x.1, x.2)) (w a ((c, σ, ρ), x))
    simp only [Cb, K.ac, e, w, map_sub, map_smul, sum_sub_distrib, Fintype.sum_prod_type]
    --> ⊢ dl c a.2.2 • ((0 * dl ρ σ) • Ψ - (K.c (↑a.2.1, σ)) ((K.a (↑a.1, ρ)) Ψ)) - (dl c a.2.1 * dl σ ρ) • (∑ x, (0 * dl x x) • Ψ - ∑ x, (K.c (↑a.2.2, x)) ((K.a (↑a.1, x)) Ψ)) = ∑ x, ∑ x_1, (dl c a.2.1 * dl x a.2.2 * dl σ ρ) • (K.c (↑x, x_1)) ((K.a (↑a.1, x_1)) Ψ) - ∑ x, ∑ x_1, (dl c a.2.2 * dl x a.2.1 * dl x_1 σ) • (K.c (↑x, x_1)) ((K.a (↑a.1, ρ)) Ψ)
    by_cases h1 : c = a.2.1 <;> by_cases h2 : σ = ρ <;> simp [dl, h1, h2] <;> split_ifs <;> abel
  rw [this]; /-> ⊢ (K.ip (∑ b, (K.c (↑b.1, b.2)) (∑ a, z a • w a (s, b)))) (∑ b, (K.c (↑b.1, b.2)) (∑ a, z a • w a (s, b))) ≤ … -/ exact (K.csum (fun b : Fin 5 × Fin 2 => (b.1.1,b.2)) _ (by simp [ho, dl])).trans_eq (by norm_num)
lemma T2_id (h : K.ip Ψ Ψ = 1) (sy : ∀ p q, S p q = S q p) (l i j m u v : ℕ) :
    ∑ σ, K.ip (∑ τ, K.a (j,τ) (K.a (i,σ) (K.c (l,τ) Ψ))) (∑ τ, K.a (v,τ) (K.a (u,σ) (K.c (m,τ) Ψ))) +
    ∑ σ, K.ip (∑ τ, K.a (m,τ) (K.c (u,σ) (K.c (v,τ) Ψ))) (∑ τ, K.a (l,τ) (K.c (i,σ) (K.c (j,τ) Ψ))) =
    S l m * r2 K Ψ i j u v - kN S (r1 K Ψ) m u v l i j + kC S (r1 K Ψ) (r2 K Ψ) m u v l i j := by
  unfold kN kC kA kH; spins; wick K
  lins [h, K.aa (i,_) (m,_), K.aa (j,_) (m,_), K.aa (i,_) (j,_), K.aa (u,_) (l,_), K.aa (v,_) (l,_), K.aa (u,_) (v,_), sy l i, sy l j, sy m u, sy m v, sy u i, sy u j, sy v i, sy v j, sy m l]; ring
lemma T2 (h : K.ip Ψ Ψ = 1) (sy : ∀ p q, S p q = S q p) (ho : ∀ p < n, ∀ q < n, S p q = dl p q) (h5 : 5 ≤ M) (hM : M ≤ n) (x : Fin n → ℝ) (z : Fin n × Fin 5 × Fin 5 → ℝ) :
    0 ≤ qf (fun p q : Fin n => r1 K Ψ p q) x + 2 * (∑ k, ∑ a, x k * z a * (r2 K Ψ k a.1 a.2.1 a.2.2 + S a.1 a.2.1 * r1 K Ψ k a.2.2 - 2 * S a.1 a.2.2 * r1 K Ψ k a.2.1))
      + qf (on3 n fun l i j m u v => S l m * r2 K Ψ i j u v) z - qf (on3 n (kN S (r1 K Ψ))) z
      + 1.125 * qf (on3 n (kC S (r1 K Ψ) (r2 K Ψ))) (fun a => if a.1.1 < M then z a else 0) + 180 * qf (on3 n (kN S (r1 K Ψ))) (fun a => if a.1.1 < M then 0 else z a) := by
  have o5 (p q : Fin 5) : S p q = dl p q := by rw [ho _ (by omega) _ (by omega), dl_val]
  have a := Cq_le K Ψ h o5 (fun a => if a.1.1 < M then 0 else z a) fun a => by
    --> a : Fin n × Fin 5 × Fin 5  ⊢ (if ↑a.1 < M then 0 else z a) = 0 ∨ ∀ (i : Fin 5), S ↑a.1 ↑i = 0
    by_cases l : a.1.1 < M
    --> l : ↑a.1 < M
    · simp [l]
    --> l : ¬↑a.1 < M
    · exact .inr fun i => by rw [ho _ a.1.2 _ (by omega)]; /-> i : Fin 5  ⊢ dl ↑a.1 ↑i = 0 -/ exact if_neg (by omega)
  --> a : (qf (on3 n (kC S (r1 K Ψ) (r2 K Ψ))) fun a => if ↑a.1 < M then 0 else z a) ≤ 20 * qf (on3 n (kN S (r1 K Ψ))) fun a => if ↑a.1 < M then 0 else z a
  have b := (K.pd (k := on3 n (kC S (r1 K Ψ) (r2 K Ψ))) (fun a : Fin n × Fin 5 × Fin 5 => Cb K Ψ a.1 a.2.1 a.2.2) fun a b => Cb_eq K Ψ h o5 _ _ _ _ _ _).split (fun a => if a.1.1 < M then z a else 0) (fun a => if a.1.1 < M then 0 else z a)
  --> b : qf (on3 n (kC S (r1 K Ψ) (r2 K Ψ))) ((fun a => if ↑a.1 < M then z a else 0) + fun a => if ↑a.1 < M then 0 else z a) ≤ (1.125 * qf (on3 n (kC S (r1 K Ψ) (r2 K Ψ))) fun a => if ↑a.1 < M then z a else 0) + 9 * qf (on3 n (kC S (r1 K Ψ) (r2 K Ψ))) fun a => if ↑a.1 < M then 0 else z a
  rw [show (fun a => if a.1.1 < M then z a else 0) + (fun a => if a.1.1 < M then 0 else z a) = z by ext a; simp only [Pi.add_apply]; split_ifs <;> simp] at b
  --> b : qf (on3 n (kC S (r1 K Ψ) (r2 K Ψ))) z ≤ …
  let O (a : Fin n × Fin 5 × Fin 5) (σ) := ∑ τ, K.a (a.2.2,τ) (K.a (a.2.1,σ) (K.c (a.1,τ) Ψ))
  let P (a : Fin n × Fin 5 × Fin 5) (σ) := ∑ τ, K.a (a.1,τ) (K.c (a.2.1,σ) (K.c (a.2.2,τ) Ψ))
  have c := (K.pd P (k := fun a b => ∑ σ, K.ip (P b σ) (P a σ)) fun _ _ => sum_congr rfl fun _ _ => K.sy _ _).p z
  --> c : 0 ≤ qf (fun a b => ∑ σ, (K.ip (P b σ)) (P a σ)) z
  have d : qf (fun a b => ∑ σ, K.ip (O a σ) (O b σ)) z + qf (fun a b => ∑ σ, K.ip (P b σ) (P a σ)) z = qf (on3 n fun l i j m u v => S l m * r2 K Ψ i j u v) z - qf (flip (on3 n (kN S (r1 K Ψ)))) z + qf (flip (on3 n (kC S (r1 K Ψ) (r2 K Ψ)))) z := by
    simp only [qf]; rw [← sum_add_distrib, ← sum_sub_distrib, ← sum_add_distrib]; congr! 1 with a
    --> a : Fin n × Fin 5 × Fin 5;  a✝ : a ∈ univ
    --> ⊢ ∑ x, (z a * ∑ σ, (K.ip (O a σ)) (O x σ)) * z x + ∑ x, (z a * ∑ σ, (K.ip (P x σ)) (P a σ)) * z x = ∑ b, z a * on3 n (fun l i j m u v => S l m * r2 K Ψ i j u v) a b * z b - ∑ b, z a * flip (on3 n (kN S (r1 K Ψ))) a b * z b + ∑ b, z a * flip (on3 n (kC S (r1 K Ψ) (r2 K Ψ))) a b * z b
    rw [← sum_add_distrib, ← sum_sub_distrib, ← sum_add_distrib]; congr! 1 with b
    --> b : Fin n × Fin 5 × Fin 5;  a✝ : b ∈ univ
    --> ⊢ (z a * ∑ σ, (K.ip (O a σ)) (O b σ)) * z b + (z a * ∑ σ, (K.ip (P b σ)) (P a σ)) * z b = … - … + …
    simp only [flip, on3, O, P]; linear_combination z a * z b * T2_id K Ψ h sy a.1 a.2.1 a.2.2 b.1 b.2.1 b.2.2
  have fl (k) : qf (flip k) z = qf k z := by unfold qf flip; rw [sum_comm]; congr! 2; /-> x✝¹ : Fin n × Fin 5 × Fin 5;  a✝¹ : x✝¹ ∈ univ;  x✝ : Fin n × Fin 5 × Fin 5;  a✝ : x✝ ∈ univ  ⊢ z x✝ * k x✝¹ x✝ * z x✝¹ = z x✝¹ * k x✝¹ x✝ * z x✝ -/ ring
  rw [fl, fl, K.qf_eq O fun _ _ => rfl] at d
  --> d : ∑ s, (K.ip (∑ a, z a • O a s)) (∑ a, z a • O a s) + … = … - qf (on3 n (kN S (r1 K Ψ))) z + qf (on3 n (kC S (r1 K Ψ) (r2 K Ψ))) z
  have e := sum_nonneg fun σ (_ : σ ∈ univ) => K.nn ((∑ k, x k • K.a (k,σ) Ψ) + ∑ a, z a • O a σ)
  --> e : 0 ≤ ∑ i, (K.ip (∑ k, x k • (K.a (↑k, i)) Ψ + ∑ a, z a • O a i)) (∑ k, x k • (K.a (↑k, i)) Ψ + ∑ a, z a • O a i)
  simp only [map_add, LinearMap.add_apply, sum_add_distrib, K.sy (∑ a, z a • O a _) (∑ k, x k • K.a (k,_) Ψ)] at e
  --> e : 0 ≤ ∑ x_1, (K.ip (∑ k, x k • (K.a (↑k, x_1)) Ψ)) (∑ k, x k • (K.a (↑k, x_1)) Ψ) + ∑ x_1, (K.ip (∑ k, x k • (K.a (↑k, x_1)) Ψ)) (∑ a, z a • O a x_1) + (∑ x_1, (K.ip (∑ k, x k • (K.a (↑k, x_1)) Ψ)) (∑ a, z a • O a x_1) + ∑ x, (K.ip (∑ a, z a • O a x)) (∑ a, z a • O a x))
  have f : (∑ k, ∑ a, x k * z a * (r2 K Ψ k a.1 a.2.1 a.2.2 + S a.1 a.2.1 * r1 K Ψ k a.2.2 - 2 * S a.1 a.2.2 * r1 K Ψ k a.2.1)) = ∑ σ, K.ip (∑ k, x k • K.a (k,σ) Ψ) (∑ a, z a • O a σ) := by
    simp only [LinearMap.map_sum₂]; simp only [map_sum, Fin.sum_univ_two, ← sum_add_distrib]; congr! 2 with k _ a
    --> k : Fin n;  a✝¹ : k ∈ univ;  a : Fin n × Fin 5 × Fin 5;  a✝ : a ∈ univ
    --> ⊢ … = (K.ip (x k • (K.a (↑k, 0)) Ψ)) (z a • O a 0) + (K.ip (x k • (K.a (↑k, 1)) Ψ)) (z a • O a 1)
    obtain ⟨l, i, j⟩ := a; simp only [O]; spins; wick K; rw [sy l, sy l]; /-> a : (qf (on3 n (kC S (r1 K Ψ) (r2 K Ψ))) fun a => if ↑a.1 < M then 0 else z a) ≤ 20 * qf (on3 n (kN S (r1 K Ψ))) fun a => if ↑a.1 < M then 0 else z a;  l : Fin n;  i j : Fin 5;  a✝ : (l, i, j) ∈ univ  ⊢ (long) -/ ring
  rw [f, K.qf_eq (k := fun p q : Fin n => r1 K Ψ p q) (fun (k : Fin n) σ => K.a (k,σ) Ψ) fun _ _ => rfl]; /-> ⊢ 0 ≤ (∑ s, (K.ip (∑ a, x a • (K.a (↑a, s)) Ψ)) (∑ a, x a • (K.a (↑a, s)) Ψ) + 2 * ∑ σ, (K.ip (∑ k, x k • (K.a (↑k, σ)) Ψ)) (∑ a, z a • O a σ) + … - qf (on3 n (kN S (r1 K Ψ))) z + …) + … -/ linarith
end Z
end

noncomputable section
open MeasureTheory Finset
set_option synthInstance.maxSize 2048
namespace Z
variable {V : ℕ → Type} [∀ n, AddCommGroup (V n)] [∀ n, Module ℝ (V n)]
variable {O U : Type} [Fintype O] [Fintype U] [DecidableEq O] [DecidableEq U]
def asy {α β : Type} (F : α → α → β → β → ℝ) (i j : α) (a b : β) : ℝ := F i j a b - F j i a b - F i j b a + F j i b a
def QT (T F : O → O → U → U → ℝ) : ℝ := ∑ i, ∑ j, ∑ a, ∑ b, T i j a b * F i j a b
lemma QT_asy {T : O → O → U → U → ℝ} (h : ∀ i j a b, T j i a b = - T i j a b) (k : ∀ i j a b, T i j b a = - T i j a b) (F) : QT T (asy F) = 4 * QT T F := by
  have a (F : O → O → U → U → ℝ) : QT T (fun i j => F j i) = - QT T F := by
    unfold QT; rw [sum_comm]; simp only [← sum_neg_distrib]; congr! 4; rw [h]; /-> x✝³ : O;  a✝³ : x✝³ ∈ univ;  x✝² : O;  a✝² : x✝² ∈ univ;  x✝¹ : U;  a✝¹ : x✝¹ ∈ univ;  x✝ : U;  a✝ : x✝ ∈ univ  ⊢ -T x✝³ x✝² x✝¹ x✝ * F x✝³ x✝² x✝¹ x✝ = -(T x✝³ x✝² x✝¹ x✝ * F x✝³ x✝² x✝¹ x✝) -/ ring
  have b : QT T (fun i j a b => F i j b a) = - QT T F := by
    unfold QT; simp only [← sum_neg_distrib]; refine sum_congr rfl fun _ _ => sum_congr rfl fun _ _ => ?_; rw [sum_comm]; congr! 2; rw [k]; /-> x✝⁵ : O;  x✝⁴ : x✝⁵ ∈ univ;  x✝³ : O;  x✝² : x✝³ ∈ univ;  x✝¹ : U;  a✝¹ : x✝¹ ∈ univ;  x✝ : U;  a✝ : x✝ ∈ univ  ⊢ -T x✝⁵ x✝³ x✝¹ x✝ * F x✝⁵ x✝³ x✝¹ x✝ = -(T x✝⁵ x✝³ x✝¹ x✝ * F x✝⁵ x✝³ x✝¹ x✝) -/ ring
  have c := a fun i j a b => F i j b a; have d := a F
  --> c : (QT T fun i j a b => F j i b a) = -QT T fun i j a b => F i j b a
  --> d : (QT T fun i j => F j i) = -QT T F
  simp only [QT, asy, mul_add, mul_sub, sum_add_distrib, sum_sub_distrib] at b c d ⊢; linarith
open Sum
variable (K : CAR (dl (ι := O ⊕ U)) V) (h : O ⊕ U → O ⊕ U → ℝ) (W : O ⊕ U → O ⊕ U → O ⊕ U → O ⊕ U → ℝ) (e : ℝ)
def Hm : V 10 →ₗ[ℝ] V 10 →ₗ[ℝ] ℝ := e • K.ip + (∑ p, ∑ q, h p q • K.ip.compl₁₂ (K.a p) (K.a q)) + ∑ p, ∑ q, ∑ r, ∑ s, W p q r s • K.ip.compl₁₂ (K.a q ∘ₗ K.a p) (K.a s ∘ₗ K.a r)
lemma Hm_eq (u v) : Hm K h W e u v = e * K.ip u v + (∑ p, ∑ q, h p q * K.ip (K.a p u) (K.a q v)) + ∑ p, ∑ q, ∑ r, ∑ s, W p q r s * K.ip (K.a q (K.a p u)) (K.a s (K.a r v)) := by
  simp only [Hm, LinearMap.add_apply, LinearMap.sum_apply, LinearMap.smul_apply, LinearMap.compl₁₂_apply, LinearMap.comp_apply, smul_eq_mul]
structure Det (D : V 10) : Prop where
  n : K.ip D D = 1
  v : ∀ a, K.a (inr a) D = 0
  o : ∀ i, K.c (inl i) D = 0
def exc (D : V 10) (i j : O) (a b : U) : V 10 := K.c (inr a) (K.c (inr b) (K.a (inl j) (K.a (inl i) D)))
def E0 : ℝ := e + (∑ m, h (inl m) (inl m)) + ∑ m, ∑ n, (W (inl m) (inl n) (inl m) (inl n) - W (inl m) (inl n) (inl n) (inl m))
def fo (p q : O ⊕ U) : ℝ := h p q + ∑ m, asy W p (inl m) q (inl m)
lemma dll (i j : O) : dl (inl i : O ⊕ U) (inl j) = dl i j := by simp [dl]
lemma drr (i j : U) : dl (inr i : O ⊕ U) (inr j) = dl i j := by simp [dl]
lemma dlr (i j) : dl (inl i : O ⊕ U) (inr j) = 0 := by simp [dl]
lemma ca (i k : O) {n} (u : V (n+1)) : K.c (inl i) (K.a (inl k) u) = dl i k • u - K.a (inl k) (K.c (inl i) u) := by rw [K.ac, dll, dl_comm]; /-> ⊢ (K.c (inl i)) ((K.a (inl k)) u) = dl k i • u - (dl k i • u - (K.c (inl i)) ((K.a (inl k)) u)) -/ abel
lemma adjo (i : O) {n} (u : V (n+1)) (v) : K.ip (K.a (inl i) u) v = K.ip u (K.c (inl i) v) := (K.adj' _ _ _).symm
lemma ite_dl {ι : Type} [DecidableEq ι] (i j : ι) (x : ℝ) : (if i = j then x else 0) = dl i j * x := by simp [dl]
macro "cid" K:term "," d:term : tactic => `(tactic| (
  simp only [Hm_eq, exc, Fintype.sum_sum_type, E0, fo, asy]
  lins [CAR.ac $K, drr, dlr, CAR.aa $K (Sum.inr _) (Sum.inl _), Det.v $d]
  try lins [CAR.adj $K]
  try lins [CAR.ac $K, drr, dlr, CAR.aa $K (Sum.inr _) (Sum.inl _), Det.v $d]
  try lins [CAR.adj' $K, CAR.aa $K (Sum.inr _) (Sum.inl _), Det.v $d]
  lins [adjo $K]; lins [ca $K, Det.o $d, Det.n $d]
  dist; dlt))
variable {K} {D : V 10} (d : Det K D)
include d
lemma H00 : Hm K h W e D D = E0 h W e := by cid K, d; /-> ⊢ e + (∑ x, h (inl x) (inl x) + 0 + (0 + 0)) + (∑ x, ∑ x_1, W (inl x) (inl x_1) (inl x) (inl x_1) - ∑ x, ∑ x_1, W (inl x) (inl x_1) (inl x_1) (inl x) + 0 + (0 + 0) + (0 + 0 + (0 + 0)) + (0 + 0 + (0 + 0) + (0 + 0 + (0 + 0)))) = e + ∑ x, h (inl x) (inl x) + (∑ x, ∑ x_1, W (inl x) (inl x_1) (inl x) (inl x_1) - ∑ x, ∑ x_1, W (inl x) (inl x_1) (inl x_1) (inl x)) -/ ring
lemma H02 (i j a b) : Hm K h W e D (exc K D i j a b) = asy W (inl i) (inl j) (inr a) (inr b) := by cid K, d; /-> ⊢ 0 + 0 + (0 + 0) + (0 + 0 + (0 + (W (inl i) (inl j) (inr a) (inr b) - W (inl j) (inl i) (inr a) (inr b) - (W (inl i) (inl j) (inr b) (inr a) - W (inl j) (inl i) (inr b) (inr a)))) + (0 + 0 + (0 + 0)) + (0 + 0 + (0 + 0) + (0 + 0 + (0 + 0)))) = W (inl i) (inl j) (inr a) (inr b) - W (inl j) (inl i) (inr a) (inr b) - W (inl i) (inl j) (inr b) (inr a) + W (inl j) (inl i) (inr b) (inr a) -/ ring
lemma H20 (i j a b) : Hm K h W e (exc K D i j a b) D = asy W (inr a) (inr b) (inl i) (inl j) := by cid K, d; /-> ⊢ 0 + 0 + (0 + 0) + (0 + 0 + (0 + 0) + (0 + 0 + (0 + 0)) + (0 + 0 + (0 + 0) + (W (inr a) (inr b) (inl i) (inl j) - W (inr a) (inr b) (inl j) (inl i) - (W (inr b) (inr a) (inl i) (inl j) - W (inr b) (inr a) (inl j) (inl i)) + 0 + (0 + 0)))) = W (inr a) (inr b) (inl i) (inl j) - W (inr b) (inr a) (inl i) (inl j) - W (inr a) (inr b) (inl j) (inl i) + W (inr b) (inr a) (inl j) (inl i) -/ ring
omit d in
def K' (i j : O) (a b : U) (k l : O) (c d : U) : ℝ := dl i k * dl j l * dl a c * dl b d * (E0 h W e / 4) + dl i k * dl j l * dl b d * (fo h W (inr a) (inr c) / 2)
  - dl j l * dl a c * dl b d * (fo h W (inl k) (inl i) / 2) + dl i k * dl j l * (W (inr a) (inr b) (inr c) (inr d) / 2) + dl a c * dl b d * (W (inl k) (inl l) (inl i) (inl j) / 2) + dl j l * dl b d * asy W (inl k) (inr a) (inr c) (inl i)
lemma H22 (i j a b k l c f) : Hm K h W e (exc K D i j a b) (exc K D k l c f) = asy (fun k l c f => asy (fun i j a b => K' h W e i j a b k l c f) i j a b) k l c f := by
  generalize r : asy _ k l c f = R
  --> R : ℝ;  r : asy (fun k l c f => asy (fun i j a b => K' h W e i j a b k l c f) i j a b) k l c f = R
  --> ⊢ ((Hm K h W e) (exc K D i j a b)) (exc K D k l c f) = R
  cid K, d
  subst r; simp only [ite_dl, K', E0, fo, asy, sum_add_distrib, sum_sub_distrib, dl_comm k i, dl_comm k j, dl_comm l i, dl_comm l j, dl_comm c a, dl_comm c b, dl_comm f a, dl_comm f b]; ring
omit d in
def Rs (T : O → O → U → U → ℝ) (i j : O) (a b : U) : ℝ := (asy W (inl i) (inl j) (inr a) (inr b) + asy W (inr a) (inr b) (inl i) (inl j)) / 4 + (T i j a b * (E0 h W e / 4) + (∑ c, T i j c b * (fo h W (inr a) (inr c) / 2))
  - (∑ k, T k j a b * (fo h W (inl k) (inl i) / 2)) + (∑ c, ∑ d, T i j c d * (W (inr a) (inr b) (inr c) (inr d) / 2)) + (∑ k, ∑ l, T k l a b * (W (inl k) (inl l) (inl i) (inl j) / 2)) + ∑ k, ∑ c, T k j c b * asy W (inl k) (inr a) (inr c) (inl i))
lemma Hcid {T : O → O → U → U → ℝ} (t1 : ∀ i j a b, T j i a b = - T i j a b) (t2 : ∀ i j a b, T i j b a = - T i j a b) {Φ} (hΦ : Φ = D + (1/4:ℝ) • ∑ i, ∑ j, ∑ a, ∑ b, T i j a b • exc K D i j a b) :
    Hm K h W e Φ Φ = E0 h W e + QT T (Rs h W e T) := by
  generalize hx : (∑ i, ∑ j, ∑ a, ∑ b, T i j a b • exc K D i j a b) = x at hΦ
  --> x : V 10;  hx : ∑ i, ∑ j, ∑ a, ∑ b, T i j a b • exc K D i j a b = x;  hΦ : Φ = D + (1 / 4) • x
  have l (v) : Hm K h W e x v = QT T fun i j a b => Hm K h W e (exc K D i j a b) v := by simp only [← hx, QT, LinearMap.map_sum₂, LinearMap.map_smul₂, smul_eq_mul]
  have r (v) : Hm K h W e v x = QT T fun i j a b => Hm K h W e v (exc K D i j a b) := by simp only [← hx, QT, map_sum, map_smul, smul_eq_mul]
  have q : Hm K h W e x x = QT T (asy fun i j a b => 4 * QT T (K' h W e i j a b)) := by
    rw [l]; congr 1; ext i j a b; rw [r]; simp only [H22 h W e d]; rw [QT_asy t1 t2]; /-> i j : O;  a b : U  ⊢ (4 * QT T fun k l c f => asy (fun i j a b => K' h W e i j a b k l c f) i j a b) = asy (fun i j a b => 4 * QT T (K' h W e i j a b)) i j a b -/ simp only [QT, asy, mul_add, mul_sub, sum_add_distrib, sum_sub_distrib]
  have s (i j a b) : Rs h W e T i j a b = (asy W (inl i) (inl j) (inr a) (inr b) + asy W (inr a) (inr b) (inl i) (inl j)) / 4 + QT T (K' h W e i j a b) := by
    simp only [Rs, QT, K', mul_add, mul_sub, sum_add_distrib, sum_sub_distrib]; dlt
  rw [QT_asy t1 t2] at q
  --> q : ((Hm K h W e) x) x = 4 * QT T fun i j a b => 4 * QT T (K' h W e i j a b)
  lins [hΦ, q, l D, r D, H00 h W e d, H02 h W e d, H20 h W e d]
  --> ⊢ (E0 h W e + 1 / 4 * QT T fun i j a b => asy W (inr a) (inr b) (inl i) (inl j)) + 1 / 4 * ((QT T fun i j a b => asy W (inl i) (inl j) (inr a) (inr b)) + 1 / 4 * (4 * QT T fun i j a b => 4 * QT T (K' h W e i j a b))) = E0 h W e + QT T (Rs h W e T)
  conv_rhs => rw [QT]; simp only [s]
  --> ⊢ … = E0 h W e + ∑ x, ∑ x_1, ∑ x_2, ∑ x_3, T x x_1 x_2 x_3 * ((asy W (inl x) (inl x_1) (inr x_2) (inr x_3) + asy W (inr x_2) (inr x_3) (inl x) (inl x_1)) / 4 + QT T (K' h W e x x_1 x_2 x_3))
  obtain ⟨Y, hY⟩ : ∃ Y : O → O → U → U → ℝ, ∀ i j a b, QT T (K' h W e i j a b) = Y i j a b := ⟨_, fun _ _ _ _ => rfl⟩
  simp only [hY]; simp only [QT, mul_add, ← mul_div_assoc, sum_add_distrib, ← sum_div, mul_left_comm _ (4:ℝ), ← mul_sum]; ring
omit d
section
variable (nv : ℕ) (h : ℕ → ℕ → ℝ) (v t : ℕ → ℕ → ℕ → ℕ → ℝ) (e : ℝ)
def cE : ℝ := (∑ m ∈ range 5, 2 * h m m) + ∑ m ∈ range 5, ∑ n ∈ range 5, (2 * v m m n n - v m n n m)
def cF (p q : ℕ) : ℝ := h p q + ∑ m ∈ range 5, (2 * v p q m m - v p m q m)
def cA (i j a b : ℕ) : ℝ := v (5+a) i (5+b) j + t i j a b * ((e + cE h v) / 2) + (∑ c ∈ range nv, t i j c b * cF h v (5+a) (5+c)) - (∑ k ∈ range 5, t k j a b * cF h v k i)
  + (∑ c ∈ range nv, ∑ d ∈ range nv, t i j c d * v (5+a) (5+c) (5+b) (5+d)) / 2 + (∑ k ∈ range 5, ∑ l ∈ range 5, t k l a b * v k i l j) / 2 - ∑ k ∈ range 5, ∑ c ∈ range nv, t k j c b * v (5+a) (5+c) k i
def cB (i j a b : ℕ) : ℝ := ∑ k ∈ range 5, ∑ c ∈ range nv, (2 * t k j c b - t k j b c) * v (5+a) i (5+c) k
def cT : ℝ := e + cE h v + ∑ i ∈ range 5, ∑ j ∈ range 5, ∑ a ∈ range nv, ∑ b ∈ range nv,
  ((2 * t i j a b - t i j b a) * (cA nv h v t e i j a b - (∑ k ∈ range 5, ∑ c ∈ range nv, t k j c b * v (5+a) (5+c) k i) + 2 * cB nv v t i j a b) + (2 * t i j b a - t i j a b) * (cA nv h v (fun i j a b => t i j b a) e i j a b - (∑ k ∈ range 5, ∑ c ∈ range nv, t k j b c * v (5+a) (5+c) k i) - v (5+a) i (5+b) j + v (5+a) j (5+b) i))
abbrev SO := Fin 5 × Fin 2 ⊕ Fin nv × Fin 2
variable {nv}
def ob : SO nv → ℕ := Sum.elim (·.1) (5 + ·.1)
def sn : SO nv → Fin 2 := Sum.elim (·.2) (·.2)
def sh (p q : SO nv) : ℝ := dl (sn p) (sn q) * h (ob p) (ob q)
def sW (p q r s : SO nv) : ℝ := dl (sn p) (sn r) * dl (sn q) (sn s) * (v (ob p) (ob r) (ob q) (ob s) / 2)
def sT (i j : Fin 5 × Fin 2) (a b : Fin nv × Fin 2) : ℝ := dl i.2 a.2 * dl j.2 b.2 * t i.1 j.1 a.1 b.1 - dl i.2 b.2 * dl j.2 a.2 * t i.1 j.1 b.1 a.1
lemma cid_spin (v1 : ∀ p q r s, v p q r s = v r s p q) (v2 : ∀ p q r s, v p q r s = v q p r s) : E0 (sh h) (sW (nv := nv) v) e + QT (sT t) (Rs (sh h) (sW (nv := nv) v) e (sT t)) = cT nv h v t e := by
  have v3 (p q r s) : v p q r s = v p q s r := by rw [v1, v2, v1]
  have as (p q r s : SO nv) : asy (sW v) p q r s = dl (sn p) (sn r) * dl (sn q) (sn s) * v (ob p) (ob r) (ob q) (ob s) - dl (sn p) (sn s) * dl (sn q) (sn r) * v (ob p) (ob s) (ob q) (ob r) := by
    simp only [asy, sW, v1 (ob q) _ (ob p)]; /-> ⊢ dl (sn p) (sn r) * dl (sn q) (sn s) * (v (ob p) (ob r) (ob q) (ob s) / 2) - dl (sn q) (sn r) * dl (sn p) (sn s) * (v (ob p) (ob s) (ob q) (ob r) / 2) - dl (sn p) (sn s) * dl (sn q) (sn r) * (v (ob p) (ob s) (ob q) (ob r) / 2) + dl (sn q) (sn s) * dl (sn p) (sn r) * (v (ob p) (ob r) (ob q) (ob s) / 2) = … -/ ring
  have e0 : E0 (sh h) (sW (nv := nv) v) e = e + cE h v := by
    simp only [E0, cE, sum_range, sh, sW, ob, sn, elim_inl, add_assoc e]; spins; simp only [← sum_add_distrib]; congr! 2; lins [dl_self, dl01, dl10]; congr 1; ring; congr! 1; /-> x✝¹ : Fin 5;  a✝¹ : x✝¹ ∈ univ;  x✝ : Fin 5;  a✝ : x✝ ∈ univ  ⊢ v ↑x✝¹ ↑x✝¹ ↑x✝ ↑x✝ / 2 - v ↑x✝¹ ↑x✝ ↑x✝ ↑x✝¹ / 2 + v ↑x✝¹ ↑x✝¹ ↑x✝ ↑x✝ / 2 + (v ↑x✝¹ ↑x✝¹ ↑x✝ ↑x✝ / 2 + (v ↑x✝¹ ↑x✝¹ ↑x✝ ↑x✝ / 2 - v ↑x✝¹ ↑x✝ ↑x✝ ↑x✝¹ / 2)) = 2 * v ↑x✝¹ ↑x✝¹ ↑x✝ ↑x✝ - v ↑x✝¹ ↑x✝ ↑x✝ ↑x✝¹ -/ ring
  have f (p q : SO nv) : fo (sh h) (sW v) p q = dl (sn p) (sn q) * cF h v (ob p) (ob q) := by
    simp only [fo, as, cF, sum_range, sh, mul_add, mul_sum]; spins; congr! 2 with m
    --> m : Fin 5;  a✝ : m ∈ univ  ⊢ (long)
    generalize sn p = σ; generalize sn q = τ; generalize ob q = q
    --> σ τ : Fin 2;  q : ℕ  ⊢ (long)
    fin_cases σ <;> fin_cases τ <;> simp [sn, ob, dl, v3 _ _ m q] <;> ring
  simp only [cT, e0, QT]; congr 1; simp only [sum_range]; spins; simp only [← sum_add_distrib]
  refine sum_congr rfl fun i _ => sum_congr rfl fun j _ => sum_congr rfl fun a _ => sum_congr rfl fun b _ => ?_
  --> i : Fin 5;  x✝³ : i ∈ univ;  j : Fin 5;  x✝² : j ∈ univ;  a : Fin nv;  x✝¹ : a ∈ univ;  b : Fin nv
  --> x✝ : b ∈ univ  ⊢ (long)
  have r1 (k : Fin 5) (c : Fin nv) : v k (5+c) (5+a) i = v (5+a) i (5+c) k := by rw [v2, v1]
  simp only [Rs, as, f, e0]; simp only [sT, sW, sn, ob, elim_inl, elim_inr, cA, cB, sum_range]; spins
  lins [dl_self, dl01, dl10, zero_div, r1, v1 _ i (5+a) (5+_), v2 i (5+_), v3 _ _ j (5+_), v1 (5+b) i (5+a) j]
  simp only [← mul_div_assoc, sub_mul, mul_sub, neg_mul, mul_neg, sub_div, neg_div, sum_add_distrib, sum_sub_distrib, sum_neg_distrib, ← sum_div, mul_assoc (2:ℝ), ← mul_sum, sum_const_zero]; ring
end
end Z
end

noncomputable section
open MeasureTheory Finset
set_option synthInstance.maxSize 2048
namespace Z
variable {n : ℕ}
lemma tri_sum (k : Fin n → Fin n → ℝ) (h : ∀ i j, k i j = k j i) : ∑ i, ∑ j, k i j = ∑ i, k i i + 2 * ∑ i, ∑ j ∈ Iio i, k i j := …  -- left out, as it's proved elsewhere
lemma cou_perm (π : Equiv.Perm (Fin n)) (x) : coulomb nuclei (x ∘ π) = coulomb nuclei x := by
  have a (x : Fin n → Space) := tri_sum (fun i j => 1 / ‖x i - x j‖) fun i j => by rw [norm_sub_rev]
  --> a : ∀ (x : Fin n → Space), ∑ i, ∑ j, 1 / ‖x i - x j‖ = ∑ i, 1 / ‖x i - x i‖ + 2 * ∑ i, ∑ j < i, 1 / ‖x i - x j‖
  simp only [coulomb, sum_sub_distrib]; congr 1
  --> ⊢ ∑ x_1, ∑ j < x_1, 1 / ‖(x ∘ ⇑π) x_1 - (x ∘ ⇑π) j‖ = ∑ x_1, ∑ j < x_1, 1 / ‖x x_1 - x j‖
  · have b : ∑ i, ∑ j, 1 / ‖(x ∘ π) i - (x ∘ π) j‖ = ∑ i, ∑ j, 1 / ‖x i - x j‖ := Fintype.sum_equiv π _ _ fun _ => Fintype.sum_equiv π _ _ fun _ => rfl
    rw [a, a] at b; /-> b : ∑ i, 1 / ‖(x ∘ ⇑π) i - (x ∘ ⇑π) i‖ + 2 * ∑ i, ∑ j < i, 1 / ‖(x ∘ ⇑π) i - (x ∘ ⇑π) j‖ = ∑ i, 1 / ‖x i - x i‖ + 2 * ∑ i, ∑ j < i, 1 / ‖x i - x j‖ -/ simpa using b
  --> ⊢ ∑ x_1, (List.map (fun n_1 => n_1.1 / ‖(x ∘ ⇑π) x_1 - n_1.2‖) nuclei).sum = ∑ x_1, (List.map (fun n => n.1 / ‖x x_1 - n.2‖) nuclei).sum
  · exact Fintype.sum_equiv π _ _ fun _ => rfl
lemma sm_perm {ψ : (Fin n → Space) → ℝ} (h : Sm ψ) (c : ℝ) (π : Equiv.Perm (Fin n)) : Sm fun x : Fin n → Space => c * ψ (x ∘ π) :=
  contDiff_const.mul (h.comp (f := fun (x : Fin n → Space) i => x (π i)) (by fun_prop))
lemma en_perm {ψ : (Fin n → Space) → ℝ} (h : Sm ψ) (c : ℝ) (π : Equiv.Perm (Fin n)) : en (fun x => c * ψ (x ∘ π)) = c^2 * en ψ := by
  rw [en, en, ← integral_const_mul]; refine (int_perm π fun x => ?_).2
  --> x : Fin n → Space
  --> ⊢ kinetic (fun x => 1) (fun x => c * ψ (x ∘ ⇑π)) x + (coulomb nuclei x + nuclearRepulsion nuclei) * (c * ψ (x ∘ ⇑π)) ^ 2 = c ^ 2 * (kinetic (fun x => 1) ψ (x ∘ ⇑π) + (coulomb nuclei (x ∘ ⇑π) + nuclearRepulsion nuclei) * ψ (x ∘ ⇑π) ^ 2)
  have : kinetic (fun _ => 1) (fun x => c * ψ (x ∘ π)) x = c^2 * kinetic (fun _ => 1) ψ (x ∘ π) := by
    simp only [kinetic, mul_sum]; refine (Fintype.sum_equiv π _ _ fun i => sum_congr rfl fun k _ => ?_).symm
    --> i : Fin n;  k : Fin 3;  x✝ : k ∈ univ
    --> ⊢ c ^ 2 * ((fderiv ℝ ψ (x ∘ ⇑π)) (Pi.single i (EuclideanSpace.single k 1)) ^ 2 / (2 * 1)) = (fderiv ℝ (fun x => c * ψ (x ∘ ⇑π)) x) (Pi.single (π i) (EuclideanSpace.single k 1)) ^ 2 / (2 * 1)
    rw [← (h.d _).lineDeriv_eq_fderiv, ← ((sm_perm h c π).d _).lineDeriv_eq_fderiv, lineDeriv, lineDeriv, deriv_const_mul_field, mul_pow, mul_div_assoc]
    --> ⊢ c ^ 2 * (deriv (fun t => ψ (x ∘ ⇑π + t • Pi.single i (EuclideanSpace.single k 1))) 0 ^ 2 / (2 * 1)) = c ^ 2 * (deriv (fun t => ψ ((x + t • Pi.single (π i) (EuclideanSpace.single k 1)) ∘ ⇑π)) 0 ^ 2 / (2 * 1))
    congr 4; ext t; congr 1; funext j; /-> t : ℝ;  j : Fin n  ⊢ (x ∘ ⇑π + t • Pi.single i (EuclideanSpace.single k 1)) j = ((x + t • Pi.single (π i) (EuclideanSpace.single k 1)) ∘ ⇑π) j -/ simp [Pi.single_apply]
  --> this : kinetic (fun x => 1) (fun x => c * ψ (x ∘ ⇑π)) x = c ^ 2 * kinetic (fun x => 1) ψ (x ∘ ⇑π)
  rw [this, cou_perm]; /-> ⊢ c ^ 2 * kinetic (fun x => 1) ψ (x ∘ ⇑π) + … = c ^ 2 * (kinetic (fun x => 1) ψ (x ∘ ⇑π) + (coulomb nuclei x + nuclearRepulsion nuclei) * ψ (x ∘ ⇑π) ^ 2) -/ ring
lemma nr_perm (ψ : (Fin n → Space) → ℝ) (c : ℝ) (π : Equiv.Perm (Fin n)) : ∫ x : Fin n → Space, (c * ψ (x ∘ π))^2 = c^2 * ∫ x, ψ x ^ 2 := by
  rw [← integral_const_mul]; /-> ⊢ ∫ (x : Fin n → Space), (c * ψ (x ∘ ⇑π)) ^ 2 = ∫ (a : Fin n → Space), c ^ 2 * ψ a ^ 2 -/ exact (int_perm π fun x => mul_pow _ _ _).2
lemma good_cpt {E : Type} [NormedAddCommGroup E] [MeasureSpace E] [BorelSpace E] [IsFiniteMeasureOnCompacts (volume : Measure E)] {f : E → ℝ} (c : Continuous f) (k : HasCompactSupport f) : Good f :=
  ⟨⟨c.measurable, k.exists_bound_of_continuous c⟩, c.integrable_of_hasCompactSupport k⟩
lemma cpt_R {ψ : (Fin n → Space) → ℝ} (k : HasCompactSupport ψ) : ∃ R, ∀ x, ψ x ≠ 0 → ∀ i, x i ∈ Metric.closedBall 0 R := by
  obtain ⟨R, h⟩ := k.isBounded.exists_norm_le
  --> R : ℝ;  h : ∀ x ∈ tsupport ψ, ‖x‖ ≤ R
  exact ⟨R, fun x hx i => by simpa using (norm_le_pi_norm x i).trans (h x (subset_tsupport _ hx))⟩
lemma reg_cpt {ψ : (Fin (n+1) → Space) → ℝ} (h : Sm ψ) (k : HasCompactSupport ψ) : Reg ψ := by
  obtain ⟨R, hR⟩ := cpt_R k; obtain ⟨C, hC⟩ := (good_cpt h.continuous k).1.b
  --> R : ℝ;  hR : ∀ (x : Fin (n + 1) → Space), ψ x ≠ 0 → ∀ (i : Fin (n + 1)), x i ∈ Metric.closedBall 0 R
  --> C : ℝ;  hC : ∀ (x : Fin (n + 1) → Space), |ψ x| ≤ C
  let w := (Metric.closedBall (0 : Space) R).indicator fun _ => (1:ℝ)
  have w0 (y) : 0 ≤ w y := Set.indicator_nonneg (by simp) y
  have g : Good w := ⟨⟨measurable_const.indicator measurableSet_closedBall, 1, fun y => by simp only [w, Set.indicator]; split_ifs <;> simp⟩, (integrable_indicator_iff measurableSet_closedBall).2 (integrableOn_const measure_closedBall_lt_top.ne)⟩
  have p (x : Fin n → Space) : 0 ≤ (∏ i, w (x i)) * C := mul_nonneg (prod_nonneg fun _ _ => w0 _) ((abs_nonneg _).trans (hC 0))
  refine ⟨h, fun v => good_cpt (h.c v) (k.fderiv_apply ℝ v), w, _, g, (good_pi fun _ => g).mulb (.const C), w0, p, fun y x => ?_⟩
  --> y : Space;  x : Fin n → Space  ⊢ |ψ (cs y x)| ≤ w y * ((∏ k, w (x k)) * C)
  by_cases e : ψ (cs y x) = 0
  --> e : ψ (cs y x) = 0
  · rw [e, abs_zero]; /-> ⊢ 0 ≤ w y * ((∏ k, w (x k)) * C) -/ exact mul_nonneg (w0 _) (p _)
  --> e : ¬ψ (cs y x) = 0
  have a : w y = 1 := Set.indicator_of_mem (hR _ e 0) _
  have b (i) : w (x i) = 1 := Set.indicator_of_mem (hR _ e i.succ) _
  simpa [a, b] using hC _
def s0 (i : Fin 10) : Fin 2 := if i.1 < 5 then 0 else 1
lemma s0_eq : ∀ i j, s0 i = s0 j ↔ (i.1 < 5 ↔ j.1 < 5) := by decide
lemma pauli_perm {ψ : (Fin 10 → Space) → ℝ} (h : Pauli 5 ψ) (π : Equiv.Perm (Fin 10)) (e : ∀ i, s0 (π i) = s0 i) (x) : ψ (x ∘ π) = sg π * ψ x := …  -- left out, as it's much like another proof
def Etot (F : FS X 10) : ℝ := (∑ s, en fun y => F.1 (zp y s)) / (10:ℕ).factorial
lemma Ip_zp (F : FS X n) : Ip F F = (∑ s, ∫ y, F.1 (zp y s) ^ 2) / n.factorial := by simp only [Ip_eq, ← pow_two, int_zp F.2.1.sq.2]
lemma antisym (t : Fin n → Fin 2) {ψ : (Fin n → Space) → ℝ} (h : ∀ π : Equiv.Perm (Fin n), (∀ i, t (π i) = t i) → ∀ x, ψ (x ∘ π) = sg π * ψ x) :
    ∃ F : (Fin n → X) → ℝ, Anti F ∧ ∀ s, ∃ (c : ℝ) (π : Equiv.Perm (Fin n)), (s = t → c ≠ 0) ∧ ∀ y, F (zp y s) = c * ψ (y ∘ π) := by
  classical
  refine ⟨fun x => ∑ π : Equiv.Perm (Fin n), sg π * if ∀ i, (x (π i)).2 = t i then ψ fun i => (x (π i)).1 else 0, fun τ x => ?_, fun s => ?_⟩
  --> τ : Equiv.Perm (Fin n);  x : Fin n → X
  --> ⊢ (fun x => ∑ π, sg π * if ∀ (i : Fin n), (x (π i)).2 = t i then ψ fun i => (x (π i)).1 else 0) (x ∘ ⇑τ) = sg τ * (fun x => ∑ π, sg π * if ∀ (i : Fin n), (x (π i)).2 = t i then ψ fun i => (x (π i)).1 else 0) x
  · simp only [mul_sum]; refine Fintype.sum_equiv (Equiv.mulLeft τ) _ _ fun π => ?_
    --> π : Equiv.Perm (Fin n)
    --> ⊢ (sg π * if ∀ (i : Fin n), ((x ∘ ⇑τ) (π i)).2 = t i then ψ fun i => ((x ∘ ⇑τ) (π i)).1 else 0) = sg τ * (sg ((Equiv.mulLeft τ) π) * if ∀ (i : Fin n), (x (((Equiv.mulLeft τ) π) i)).2 = t i then ψ fun i => (x (((Equiv.mulLeft τ) π) i)).1 else 0)
    simp only [Equiv.coe_mulLeft, sg_mul, ← mul_assoc, ← pow_two, sg_sq, one_mul]; /-> ⊢ … = sg π * if ∀ (i : Fin n), (x ((τ * π) i)).2 = t i then ψ fun i => (x ((τ * π) i)).1 else 0 -/ rfl
  --> s : Fin n → Fin 2
  --> ⊢ ∃ c π, (s = t → c ≠ 0) ∧ ∀ (y : Fin n → Space), (fun x => ∑ π, sg π * if ∀ (i : Fin n), (x (π i)).2 = t i then ψ fun i => (x (π i)).1 else 0) (zp y s) = c * ψ (y ∘ ⇑π)
  by_cases e : ∃ τ : Equiv.Perm (Fin n), ∀ i, s (τ i) = t i
  --> e : ∃ τ, ∀ (i : Fin n), s (τ i) = t i
  · obtain ⟨τ, e⟩ := e
    --> τ : Equiv.Perm (Fin n);  e : ∀ (i : Fin n), s (τ i) = t i
    refine ⟨(∑ π : Equiv.Perm (Fin n), if ∀ i, t (π i) = t i then 1 else 0) * sg τ, τ, fun _ => mul_ne_zero (sum_pos' (fun _ _ => by positivity) ⟨1, by simp⟩).ne' (by simp [sg]), fun y => ?_⟩
    --> y : Fin n → Space  ⊢ … = (∑ π, if ∀ (i : Fin n), t (π i) = t i then 1 else 0) * sg τ * ψ (y ∘ ⇑τ)
    rw [sum_mul, sum_mul]; refine (Fintype.sum_equiv (Equiv.mulLeft τ) _ _ fun π => ?_).symm
    --> π : Equiv.Perm (Fin n)
    --> ⊢ (if ∀ (i : Fin n), t (π i) = t i then 1 else 0) * sg τ * ψ (y ∘ ⇑τ) = sg ((Equiv.mulLeft τ) π) * if ∀ (i : Fin n), (zp y s (((Equiv.mulLeft τ) π) i)).2 = t i then ψ fun i => (zp y s (((Equiv.mulLeft τ) π) i)).1 else 0
    simp only [zp, Equiv.coe_mulLeft, Equiv.Perm.mul_apply, e]
    --> ⊢ … = sg (τ * π) * if ∀ (i : Fin n), t (π i) = t i then ψ fun i => y (τ (π i)) else 0
    split_ifs with k
    --> k : ∀ (i : Fin n), t (π i) = t i  ⊢ 1 * sg τ * ψ (y ∘ ⇑τ) = sg (τ * π) * ψ fun i => y (τ (π i))
    · have := h π k (y ∘ τ); simp only [Function.comp_def] at this ⊢; rw [this, sg_mul]; /-> this : (ψ fun x => y (τ (π x))) = sg π * ψ fun x => y (τ x)  ⊢ (1 * sg τ * ψ fun x => y (τ x)) = sg τ * sg π * (sg π * ψ fun x => y (τ x)) -/ linear_combination -(sg τ * ψ fun x => y (τ x)) * sg_sq π
    --> k : ¬∀ (i : Fin n), t (π i) = t i  ⊢ 0 * sg τ * ψ (y ∘ ⇑τ) = sg (τ * π) * 0
    · simp
  --> e : ¬∃ τ, ∀ (i : Fin n), s (τ i) = t i
  · exact ⟨0, 1, fun k => (e ⟨1, by simp [k]⟩).elim, fun y => by rw [zero_mul]; /-> y : Fin n → Space  ⊢ (fun x => ∑ π, sg π * if ∀ (i : Fin n), (x (π i)).2 = t i then ψ fun i => (x (π i)).1 else 0) (zp y s) = 0 -/ exact sum_eq_zero fun π _ => mul_eq_zero_of_right _ (if_neg fun k => e ⟨π, k⟩)⟩
def LowB (L : ℝ) : Prop := ∀ ψ, (molecule 10 5 nuclei).IsState ψ → L ≤ en ψ
lemma low_of {L} (H : ∀ F : FS X 10, Rg F → (∀ σ x, Hc (s1 F.1 σ x)) → Ip F F = 1 → L ≤ Etot F) : LowB L := by
  rintro ψ ⟨sm, cp, pa, nr⟩
  --> ψ : (Fin 10 → Space) → ℝ;  sm : ContDiff ℝ (↑⊤) ψ;  cp : HasCompactSupport ψ
  --> pa : (molecule 10 5 nuclei).Allowed ψ;  nr : ∫ (x : Fin 10 → Space), ψ x ^ 2 = 1  ⊢ L ≤ en ψ
  obtain ⟨F, an, h⟩ := antisym s0 (pauli_perm pa)
  --> F : (Fin 10 → X) → ℝ;  an : Anti F
  --> h : ∀ (s : Fin 10 → Fin 2), ∃ c π, (s = s0 → c ≠ 0) ∧ ∀ (y : Fin 10 → Space), F (zp y s) = c * ψ (y ∘ ⇑π)
  choose c π c0 e using h
  --> c : (Fin 10 → Fin 2) → ℝ;  π : (Fin 10 → Fin 2) → Equiv.Perm (Fin 10)
  --> c0 : ∀ (s : Fin 10 → Fin 2), s = s0 → c s ≠ 0
  --> e : ∀ (s : Fin 10 → Fin 2) (y : Fin 10 → Space), F (zp y s) = c s * ψ (y ∘ ⇑(π s))
  have p : 0 < ∑ s, c s ^ 2 := sum_pos' (fun _ _ => sq_nonneg _) ⟨s0, mem_univ _, sq_pos_iff.2 (c0 _ rfl)⟩
  obtain ⟨r, hr⟩ : ∃ r : ℝ, (∑ s, (r * c s)^2) / (10:ℕ).factorial = 1 := ⟨√((10:ℕ).factorial / ∑ s, c s ^ 2), by
    --> ⊢ (∑ s, (√(↑(Nat.factorial 10) / ∑ s, c s ^ 2) * c s) ^ 2) / ↑(Nat.factorial 10) = 1
    simp only [mul_pow, ← mul_sum]; generalize ∑ s, c s ^ 2 = q at p ⊢; rw [Real.sq_sqrt (by positivity)]; /-> q : ℝ;  p : 0 < q  ⊢ ↑(Nat.factorial 10) / q * q / ↑(Nat.factorial 10) = 1 -/ field_simp⟩
  have e' (s y) : r * F (zp y s) = r * c s * ψ (y ∘ π s) := by rw [e, mul_assoc]
  have k (s) : HasCompactSupport fun y : Fin 10 → Space => r * c s * ψ (y ∘ π s) := (cp.comp_homeomorph (Homeomorph.piCongrLeft (Y := fun _ => Space) (π s)).symm).mul_left
  obtain ⟨Φ, e⟩ : ∃ Φ : FS X 10, ∀ s y, Φ.1 (zp y s) = r * c s * ψ (y ∘ π s) := ⟨⟨fun x => r * F x, good_zp fun s => by simp only [e']; exact good_cpt (sm_perm sm _ _).continuous (k s), fun τ x => by simp only [an τ]; ring⟩, e'⟩
  have rg : Rg Φ := fun s => by simp only [e]; /-> s : Fin (9 + 1) → Fin 2  ⊢ Reg fun y => r * c s * ψ (y ∘ ⇑(π s)) -/ exact reg_cpt (sm_perm sm _ _) (k s)
  refine (H Φ rg (fun σ x => ?_) (by simp only [Ip_zp, e, nr_perm, nr, mul_one, hr])).trans_eq (by simp only [Etot, e, en_perm sm, ← sum_mul]; /-> ⊢ (∑ i, (r * c i) ^ 2) * en ψ / ↑(Nat.factorial 10) = en ψ -/ rw [mul_div_right_comm, hr, one_mul])
  --> σ : Fin 2;  x : Fin 9 → X  ⊢ Hc (s1 (↑Φ) σ x)
  have a := s1_sm (fun s => (rg s).sm) σ x
  --> a : Sm (s1 (↑Φ) σ x)
  obtain ⟨R, hR⟩ := cpt_R (k (cs σ fun i => (x i).2))
  --> R : ℝ
  --> hR : ∀ (x_1 : Fin 10 → Space), r * c (cs σ fun i => (x i).2) * ψ (x_1 ∘ ⇑(π (cs σ fun i => (x i).2))) ≠ 0 → ∀ (i : Fin 10), x_1 i ∈ Metric.closedBall 0 R
  have b : HasCompactSupport (s1 Φ.1 σ x) := .intro (isCompact_closedBall 0 R) fun y hy => by
    --> y : Space;  hy : y ∉ Metric.closedBall 0 R  ⊢ s1 (↑Φ) σ x y = 0
    rw [s1, cs_zp, e]; by_contra z; /-> z : ¬r * c (cs σ fun i => (x i).2) * ψ ((cs y fun i => (x i).1) ∘ ⇑(π (cs σ fun i => (x i).2))) = 0  ⊢ False -/ exact hy (hR _ z 0)
  exact ⟨a, good_cpt a.continuous b, fun k => good_cpt (a.c _) (b.fderiv_apply ℝ _)⟩
def Vr (N E : ℝ) : Prop := (0 < N → ∃ ψ, (molecule 10 5 nuclei).IsState ψ) ∧ ∀ L, LowB L → L * N ≤ E
lemma low_cpt {L} (H : LowB L) {ψ : (Fin 10 → Space) → ℝ} (sm : Sm ψ) (cp : HasCompactSupport ψ) (pa : Pauli 5 ψ) : L * ∫ x, ψ x ^ 2 ≤ en ψ := by
  rcases (integral_nonneg (f := fun x => ψ x ^ 2) (μ := volume) fun x => sq_nonneg _).eq_or_lt with e | e
  --> e : 0 = ∫ (x : Fin 10 → Space), ψ x ^ 2
  · have := (Continuous.ae_eq_iff_eq volume (sm.continuous.pow 2) continuous_const).1 ((integral_eq_zero_iff_of_nonneg (fun x => sq_nonneg (ψ x)) (good_cpt sm.continuous cp).sq.2).1 e.symm)
    --> this : ψ ^ 2 = fun x => Real.zero✝
    obtain rfl : ψ = fun _ => 0 := funext fun x => pow_eq_zero_iff two_ne_zero |>.1 (congrFun this x)
    --> sm : Sm fun x => 0;  cp : HasCompactSupport fun x => 0;  pa : Pauli 5 fun x => 0
    --> e : 0 = ∫ (x : Fin 10 → Space), (fun x => 0) x ^ 2;  this : (fun x => 0) ^ 2 = fun x => Real.zero✝
    --> ⊢ L * ∫ (x : Fin 10 → Space), (fun x => 0) x ^ 2 ≤ en fun x => 0
    simp [en, kinetic]
  --> e : 0 < ∫ (x : Fin 10 → Space), ψ x ^ 2
  have := H (fun x => (√(∫ x, ψ x ^ 2))⁻¹ * ψ (x ∘ (1 : Equiv.Perm (Fin 10)))) ⟨sm_perm sm _ _, cp.mul_left, fun i j a b x => by simp [pa i j a b], by rw [nr_perm, inv_pow, Real.sq_sqrt e.le, inv_mul_cancel₀ e.ne']⟩
  --> this : L ≤ en fun x => (√(∫ (x : Fin 10 → Space), ψ x ^ 2))⁻¹ * ψ (x ∘ ⇑1)
  rwa [en_perm sm, inv_pow, Real.sq_sqrt e.le, inv_mul_eq_div, le_div_iff₀ e] at this
def CI (F : ℝ → (Fin n → Space) → ℝ) : Prop := (∀ c, Integrable (F c)) ∧ Continuous fun c => ∫ x, F c x
lemma CI.add {F G : ℝ → (Fin n → Space) → ℝ} (h : CI F) (k : CI G) : CI fun c x => F c x + G c x :=
  ⟨fun c => (h.1 c).add (k.1 c), (h.2.add k.2).congr fun c => (integral_add (h.1 c) (k.1 c)).symm⟩
lemma CI.sum {m} {F : Fin m → ℝ → (Fin n → Space) → ℝ} (h : ∀ i, CI (F i)) : CI fun c x => ∑ i, F i c x :=
  ⟨fun c => integrable_finset_sum _ fun i _ => (h i).1 c, (continuous_finset_sum univ fun i _ => (h i).2).congr fun c => (integral_finset_sum _ fun i _ => (h i).1 c).symm⟩
lemma CI.mk {θ g : (Fin n → Space) → ℝ} (c : Continuous θ) (k : HasCompactSupport θ) (i : Integrable g) (m : ℕ) : CI fun c x => c^m * (θ (c • x) * g x) := by
  obtain ⟨C, hC⟩ := k.exists_bound_of_continuous c
  --> C : ℝ;  hC : ∀ (x : Fin n → Space), ‖θ x‖ ≤ C
  have j (r : ℝ) := ((good_cpt c k).1.cmp (k := fun x : Fin n → Space => r • x) (by fun_prop)).imul i
  --> j : ∀ (r : ℝ), Integrable (fun x => θ (r • x) * g x) volume
  refine ⟨fun r => (j r).const_mul _, ?_⟩; simp only [integral_const_mul]
  --> ⊢ Continuous fun c => c ^ m * ∫ (a : Fin n → Space), θ (c • a) * g a
  exact (continuous_pow m).mul (continuous_of_dominated (fun r => (j r).1) (fun r => ae_of_all _ fun x => by rw [norm_mul]; exact mul_le_mul_of_nonneg_right (hC _) (norm_nonneg _)) (i.norm.const_mul C) (ae_of_all _ fun x => by fun_prop))
lemma low_reg {L} (H : LowB L) {ψ : (Fin 10 → Space) → ℝ} (rg : Reg ψ) (g : Good ψ) (iv : Integrable fun y => (coulomb nuclei y + nuclearRepulsion nuclei) * ψ y ^ 2)
    (π : Equiv.Perm (Fin 10)) (pa : Pauli 5 fun x => ψ (x ∘ π)) : L * ∫ x, ψ x ^ 2 ≤ en ψ := by
  obtain ⟨η, s, k, z, sy⟩ : ∃ η : (Fin 10 → Space) → ℝ, Sm η ∧ HasCompactSupport η ∧ η 0 = 1 ∧ ∀ (π : Equiv.Perm (Fin 10)) x, η (x ∘ π) = η x := by
    let b : ContDiffBump (0 : Space) := ⟨1, 2, one_pos, one_lt_two⟩
    refine ⟨fun x => ∏ i, b (x i), contDiff_prod fun i _ => b.contDiff.comp (by fun_prop), .intro (isCompact_univ_pi fun _ => b.hasCompactSupport) fun x hx => ?_, prod_eq_one fun _ _ => b.one_of_mem_closedBall (by simp [b]), fun π x => Fintype.prod_equiv π _ _ fun _ => rfl⟩
    --> x : Fin 10 → Space;  hx : x ∉ Set.univ.pi fun x => tsupport ↑b  ⊢ ∏ i, ↑b (x i) = 0
    contrapose! hx; /-> hx : ∏ i, ↑b (x i) ≠ 0  ⊢ x ∈ Set.univ.pi fun x => tsupport ↑b -/ exact fun i _ => subset_tsupport _ (prod_ne_zero_iff.1 hx i (mem_univ _))
  have c := s.continuous
  --> c : Continuous η
  have ss (r : ℝ) : Sm fun x => η (r • x) := s.comp (by fun_prop)
  have d (r : ℝ) (x v) : fderiv ℝ (fun x => η (r • x) * ψ x) x v = η (r • x) * fderiv ℝ ψ x v + ψ x * (r * fderiv ℝ η (r • x) v) := by
    rw [fderiv_fun_mul ((ss r).d x) (rg.sm.d x), fderiv_comp_smul]; /-> ⊢ (η (r • x) • fderiv ℝ ψ x + ψ x • r • fderiv ℝ η (r • x)) v = … -/ rfl
  have A (v) := ((CI.mk (c.mul c) k.mul_left ((rg.dg v).sq.2.div_const 2) 0).add (CI.mk ((s.c v).mul c) k.mul_left (g.mulb (rg.dg v).1).2 1)).add (CI.mk ((s.c v).mul (s.c v)) (k.fderiv_apply ℝ v).mul_left (g.sq.2.div_const 2) 2)
  --> A : ∀ (v : Fin (9 + 1) → Space), CI fun c x => c ^ 0 * ((η * η) (c • x) * ((fderiv ℝ ψ x) v ^ 2 / 2)) + c ^ 1 * (((fun x => (fderiv ℝ η x) v) * η) (c • x) * (ψ x * (fderiv ℝ ψ x) v)) + c ^ 2 * (((fun x => (fderiv ℝ η x) v) * fun x => (fderiv ℝ η x) v) (c • x) * (ψ x ^ 2 / 2))
  have cE : Continuous fun r : ℝ => en fun x => η (r • x) * ψ x := ((CI.sum fun i => CI.sum fun k => A (Pi.single i (ek k))).add (CI.mk (c.mul c) k.mul_left iv 0)).2.congr fun r => by
    --> r : ℝ  ⊢ (long)
    unfold en kinetic; congr 1; ext x; simp only [d, ek, Pi.mul_apply]; congr 1
    --> x : Fin 10 → Space  ⊢ (long)
    · exact sum_congr rfl fun _ _ => sum_congr rfl fun _ _ => by ring
    --> x : Fin 10 → Space
    --> ⊢ r ^ 0 * (η (r • x) * η (r • x) * ((coulomb nuclei x + nuclearRepulsion nuclei) * ψ x ^ 2)) = (coulomb nuclei x + nuclearRepulsion nuclei) * (η (r • x) * ψ x) ^ 2
    · ring
  have cN : Continuous fun r : ℝ => L * ∫ x, (η (r • x) * ψ x)^2 := continuous_const.mul ((CI.mk (c.mul c) k.mul_left g.sq.2 0).2.congr fun r => by congr 1; ext x; simp only [Pi.mul_apply]; /-> r : ℝ;  x : Fin 10 → Space  ⊢ r ^ 0 * (η (r • x) * η (r • x) * ψ x ^ 2) = (η (r • x) * ψ x) ^ 2 -/ ring)
  have := le_on_closure (s := {0}ᶜ) (fun r hr => ?_) cN.continuousOn cE.continuousOn (x := 0) (by simp)
  --> this : L * ∫ (x : Fin 10 → Space), (η (0 • x) * ψ x) ^ 2 ≤ en fun x => η (0 • x) * ψ x
  · simpa [z] using this
  --> r : ℝ;  hr : r ∈ {0}ᶜ
  --> ⊢ L * ∫ (x : Fin 10 → Space), (η (r • x) * ψ x) ^ 2 ≤ en fun x => η (r • x) * ψ x
  have sm : Sm fun x => η (r • x) * ψ x := ContDiff.mul (ss r) rg.sm
  have := low_cpt H (sm_perm sm 1 π) (((k.comp_smul hr).mul_right (f' := ψ)).comp_homeomorph (Homeomorph.piCongrLeft (Y := fun _ => Space) π).symm).mul_left fun i j a b x => by
    --> i j : Fin 10;  a : i ≠ j;  b : ↑i < 5 ↔ ↑j < 5;  x : Fin 10 → Space
    --> ⊢ 1 * (η (r • (x ∘ ⇑(Equiv.swap i j)) ∘ ⇑π) * ψ ((x ∘ ⇑(Equiv.swap i j)) ∘ ⇑π)) = -(1 * (η (r • x ∘ ⇑π) * ψ (x ∘ ⇑π)))
    have e (π : Equiv.Perm (Fin 10)) (x : Fin 10 → Space) : η (r • x ∘ π) = η (r • x) := sy π (r • x)
    have := pa i j a b x
    --> this : (fun x => ψ (x ∘ ⇑π)) (x ∘ ⇑(Equiv.swap i j)) = -(fun x => ψ (x ∘ ⇑π)) x
    simp only at this; simp only [e, this]; /-> this : ψ ((x ∘ ⇑(Equiv.swap i j)) ∘ ⇑π) = -ψ (x ∘ ⇑π)  ⊢ 1 * (η (r • x) * -ψ (x ∘ ⇑π)) = -(1 * (η (r • x) * ψ (x ∘ ⇑π))) -/ ring
  --> this : L * ∫ (x : Fin 10 → Space), (1 * (η (r • x ∘ ⇑π) * ψ (x ∘ ⇑π))) ^ 2 ≤ en fun x => 1 * (η (r • x ∘ ⇑π) * ψ (x ∘ ⇑π))
  rwa [en_perm sm, nr_perm fun x => η (r • x) * ψ x, one_pow, one_mul, one_mul] at this
lemma low_spin {L} (H : LowB L) {F : FS X 10} (rg : Rg F) (h : ∀ x, ∑ i, ((x i).2.1 : ℤ) ≠ 5 → F.1 x = 0) : L * Ip F F ≤ Etot F := by
  rw [Ip_zp, Etot, ← mul_div_assoc, mul_sum]; refine div_le_div_of_nonneg_right (sum_le_sum fun s _ => ?_) (by positivity)
  --> s : Fin 10 → Fin 2;  x✝ : s ∈ univ
  --> ⊢ L * ∫ (y : Fin 10 → Space), ↑F (zp y s) ^ 2 ≤ en fun y => ↑F (zp y s)
  by_cases e : ∑ i, ((s i).1 : ℤ) = 5
  swap; /-> e : ¬∑ i, ↑↑(s i) = 5 -/ simp [fun y => h (zp y s) e, en, kinetic]
  --> e : ∑ i, ↑↑(s i) = 5
  have c (σ) : Fintype.card {i // s i = σ} = Fintype.card {i // s0 i = σ} := by
    have a : Fintype.card {i // s0 i = σ} = 5 := by revert σ; /-> ⊢ ∀ (σ : Fin 2), Fintype.card { i // s0 i = σ } = 5 -/ decide
    have b : ∀ τ σ : Fin 2, (if τ = σ then 1 else 0 : ℤ) = 1 - σ.1 + (2 * σ.1 - 1) * τ.1 := by decide
    rw [a, Fintype.card_subtype, card_filter, ← Nat.cast_inj (R := ℤ)]; push_cast; simp only [b, sum_add_distrib, ← mul_sum, e]; simp; /-> ⊢ 10 - 10 * ↑↑σ + (2 * ↑↑σ - 1) * 5 = 5 -/ ring
  obtain ⟨π, hπ⟩ : ∃ π : Equiv.Perm (Fin 10), ∀ i, s0 (π i) = s i := ⟨_, Equiv.ofFiberEquiv_map fun σ => Fintype.equivOfCardEq (c σ)⟩
  refine low_reg H (rg s) ⟨F.2.1.1.cmp (by unfold zp; fun_prop), ible_zp F.2.1.2 s⟩ (rg.energy.1 s) π fun i j a b x => ?_
  --> i j : Fin 10;  a : i ≠ j;  b : ↑i < 5 ↔ ↑j < 5;  x : Fin 10 → Space
  --> ⊢ (fun x => ↑F (zp (x ∘ ⇑π) s)) (x ∘ ⇑(Equiv.swap i j)) = -(fun x => ↑F (zp (x ∘ ⇑π) s)) x
  have := F.2.2 (π⁻¹ * Equiv.swap i j * π) (zp (x ∘ π) s)
  --> this : ↑F (zp (x ∘ ⇑π) s ∘ ⇑(π⁻¹ * Equiv.swap i j * π)) = sg (π⁻¹ * Equiv.swap i j * π) * ↑F (zp (x ∘ ⇑π) s)
  rw [sg_mul, sg_mul, mul_right_comm (sg π⁻¹), ← sg_mul, inv_mul_cancel, ← sg_mul, one_mul, sg_swap a, neg_one_mul] at this
  --> this : ↑F (zp (x ∘ ⇑π) s ∘ ⇑(π⁻¹ * Equiv.swap i j * π)) = -↑F (zp (x ∘ ⇑π) s)
  simp only [← this]; refine congrArg F.1 ?_; funext k; /-> k : Fin 10  ⊢ zp ((x ∘ ⇑(Equiv.swap i j)) ∘ ⇑π) s k = (zp (x ∘ ⇑π) s ∘ ⇑(π⁻¹ * Equiv.swap i j * π)) k -/ simp [zp, ← hπ, Equiv.apply_swap_eq_self ((s0_eq _ _).2 b)]

lemma Reg.add {f g : (Fin (n+1) → Space) → ℝ} (h : Reg f) (k : Reg g) : Reg fun x => f x + g x := by
  obtain ⟨w, G, a, b, c, d, e⟩ := h.dom; obtain ⟨w', G', a', b', c', d', e'⟩ := k.dom
  --> w : Space → ℝ;  G : (Fin n → Space) → ℝ;  a : Good w;  b : Good G;  c : ∀ (y : Space), 0 ≤ w y
  --> d : ∀ (x : Fin n → Space), 0 ≤ G x;  e : ∀ (y : Space) (x : Fin n → Space), |f (cs y x)| ≤ w y * G x
  --> w' : Space → ℝ;  G' : (Fin n → Space) → ℝ;  a' : Good w';  b' : Good G';  c' : ∀ (y : Space), 0 ≤ w' y
  --> d' : ∀ (x : Fin n → Space), 0 ≤ G' x
  --> e' : ∀ (y : Space) (x : Fin n → Space), |g (cs y x)| ≤ w' y * G' x
  refine ⟨ContDiff.add h.sm k.sm, fun v => ?_, _, _, a.add a', b.add b', fun y => add_nonneg (c y) (c' y), fun y => add_nonneg (d y) (d' y), fun y x => (abs_add_le _ _).trans ?_⟩
  --> v : Fin (n + 1) → Space  ⊢ Good fun x => (fderiv ℝ (fun x => f x + g x) x) v
  · simp only [fderiv_fun_add (h.sm.d _) (k.sm.d _)]; /-> ⊢ Good fun x => (fderiv ℝ f x + fderiv ℝ g x) v -/ exact (h.dg v).add (k.dg v)
  --> y : Space;  x : Fin n → Space  ⊢ |f (cs y x)| + |g (cs y x)| ≤ (w y + w' y) * (G x + G' x)
  · linarith [e y x, e' y x, mul_nonneg (c y) (d' x), mul_nonneg (c' y) (d x)]
lemma Reg.cmul {f : (Fin (n+1) → Space) → ℝ} (h : Reg f) (r : ℝ) : Reg fun x => r * f x := by
  obtain ⟨w, G, a, b, c, d, e⟩ := h.dom
  --> w : Space → ℝ;  G : (Fin n → Space) → ℝ;  a : Good w;  b : Good G;  c : ∀ (y : Space), 0 ≤ w y
  --> d : ∀ (x : Fin n → Space), 0 ≤ G x;  e : ∀ (y : Space) (x : Fin n → Space), |f (cs y x)| ≤ w y * G x
  refine ⟨contDiff_const.mul h.sm, fun v => ?_, _, _, .bmul (.const |r|) a, b, fun y => mul_nonneg (abs_nonneg _) (c y), d, fun y x => ?_⟩
  --> v : Fin (n + 1) → Space  ⊢ Good fun x => (fderiv ℝ (fun x => r * f x) x) v
  · simp only [fderiv_const_mul (h.sm.d _)]; /-> ⊢ Good fun x => (r • fderiv ℝ f x) v -/ exact .bmul (.const r) (h.dg v)
  --> y : Space;  x : Fin n → Space  ⊢ |r * f (cs y x)| ≤ |r| * w y * G x
  · rw [abs_mul, mul_assoc]; gcongr; /-> ⊢ |f (cs y x)| ≤ w y * G x -/ apply e
lemma reg_prod {f : Fin (n+1) → Space → ℝ} (h : ∀ i, Hc (f i)) : Reg fun x => ∏ i, f i (x i) := by
  have ab (i) : Good fun y => |f i y| := ⟨⟨(h i).g.1.m.abs, by simpa using (h i).g.1.b⟩, (h i).g.2.abs⟩
  refine ⟨contDiff_prod fun i _ => (h i).s.comp (by fun_prop), fun v => ?_, _, _, ab 0, good_pi fun i => ab i.succ, fun _ => abs_nonneg _, fun _ => by positivity, fun y x => by simp [Fin.prod_univ_succ, abs_prod]⟩
  --> v : Fin (n + 1) → Space  ⊢ Good fun x => (fderiv ℝ (fun x => ∏ i, f i (x i)) x) v
  have d (i) (u : Space) : Good fun y => fderiv ℝ (f i) y u := by
    have : u = ∑ k, u k • ek k := by ext j; /-> j : Fin 3  ⊢ u.ofLp j = (∑ k, u.ofLp k • ek k).ofLp j -/ simp [ek, Pi.single_apply]
    rw [this]; simp only [map_sum, map_smul]; /-> ⊢ Good fun y => ∑ x, u.ofLp x • (fderiv ℝ (f i) y) (ek x) -/ exact Good.sum _ fun k => .bmul (.const _) ((h i).d k)
  convert Good.sum univ fun i => good_pi (f := fun j y => if j = i then fderiv ℝ (f i) y (v i) else f j y) fun j => by split_ifs; exacts [d _ _, (h j).g] using 2 with x
  --> x : Fin (n + 1) → Space
  --> ⊢ (fderiv ℝ (fun x => ∏ i, f i (x i)) x) v = ∑ i, ∏ k, if k = i then (fderiv ℝ (f i) (x k)) (v i) else f k (x k)
  have := HasFDerivAt.finset_prod (u := univ) (g := fun i (x : Fin (n+1) → Space) => f i (x i)) fun i _ => ((h i).s.d (x i)).hasFDerivAt.comp x (hasFDerivAt_apply (𝕜 := ℝ) i x)
  --> this : HasFDerivAt (fun x => ∏ i, f i (x i)) (∑ i, (∏ j ∈ univ.erase i, f j (x j)) • fderiv ℝ (f i) (x i) ∘SL ContinuousLinearMap.proj i) x
  rw [this.fderiv, ContinuousLinearMap.sum_apply]; refine sum_congr rfl fun i _ => ?_
  --> i : Fin (n + 1);  x✝ : i ∈ univ
  --> ⊢ ((∏ j ∈ univ.erase i, f j (x j)) • fderiv ℝ (f i) (x i) ∘SL ContinuousLinearMap.proj i) v = …
  rw [← prod_erase_mul univ _ (mem_univ i), if_pos rfl, prod_congr rfl fun j hj => if_neg (ne_of_mem_erase hj)]; /-> ⊢ … = (∏ x_1 ∈ univ.erase i, f x_1 (x x_1)) * (fderiv ℝ (f i) (x i)) (v i) -/ rfl
def hb (f g : Space → ℝ) : ℝ := ∫ y, (gd f g y - Vn y * (f y * g y))
def E4 (K f g f' g' : Space → ℝ) : ℝ := K2 K (fun x => f x * g x) (fun x => f' x * g' x)
lemma cou_ev (x y) : cou (x - y) = cou (y - x) := by simp only [cou, norm_sub_rev]
lemma E4_c1 (K f g f' g') : E4 K f g f' g' = E4 K g f f' g' := by simp only [E4, mul_comm]
lemma E4_c2 (K f g f' g') : E4 K f g f' g' = E4 K f g g' f' := by simp only [E4, mul_comm]
lemma E4_sw {K : Space → ℝ} (h : ∀ x y, K (x - y) = K (y - x)) (f g f' g') : E4 K f g f' g' = E4 K f' g' f g := by
  unfold E4 K2; rw [Measure.volume_eq_prod, ← integral_prod_swap]; congr 1; ext z; simp only [Prod.swap, h z.2]; /-> z : Space × Space  ⊢ K (z.1 - z.2) * (f z.2 * g z.2 * (f' z.1 * g' z.1)) = K (z.1 - z.2) * (f' z.1 * g' z.1 * (f z.2 * g z.2)) -/ ring
lemma BK_ten (K f g f' g') : BK K (ten f f') (ten g g') = E4 K f g f' g' := by unfold BK E4 K2 ten; congr 1; ext; /-> x✝ : Space × Space  ⊢ K (x✝.1 - x✝.2) * (f x✝.1 * f' x✝.2 * (g x✝.1 * g' x✝.2)) = K (x✝.1 - x✝.2) * ((fun x => f x * g x) x✝.1 * (fun x => f' x * g' x) x✝.2) -/ ring
lemma Vn_i {f} (h : Good f) : Integrable fun y => Vn y * f y := by
  simp only [Vn, sum_mul, mul_assoc]; /-> ⊢ Integrable (fun y => ∑ x ∈ range 7, nZ x * (cou (y - nR x) * f y)) volume -/ exact integrable_finset_sum _ fun A _ => (ker_cou.i1 h _).const_mul _
lemma BK_i {K f g} {F : Space × Space → ℝ} (k : Ker K) (hf : Good f) (hg : Good g) (b : Bd F) : Integrable fun z => K (z.1 - z.2) * (ten f g z * F z) := by
  simpa only [mul_assoc, ten] using b.muli (k.i2 hf hg)
lemma int_qf {α ι κ : Type} [MeasureSpace α] {s : Finset ι} {t : Finset κ} {f : ι → κ → α → ℝ} {F : α → ℝ} {c : ι → κ → ℝ} (h : ∀ i j, Integrable (f i j)) (e : ∀ x, F x = ∑ i ∈ s, ∑ j ∈ t, c i j * f i j x) : ∫ x, F x = ∑ i ∈ s, ∑ j ∈ t, c i j * ∫ x, f i j x := by
  simp only [e, ← integral_const_mul, ← sum_product']; /-> ⊢ ∫ (x : α), ∑ x_1 ∈ s ×ˢ t, c x_1.1 x_1.2 * f x_1.1 x_1.2 x = ∑ x ∈ s ×ˢ t, ∫ (a : α), c x.1 x.2 * f x.1 x.2 a -/ exact integral_finset_sum _ fun i _ => (h _ _).const_mul _
lemma Lf.eq {A S : Type} [Fintype S] {sl : S → (Fin n → X) → A} {Q v} (h : Lf sl Q v) {ι : Type} [Fintype ι] (u : ι → FS X n) (c : ι → ι → ℝ) (e : ∀ x, ∑ σ, Q (sl σ x) = ∑ p, ∑ q, c p q * ((u p).1 x * (u q).1 x)) : v = ∑ p, ∑ q, c p q * Ip (u p) (u q) := by
  rw [← h.e, int_qf (fun p q => ((u p).2.1.mulb (u q).2.1.1).2) e]; /-> ⊢ (∑ i, ∑ j, c i j * ∫ (x : Fin n → X), ↑(u i) x * ↑(u j) x) / ↑n.factorial = ∑ p, ∑ q, c p q * (Ip (u p)) (u q) -/ simp only [sum_div, Ip_eq, mul_div_assoc]
section
variable {ι : Type} [Fintype ι] [DecidableEq ι] (φ : ι → Space → ℝ) (sp : ι → Fin 2)
def Sp (n : ℕ) (m : ℤ) : Submodule ℝ ((Fin n → X) → ℝ) := .span ℝ {F | ∃ k : Fin n → ι, ∑ i, ((sp (k i)).1 : ℤ) = m ∧ F = fun x => ∏ i, spn (φ (k i)) (sp (k i)) (x i)}
variable {φ sp} (hφ : ∀ p, Hc (φ p)) (ho : ∀ p q, ∫ y, spn (φ p) (sp p) y * spn (φ q) (sp q) y = dl p q) {m : ℤ}
lemma Sp_cr {F} (h : F ∈ Sp φ sp n m) (p) : cre (spn (φ p) (sp p)) F ∈ Sp φ sp (n+1) (m + (sp p).1) := by
  induction h using Submodule.span_induction with
  --> ⊢ cre (spn (φ p) (sp p)) 0 ∈ Sp φ sp (n + 1) (m + ↑↑(sp p))
  | zero => convert zero_mem (Sp φ sp (n+1) _); ext; /-> x✝ : Fin (n + 1) → X  ⊢ cre (spn (φ p) (sp p)) 0 x✝ = 0 x✝ -/ simp [cre]
  --> G : (Fin n → X) → ℝ
  --> hx✝ : F ∈ Submodule.span ℝ {F | ∃ k, ∑ i, ↑↑(sp (k i)) = m ∧ F = fun x => ∏ i, spn (φ (k i)) (sp (k i)) (x i)}
  --> hy✝ : G ∈ Submodule.span ℝ {F | ∃ k, ∑ i, ↑↑(sp (k i)) = m ∧ F = fun x => ∏ i, spn (φ (k i)) (sp (k i)) (x i)}
  --> a : cre (spn (φ p) (sp p)) F ∈ Sp φ sp (n + 1) (m + ↑↑(sp p))
  --> b : cre (spn (φ p) (sp p)) G ∈ Sp φ sp (n + 1) (m + ↑↑(sp p))
  --> ⊢ cre (spn (φ p) (sp p)) (F + G) ∈ Sp φ sp (n + 1) (m + ↑↑(sp p))
  | add F G _ _ a b => convert add_mem a b; ext; /-> x✝ : Fin (n + 1) → X  ⊢ cre (spn (φ p) (sp p)) (F + G) x✝ = (cre (spn (φ p) (sp p)) F + cre (spn (φ p) (sp p)) G) x✝ -/ simp [cre, mul_add, sum_add_distrib]
  --> c : ℝ
  --> hx✝ : F ∈ Submodule.span ℝ {F | ∃ k, ∑ i, ↑↑(sp (k i)) = m ∧ F = fun x => ∏ i, spn (φ (k i)) (sp (k i)) (x i)}
  --> a : cre (spn (φ p) (sp p)) F ∈ Sp φ sp (n + 1) (m + ↑↑(sp p))
  --> ⊢ cre (spn (φ p) (sp p)) (c • F) ∈ Sp φ sp (n + 1) (m + ↑↑(sp p))
  | smul c F _ a => convert Submodule.smul_mem _ c a; ext; /-> x✝ : Fin (n + 1) → X  ⊢ cre (spn (φ p) (sp p)) (c • F) x✝ = (c • cre (spn (φ p) (sp p)) F) x✝ -/ simp [cre, mul_sum, mul_left_comm]
  | mem F h =>
    --> h : F ∈ {F | ∃ k, ∑ i, ↑↑(sp (k i)) = m ∧ F = fun x => ∏ i, spn (φ (k i)) (sp (k i)) (x i)}
    obtain ⟨k, rfl, rfl⟩ := h
    --> k : Fin n → ι
    --> ⊢ (cre (spn (φ p) (sp p)) fun x => ∏ i, spn (φ (k i)) (sp (k i)) (x i)) ∈ Sp φ sp (n + 1) (∑ i, ↑↑(sp (k i)) + ↑↑(sp p))
    convert (Sp φ sp (n+1) (∑ i, ((sp (k i)).1 : ℤ) + (sp p).1)).sum_mem fun (i : Fin (n+1)) (_ : i ∈ univ) => Submodule.smul_mem _ ((-1:ℝ)^i.1) (Submodule.subset_span ⟨i.insertNth p k, by rw [Fin.sum_univ_succAbove _ i]; simp [add_comm], rfl⟩) using 1
    --> ⊢ … = ∑ i, (-1) ^ ↑i • fun x => ∏ i_1, spn (φ (i.insertNth p k i_1)) (sp (i.insertNth p k i_1)) (x i_1)
    ext x; rw [cre, Finset.sum_apply]; refine sum_congr rfl fun i _ => ?_
    --> x : Fin (n + 1) → X;  i : Fin (n + 1);  x✝ : i ∈ univ
    --> ⊢ (-1) ^ ↑i * (spn (φ p) (sp p) (x i) * ∏ i_1, spn (φ (k i_1)) (sp (k i_1)) (i.removeNth x i_1)) = ((-1) ^ ↑i • …) x
    simp [Fin.prod_univ_succAbove _ i, Fin.removeNth]
lemma Sp_z {F} (h : F ∈ Sp φ sp n m) (x) (e : ∑ i, ((x i).2.1 : ℤ) ≠ m) : F x = 0 := by
  induction h using Submodule.span_induction with
  | mem F h =>
    --> h : F ∈ {F | ∃ k, ∑ i, ↑↑(sp (k i)) = m ∧ F = fun x => ∏ i, spn (φ (k i)) (sp (k i)) (x i)}
    obtain ⟨k, rfl, rfl⟩ := h
    --> k : Fin n → ι;  e : ∑ i, ↑↑(x i).2 ≠ ∑ i, ↑↑(sp (k i))
    --> ⊢ (fun x => ∏ i, spn (φ (k i)) (sp (k i)) (x i)) x = 0
    contrapose! e; refine sum_congr rfl fun i hi => ?_
    --> e : ∏ i, spn (φ (k i)) (sp (k i)) (x i) ≠ 0;  i : Fin n;  hi : i ∈ univ  ⊢ ↑↑(x i).2 = ↑↑(sp (k i))
    have := prod_ne_zero_iff.1 e i hi; simp [spn, dl] at this; /-> this : (x i).2 = sp (k i) ∧ ¬φ (k i) (x i).1 = 0 -/ rw [this.1]
  | _ => simp [*]
include hφ
lemma Sp_reg {F} (h : F ∈ Sp φ sp (n+1) m) (s) : Reg fun y => F (zp y s) := by
  induction h using Submodule.span_induction with
  --> ⊢ Reg fun y => 0 (zp y s)
  | zero => exact reg_cpt contDiff_const .zero
  --> G : (Fin (n + 1) → X) → ℝ
  --> hx✝ : F ∈ Submodule.span ℝ {F | ∃ k, ∑ i, ↑↑(sp (k i)) = m ∧ F = fun x => ∏ i, spn (φ (k i)) (sp (k i)) (x i)}
  --> hy✝ : G ∈ Submodule.span ℝ {F | ∃ k, ∑ i, ↑↑(sp (k i)) = m ∧ F = fun x => ∏ i, spn (φ (k i)) (sp (k i)) (x i)}
  --> a : Reg fun y => F (zp y s);  b : Reg fun y => G (zp y s)  ⊢ Reg fun y => (F + G) (zp y s)
  | add F G _ _ a b => exact a.add b
  --> c : ℝ
  --> hx✝ : F ∈ Submodule.span ℝ {F | ∃ k, ∑ i, ↑↑(sp (k i)) = m ∧ F = fun x => ∏ i, spn (φ (k i)) (sp (k i)) (x i)}
  --> a : Reg fun y => F (zp y s)  ⊢ Reg fun y => (c • F) (zp y s)
  | smul c F _ a => exact a.cmul c
  --> h : F ∈ {F | ∃ k, ∑ i, ↑↑(sp (k i)) = m ∧ F = fun x => ∏ i, spn (φ (k i)) (sp (k i)) (x i)}
  | mem F h => obtain ⟨k, _, rfl⟩ := h; simp only [spn, zp, mul_comm (φ _ _), prod_mul_distrib]; /-> k : Fin (n + 1) → ι;  left✝ : ∑ i, ↑↑(sp (k i)) = m  ⊢ Reg fun y => (∏ x, dl (s x) (sp (k x))) * ∏ x, φ (k x) (y x) -/ exact (reg_prod fun i => hφ (k i)).cmul _
lemma Sp_ex {F} (h : F ∈ Sp φ sp (n+1) m) : ∃ G : ι → (Fin n → X) → ℝ, (∀ p, G p ∈ Sp φ sp n (m - (sp p).1)) ∧ ∀ y x, F (cs y x) = ∑ p, spn (φ p) (sp p) y * G p x := by
  induction h using Submodule.span_induction with
  --> ⊢ ∃ G, … ∧ ∀ (y : X) (x : Fin n → X), 0 (cs y x) = ∑ p, spn (φ p) (sp p) y * G p x
  | zero => exact ⟨0, by simp, by simp⟩
  --> G : (Fin (n + 1) → X) → ℝ
  --> hx✝ : F ∈ Submodule.span ℝ {F | ∃ k, ∑ i, ↑↑(sp (k i)) = m ∧ F = fun x => ∏ i, spn (φ (k i)) (sp (k i)) (x i)}
  --> hy✝ : G ∈ Submodule.span ℝ {F | ∃ k, ∑ i, ↑↑(sp (k i)) = m ∧ F = fun x => ∏ i, spn (φ (k i)) (sp (k i)) (x i)}
  --> a : ∃ G, (∀ (p : ι), G p ∈ Sp φ sp n (m - ↑↑(sp p))) ∧ ∀ (y : X) (x : Fin n → X), F (cs y x) = ∑ p, spn (φ p) (sp p) y * G p x
  --> b : ∃ G_1, (∀ (p : ι), G_1 p ∈ Sp φ sp n (m - ↑↑(sp p))) ∧ ∀ (y : X) (x : Fin n → X), G (cs y x) = ∑ p, spn (φ p) (sp p) y * G_1 p x
  --> ⊢ ∃ G_1, (∀ (p : ι), G_1 p ∈ Sp φ sp n (m - ↑↑(sp p))) ∧ ∀ (y : X) (x : Fin n → X), (F + G) (cs y x) = ∑ p, spn (φ p) (sp p) y * G_1 p x
  | add F G _ _ a b => obtain ⟨G, a, b'⟩ := a; obtain ⟨H, c, d⟩ := b; exact ⟨G + H, fun p => add_mem (a p) (c p), fun y x => by simp [b', d, mul_add, sum_add_distrib]⟩
  --> c : ℝ
  --> hx✝ : F ∈ Submodule.span ℝ {F | ∃ k, ∑ i, ↑↑(sp (k i)) = m ∧ F = fun x => ∏ i, spn (φ (k i)) (sp (k i)) (x i)}
  --> a : ∃ G, (∀ (p : ι), G p ∈ Sp φ sp n (m - ↑↑(sp p))) ∧ ∀ (y : X) (x : Fin n → X), F (cs y x) = ∑ p, spn (φ p) (sp p) y * G p x
  --> ⊢ ∃ G, … ∧ ∀ (y : X) (x : Fin n → X), (c • F) (cs y x) = ∑ p, spn (φ p) (sp p) y * G p x
  | smul c F _ a => obtain ⟨G, a, b⟩ := a; /-> G : ι → (Fin n → X) → ℝ;  a : ∀ (p : ι), G p ∈ Sp φ sp n (m - ↑↑(sp p));  b : ∀ (y : X) (x : Fin n → X), F (cs y x) = ∑ p, spn (φ p) (sp p) y * G p x -/ exact ⟨c • G, fun p => Submodule.smul_mem _ c (a p), fun y x => by simp [b, mul_sum, mul_left_comm]⟩
  | mem F h =>
    --> h : F ∈ {F | ∃ k, ∑ i, ↑↑(sp (k i)) = m ∧ F = fun x => ∏ i, spn (φ (k i)) (sp (k i)) (x i)}
    obtain ⟨k, rfl, rfl⟩ := h
    --> k : Fin (n + 1) → ι
    --> ⊢ ∃ G, (∀ (p : ι), G p ∈ Sp φ sp n (∑ i, ↑↑(sp (k i)) - ↑↑(sp p))) ∧ ∀ (y : X) (x : Fin n → X), (fun x => ∏ i, spn (φ (k i)) (sp (k i)) (x i)) (cs y x) = ∑ p, spn (φ p) (sp p) y * G p x
    refine ⟨fun p => dl p (k 0) • fun x => ∏ i, spn (φ (k i.succ)) (sp (k i.succ)) (x i), fun p => ?_, fun y x => by simp [Fin.prod_univ_succ, dl, ite_apply]⟩
    --> p : ι  ⊢ (fun p => dl p (k 0) • fun x => ∏ i, spn (φ (k i.succ)) (sp (k i.succ)) (x i)) p ∈ …
    by_cases e : p = k 0
    --> e : p = k 0
    · exact Submodule.smul_mem _ _ (Submodule.subset_span ⟨fun i => k i.succ, by simp [e, Fin.sum_univ_succ], rfl⟩)
    --> e : ¬p = k 0
    · simp [dl, e]
include ho
lemma Sp_an {F : FS X (n+1)} (h : F.1 ∈ Sp φ sp (n+1) m) : (∀ p, (An ((hφ p).g.sp (sp p)) F).1 ∈ Sp φ sp n (m - (sp p).1)) ∧ ∀ y x, F.1 (cs y x) = ∑ p, spn (φ p) (sp p) y * (An ((hφ p).g.sp (sp p)) F).1 x := by
  obtain ⟨G, a, b⟩ := Sp_ex hφ h
  --> G : ι → (Fin n → X) → ℝ;  a : ∀ (p : ι), G p ∈ Sp φ sp n (m - ↑↑(sp p))
  --> b : ∀ (y : X) (x : Fin n → X), ↑F (cs y x) = ∑ p, spn (φ p) (sp p) y * G p x
  have e (p) : (An ((hφ p).g.sp (sp p)) F).1 = G p := by
    ext x; change ann _ _ x = _; simp only [ann, b, mul_sum, ← mul_assoc]
    --> x : Fin n → X  ⊢ ∫ (y : X), ∑ x_1, spn (φ p) (sp p) y * spn (φ x_1) (sp x_1) y * G x_1 x = G p x
    rw [integral_finset_sum _ fun q _ => (((hφ p).g.sp _).mulb ((hφ q).g.sp _).1).2.mul_const _]; /-> ⊢ ∑ i, ∫ (a : X), spn (φ p) (sp p) a * spn (φ i) (sp i) a * G i x = G p x -/ simp [integral_mul_const, ho, dl]
  simp only [e]; /-> ⊢ (∀ (p : ι), G p ∈ Sp φ sp n (m - ↑↑(sp p))) ∧ ∀ (y : X) (x : Fin n → X), ↑F (cs y x) = ∑ x_1, spn (φ x_1) (sp x_1) y * G x_1 x -/ exact ⟨a, b⟩
lemma Sp_en {F : FS X 10} (h : F.1 ∈ Sp φ sp 10 m) : let K := fock _ (fun p => (hφ p).g.sp (sp p)) ho
    Etot F = nuclearRepulsion nuclei * K.ip F F + (∑ p, ∑ q, dl (sp p) (sp q) * hb (φ p) (φ q) * K.ip (K.a p F) (K.a q F)) +
      ∑ p, ∑ q, ∑ r, ∑ s, dl (sp p) (sp r) * dl (sp q) (sp s) * (E4 cou (φ p) (φ r) (φ q) (φ s) / 2) * K.ip (K.a q (K.a p F)) (K.a s (K.a r F)) := by
  intro K
  --> K : CAR dl fun n => ↥(FS X n)
  --> ⊢ Etot F = nuclearRepulsion nuclei * (K.ip F) F + ∑ p, ∑ q, dl (sp p) (sp q) * hb (φ p) (φ q) * (K.ip ((K.a p) F)) ((K.a q) F) + ∑ p, ∑ q, ∑ r, ∑ s, dl (sp p) (sp r) * dl (sp q) (sp s) * (E4 cou (φ p) (φ r) (φ q) (φ s) / 2) * (K.ip ((K.a q) ((K.a p) F))) ((K.a s) ((K.a r) F))
  have rg : Rg F := Sp_reg hφ h
  have x1 : ∀ y x, F.1 (cs y x) = ∑ p, spn (φ p) (sp p) y * (K.a p F).1 x := (Sp_an hφ ho h).2
  have x2 (p) : ∀ y x, (K.a p F).1 (cs y x) = ∑ q, spn (φ q) (sp q) y * (K.a q (K.a p F)).1 x := (Sp_an hφ ho ((Sp_an hφ ho h).1 p)).2
  have q1 (c : ι → ℝ) : hf1 (fun y => ∑ p, c p * φ p y) = ∑ p, ∑ q, c p * c q * hb (φ p) (φ q) := by
    refine int_qf (fun p q => ((hφ p).gg (hφ q)).2.sub (Vn_i ((hφ p).g.mulb (hφ q).g.1))) fun y => ?_
    --> y : Space
    --> ⊢ gd (fun y => ∑ p, c p * φ p y) (fun y => ∑ p, c p * φ p y) y - Vn y * (fun y => ∑ p, c p * φ p y) y ^ 2 = ∑ i, ∑ j, c i * c j * (gd (φ i) (φ j) y - Vn y * (φ i y * φ j y))
    have d (k) : pd k (fun y => ∑ p, c p * φ p y) y = ∑ p, c p * pd k (φ p) y := by
      rw [pd, fderiv_fun_sum fun p _ => ((hφ p).cmul _).s.d y]; /-> ⊢ (∑ i, fderiv ℝ (fun x => c i * φ i x) y) (ek k) = ∑ p, c p * pd k (φ p) y -/ simp [fderiv_const_mul ((hφ _).s.d y), pd]
    simp only [gd, d, pow_two, sum_mul_sum, Fin.sum_univ_three]; simp only [mul_sum, ← sum_add_distrib, ← sum_sub_distrib]; congr! 2; ring
  have q2 (c : ι × ι → ℝ) : BK cou (fun y => ∑ p, c p * ten (φ p.1) (φ p.2) y) (fun y => ∑ p, c p * ten (φ p.1) (φ p.2) y) = ∑ p, ∑ q, c p * c q * BK cou (ten (φ p.1) (φ p.2)) (ten (φ q.1) (φ q.2)) := by
    refine int_qf (fun p q => BK_i ker_cou (hφ _).g (hφ _).g ((hφ _).g.tn (hφ _).g).1) fun y => ?_
    --> y : Space × Space
    --> ⊢ cou (y.1 - y.2) * (… y * (fun y => ∑ p, c p * ten (φ p.1) (φ p.2) y) y) = ∑ i, ∑ j, c i * c j * (cou (y.1 - y.2) * (ten (φ i.1) (φ i.2) y * ten (φ j.1) (φ j.2) y))
    simp only [sum_mul_sum]; simp only [mul_sum]; congr! 2; /-> x✝¹ : ι × ι;  a✝¹ : x✝¹ ∈ univ;  x✝ : ι × ι;  a✝ : x✝ ∈ univ  ⊢ cou (y.1 - y.2) * (c x✝¹ * ten (φ x✝¹.1) (φ x✝¹.2) y * (c x✝ * ten (φ x✝.1) (φ x✝.2) y)) = c x✝¹ * c x✝ * (cou (y.1 - y.2) * (ten (φ x✝¹.1) (φ x✝¹.2) y * ten (φ x✝.1) (φ x✝.2) y)) -/ ring
  have a := rg.energy.2.eq (fun p => K.a p F) (fun p q => dl (sp p) (sp q) * hb (φ p) (φ q)) fun x => by
    --> x : Fin (8 + 1) → X
    --> ⊢ ∑ σ, hf1 (s1 (↑F) σ x) = ∑ p, ∑ q, dl (sp p) (sp q) * hb (φ p) (φ q) * (↑((K.a p) F) x * ↑((K.a q) F) x)
    have e (σ) : s1 F.1 σ x = fun y => ∑ p, dl σ (sp p) * (K.a p F).1 x * φ p y := by ext y; simp only [s1, x1, spn]; congr! 1; /-> y : Space;  x✝ : ι;  a✝ : x✝ ∈ univ  ⊢ φ x✝ y * dl σ (sp x✝) * ↑((K.a x✝) F) x = dl σ (sp x✝) * ↑((K.a x✝) F) x * φ x✝ y -/ ring
    simp only [e, q1, dl_dl (sp _), Fin.sum_univ_two, ← sum_add_distrib]; congr! 2; /-> x✝¹ : ι;  a✝¹ : x✝¹ ∈ univ;  x✝ : ι;  a✝ : x✝ ∈ univ  ⊢ dl 0 (sp x✝¹) * ↑((K.a x✝¹) F) x * (dl 0 (sp x✝) * ↑((K.a x✝) F) x) * hb (φ x✝¹) (φ x✝) + dl 1 (sp x✝¹) * ↑((K.a x✝¹) F) x * (dl 1 (sp x✝) * ↑((K.a x✝) F) x) * hb (φ x✝¹) (φ x✝) = (dl 0 (sp x✝¹) * dl 0 (sp x✝) * hb (φ x✝¹) (φ x✝) + dl 1 (sp x✝¹) * dl 1 (sp x✝) * hb (φ x✝¹) (φ x✝)) * (↑((K.a x✝¹) F) x * ↑((K.a x✝) F) x) -/ ring
  --> a : (∑ s, en fun y => ↑F (zp y s)) / ↑(8 + 2).factorial - Ex F (pk cou) - nuclearRepulsion nuclei * (Ip F) F = ∑ p, ∑ q, dl (sp p) (sp q) * hb (φ p) (φ q) * (Ip ((K.a p) F)) ((K.a q) F)
  have b := (rg.pair ker_cou).2.eq (fun p : ι × ι => K.a p.2 (K.a p.1 F)) (fun p q => 2 * (dl (sp p.1) (sp q.1) * dl (sp p.2) (sp q.2) * (E4 cou (φ p.1) (φ q.1) (φ p.2) (φ q.2) / 2))) fun x => by
    --> x : Fin 8 → X
    --> ⊢ ∑ σ, BK cou (s2 (↑F) σ x) (s2 (↑F) σ x) = ∑ p, ∑ q, 2 * (dl (sp p.1) (sp q.1) * dl (sp p.2) (sp q.2) * (E4 cou (φ p.1) (φ q.1) (φ p.2) (φ q.2) / 2)) * (↑((K.a p.2) ((K.a p.1) F)) x * ↑((K.a q.2) ((K.a q.1) F)) x)
    have e (σ) : s2 F.1 σ x = fun y => ∑ p : ι × ι, dl σ.1 (sp p.1) * dl σ.2 (sp p.2) * (K.a p.2 (K.a p.1 F)).1 x * ten (φ p.1) (φ p.2) y := by
      ext y; simp only [s2, x1, x2, spn, ten, mul_sum, Fintype.sum_prod_type]; congr! 2; /-> y : Space × Space;  x✝¹ : ι;  a✝¹ : x✝¹ ∈ univ;  x✝ : ι;  a✝ : x✝ ∈ univ  ⊢ φ x✝¹ y.1 * dl σ.1 (sp x✝¹) * (φ x✝ y.2 * dl σ.2 (sp x✝) * ↑((K.a x✝) ((K.a x✝¹) F)) x) = dl σ.1 (sp x✝¹) * dl σ.2 (sp x✝) * ↑((K.a x✝) ((K.a x✝¹) F)) x * (φ x✝¹ y.1 * φ x✝ y.2) -/ ring
    simp only [e, q2, BK_ten]; rw [Fintype.sum_prod_type]; simp only [mul_assoc]; simp only [dl_dl (sp _), Fin.sum_univ_two, ← sum_add_distrib]; congr! 2; /-> x✝¹ : ι × ι;  a✝¹ : x✝¹ ∈ univ;  x✝ : ι × ι;  a✝ : x✝ ∈ univ  ⊢ (long) -/ ring
  --> b : 2 * Ex F (pk cou) = ∑ p, ∑ q, 2 * (dl (sp p.1) (sp q.1) * dl (sp p.2) (sp q.2) * (E4 cou (φ p.1) (φ q.1) (φ p.2) (φ q.2) / 2)) * (Ip ((K.a p.2) ((K.a p.1) F))) ((K.a q.2) ((K.a q.1) F))
  simp only [mul_assoc (2:ℝ), ← mul_sum, Fintype.sum_prod_type] at b
  --> b : 2 * Ex F (pk cou) = 2 * ∑ x, ∑ x_1, ∑ x_2, ∑ x_3, dl (sp x) (sp x_2) * dl (sp x_1) (sp x_3) * (E4 cou (φ x) (φ x_2) (φ x_1) (φ x_3) / 2) * (Ip ((K.a x_1) ((K.a x) F))) ((K.a x_3) ((K.a x_2) F))
  have ip {n} (u v : FS X n) : K.ip u v = Ip u v := rfl
  simp only [ip]; change Etot F - _ - _ = _ at a; /-> a : Etot F - Ex F (pk cou) - nuclearRepulsion nuclei * (Ip F) F = …  ⊢ Etot F = nuclearRepulsion nuclei * (Ip F) F + ∑ x, ∑ x_1, dl (sp x) (sp x_1) * hb (φ x) (φ x_1) * (Ip ((K.a x) F)) ((K.a x_1) F) + ∑ x, ∑ x_1, ∑ x_2, ∑ x_3, dl (sp x) (sp x_2) * dl (sp x_1) (sp x_3) * (E4 cou (φ x) (φ x_2) (φ x_1) (φ x_3) / 2) * (Ip ((K.a x_1) ((K.a x) F))) ((K.a x_3) ((K.a x_2) F)) -/ linarith
end
end Z
end

noncomputable section
open MeasureTheory Finset
set_option synthInstance.maxSize 2048
namespace Z
open Sum in
theorem upper {L} (H : LowB L) (nv : ℕ) {χ : ℕ → Space → ℝ} (hχ : ∀ p, Hc (χ p)) (o : ∀ p < 5 + nv, ∀ q < 5 + nv, inn (χ p) (χ q) = dl p q) {t} (ts : ∀ i j a b, t i j a b = t j i b a) :
    0 ≤ cT nv (fun p q => hb (χ p) (χ q)) (fun p q r s => E4 cou (χ p) (χ q) (χ r) (χ s)) t (nuclearRepulsion nuclei - L) := by
  have hφ (p : SO nv) := hχ (ob p)
  --> hφ : ∀ (p : SO nv), Hc (χ (ob p))
  have ho (p q : SO nv) : ∫ y, spn (χ (ob p)) (sn p) y * spn (χ (ob q)) (sn q) y = dl p q := by
    have l (p : SO nv) : ob p < 5 + nv := by rcases p with p | p <;> simp [ob]; /-> p : Fin 5 × Fin 2  ⊢ ↑p.1 < 5 + nv -/ omega
    rw [int_spn (hχ _).g (hχ _).g, o _ (l _) _ (l _)]
    --> ⊢ dl (ob p) (ob q) * dl (sn p) (sn q) = dl p q
    rcases p with ⟨p, σ⟩ | ⟨p, σ⟩ <;> rcases q with ⟨q, τ⟩ | ⟨q, τ⟩ <;> simp [ob, sn, dl] <;> grind
  let K := fock _ (fun p => (hφ p).g.sp (sn p)) ho
  let S (n m) := (Sp (fun p : SO nv => χ (ob p)) sn n m).comap (FS X n).subtype
  have sc {n m} {u : FS X n} (h : u ∈ S n m) (p) : K.c p u ∈ S (n+1) (m + (sn p).1) := Submodule.mem_comap.2 (Sp_cr (Submodule.mem_comap.1 h) p)
  have sa {n m} {u : FS X (n+1)} (h : u ∈ S (n+1) m) (p) : K.a p u ∈ S n (m - (sn p).1) := Submodule.mem_comap.2 ((Sp_an hφ ho (F := u) (Submodule.mem_comap.1 h)).1 p)
  have en {F : FS X 10} (h : F ∈ S 10 5) : 0 ≤ Hm K (sh fun p q => hb (χ p) (χ q)) (sW fun p q r s => E4 cou (χ p) (χ q) (χ r) (χ s)) (nuclearRepulsion nuclei - L) F F := by
    replace h : F.1 ∈ Sp (fun p : SO nv => χ (ob p)) sn 10 5 := Submodule.mem_comap.1 h
    have l := low_spin H (Sp_reg hφ h) (Sp_z h)
    --> l : L * (Ip F) F ≤ Etot F
    rw [Sp_en hφ ho h] at l; rw [Hm_eq]; simp only [sh, sW]
    --> ⊢ 0 ≤ (nuclearRepulsion nuclei - L) * (K.ip F) F + ∑ p, ∑ q, dl (sn p) (sn q) * hb (χ (ob p)) (χ (ob q)) * (K.ip ((K.a p) F)) ((K.a q) F) + ∑ p, ∑ q, ∑ r, ∑ s, dl (sn p) (sn r) * dl (sn q) (sn s) * (E4 cou (χ (ob p)) (χ (ob r)) (χ (ob q)) (χ (ob s)) / 2) * (K.ip ((K.a q) ((K.a p) F))) ((K.a s) ((K.a r) F))
    have ip : Ip F F = K.ip F F := rfl
    rw [ip] at l; simp only [K] at l ⊢; linarith
  obtain ⟨v, v0, v1⟩ : ∃ v : FS X 0, v ∈ S 0 0 ∧ K.ip v v = 1 := by
    let v : FS X 0 := ⟨fun x => ∏ i, spn (χ (ob (i.elim0 : SO nv))) (sn (i.elim0 : SO nv)) (x i), good_pi (n := 0) fun i => (hχ (ob (i.elim0 : SO nv))).g.sp (sn (i.elim0 : SO nv)), fun π x => by simp [Subsingleton.elim π 1, sg]⟩
    refine ⟨v, Submodule.mem_comap.2 (Submodule.subset_span ⟨Fin.elim0, rfl, rfl⟩), ?_⟩; change Ip v v = 1; simp [Ip_eq, v, Measure.real, volume_pi]
  clear_value S K
  let oc (m : ℕ) : Fin 5 × Fin 2 := (Fin.ofNat 5 m, Fin.ofNat 2 m)
  have ex (n) (hn : n < 10) : ∃ D : FS X (n+1), D ∈ S (n+1) (∑ m ∈ range (n+1), ((oc m).2.1 : ℤ)) ∧ K.ip D D = 1 ∧ (∀ p, (∀ m ≤ n, p ≠ inl (oc m)) → K.a p D = 0) ∧ ∀ m ≤ n, K.c (inl (oc m)) D = 0 := by
    have cc {n} (p) (u : FS X n) : K.c p (K.c p u) = 0 := by
      have : (2:ℝ) • K.c p (K.c p u) = 0 := by rw [two_smul]; /-> ⊢ (K.c p) ((K.c p) u) + (K.c p) ((K.c p) u) = 0 -/ exact eq_neg_iff_add_eq_zero.1 (K.cc p p u)
      simpa using this
    induction n with
    | zero =>
      --> hn : 0 < 10
      --> ⊢ ∃ D ∈ S (0 + 1) (∑ m ∈ range (0 + 1), ↑↑(oc m).2), (K.ip D) D = 1 ∧ (∀ (p : Fin 5 × Fin 2 ⊕ Fin nv × Fin 2), (∀ m ≤ 0, p ≠ inl (oc m)) → (K.a p) D = 0) ∧ ∀ m ≤ 0, (K.c (inl (oc m))) D = 0
      refine ⟨K.c (inl (oc 0)) v, by rw [sum_range_succ, sum_range_zero]; exact sc v0 (inl (oc 0)), ?_, fun p h => by rw [K.ac0]; simp [dl, h 0 le_rfl], fun m h => by rw [Nat.le_zero.1 h, cc]⟩
      --> ⊢ (K.ip ((K.c (inl (oc 0))) v)) ((K.c (inl (oc 0))) v) = 1
      rw [K.adj, K.ac0, dl_self, one_smul, v1]
    | succ n ih =>
      --> ih : n < 10 → ∃ D ∈ S (n + 1) (∑ m ∈ range (n + 1), ↑↑(oc m).2), (K.ip D) D = 1 ∧ (∀ (p : Fin 5 × Fin 2 ⊕ Fin nv × Fin 2), (∀ m ≤ n, p ≠ inl (oc m)) → (K.a p) D = 0) ∧ ∀ m ≤ n, (K.c (inl (oc m))) D = 0
      --> hn : n + 1 < 10
      --> ⊢ ∃ D ∈ S (n + 1 + 1) (∑ m ∈ range (n + 1 + 1), ↑↑(oc m).2), (K.ip D) D = 1 ∧ (∀ (p : Fin 5 × Fin 2 ⊕ Fin nv × Fin 2), (∀ m ≤ n + 1, p ≠ inl (oc m)) → (K.a p) D = 0) ∧ ∀ m ≤ n + 1, (K.c (inl (oc m))) D = 0
      obtain ⟨D, a, b, c, d⟩ := ih (by omega)
      --> D : ↥(FS X (n + 1));  a : D ∈ S (n + 1) (∑ m ∈ range (n + 1), ↑↑(oc m).2);  b : (K.ip D) D = 1
      --> c : ∀ (p : Fin 5 × Fin 2 ⊕ Fin nv × Fin 2), (∀ m ≤ n, p ≠ inl (oc m)) → (K.a p) D = 0
      --> d : ∀ m ≤ n, (K.c (inl (oc m))) D = 0
      refine ⟨K.c (inl (oc (n+1))) D, by rw [sum_range_succ]; exact sc a (inl (oc (n+1))), ?_, fun p h => ?_, fun m h => ?_⟩
      --> ⊢ (K.ip ((K.c (inl (oc (n + 1)))) D)) ((K.c (inl (oc (n + 1)))) D) = 1
      · rw [K.adj, K.ac, c _ fun m h => by simp [oc, Fin.ext_iff, -Fin.ofNat_eq_cast]; omega]; /-> ⊢ (K.ip D) (dl (inl (oc (n + 1))) (inl (oc (n + 1))) • D - (K.c (inl (oc (n + 1)))) 0) = 1 -/ simp [dl, b]
      --> p : Fin 5 × Fin 2 ⊕ Fin nv × Fin 2;  h : ∀ m ≤ n + 1, p ≠ inl (oc m)
      --> ⊢ (K.a p) ((K.c (inl (oc (n + 1)))) D) = 0
      · rw [K.ac, c p fun m k => h m (by omega)]; /-> ⊢ dl p (inl (oc (n + 1))) • D - (K.c (inl (oc (n + 1)))) 0 = 0 -/ simp [dl, h _ le_rfl]
      --> m : ℕ;  h : m ≤ n + 1  ⊢ (K.c (inl (oc m))) ((K.c (inl (oc (n + 1)))) D) = 0
      · rcases h.eq_or_lt with rfl | h
        --> h : n + 1 ≤ n + 1  ⊢ (K.c (inl (oc (n + 1)))) ((K.c (inl (oc (n + 1)))) D) = 0
        · exact cc _ _
        --> h : m < n + 1
        · rw [K.cc, d m (by omega)]; /-> ⊢ -(K.c (inl (oc (n + 1)))) 0 = 0 -/ simp
  obtain ⟨D, a, b, c, d⟩ := ex 9 (by simp)
  --> D : ↥(FS X (9 + 1));  a : D ∈ S (9 + 1) (∑ m ∈ range (9 + 1), ↑↑(oc m).2);  b : (K.ip D) D = 1
  --> c : ∀ (p : Fin 5 × Fin 2 ⊕ Fin nv × Fin 2), (∀ m ≤ 9, p ≠ inl (oc m)) → (K.a p) D = 0
  --> d : ∀ m ≤ 9, (K.c (inl (oc m))) D = 0
  have det : Det K D := ⟨b, fun a => c _ (by simp), fun i => by obtain ⟨m, h, rfl⟩ := (by decide : ∀ i : Fin 5 × Fin 2, ∃ m ≤ 9, (Fin.ofNat 5 m, Fin.ofNat 2 m) = i) i; /-> m : ℕ;  h : m ≤ 9  ⊢ (K.c (inl (Fin.ofNat 5 m, Fin.ofNat 2 m))) D = 0 -/ exact d m h⟩
  obtain ⟨Φ, hΦ⟩ : ∃ Φ : FS X 10, Φ = D + (1/4:ℝ) • ∑ i, ∑ j, ∑ a, ∑ b, sT t i j a b • exc K D i j a b := ⟨_, rfl⟩
  rw [show ∑ m ∈ range (9+1), ((oc m).2.1 : ℤ) = 5 by decide] at a
  --> a : D ∈ S (9 + 1) 5
  have mem : Φ ∈ S 10 5 := by
    rw [hΦ]; refine (S 10 5).add_mem a ((S 10 5).smul_mem _ ?_)
    --> ⊢ ∑ i, ∑ j, ∑ a, ∑ b, sT t i j a b • exc K D i j a b ∈ S 10 5
    refine (S 10 5).sum_mem fun i _ => ?_
    --> i : Fin 5 × Fin 2;  x✝ : i ∈ univ
    refine (S 10 5).sum_mem fun j _ => ?_
    --> j : Fin 5 × Fin 2;  x✝ : j ∈ univ
    refine (S 10 5).sum_mem fun p _ => ?_
    --> p : Fin nv × Fin 2;  x✝ : p ∈ univ  ⊢ ∑ b, sT t i j p b • exc K D i j p b ∈ S 10 5
    refine (S 10 5).sum_mem fun q _ => ?_
    --> q : Fin nv × Fin 2;  x✝ : q ∈ univ  ⊢ sT t i j p q • exc K D i j p q ∈ S 10 5
    have := sc (sc (sa (sa a (inl i)) (inl j)) (inr q)) (inr p)
    --> this : (K.c (inr p)) ((K.c (inr q)) ((K.a (inl j)) ((K.a (inl i)) D))) ∈ S (8 + 1 + 1) (5 - ↑↑(sn (inl i)) - ↑↑(sn (inl j)) + ↑↑(sn (inr q)) + ↑↑(sn (inr p)))
    by_cases e : (5:ℤ) - i.2.1 - j.2.1 + q.2.1 + p.2.1 = 5
    --> e : 5 - ↑↑i.2 - ↑↑j.2 + ↑↑q.2 + ↑↑p.2 = 5
    · rw [← e]; /-> ⊢ sT t i j p q • exc K D i j p q ∈ S 10 (5 - ↑↑i.2 - ↑↑j.2 + ↑↑q.2 + ↑↑p.2) -/ exact Submodule.smul_mem _ _ this
    --> e : ¬5 - ↑↑i.2 - ↑↑j.2 + ↑↑q.2 + ↑↑p.2 = 5
    · have : sT t i j p q = 0 := by simp only [sT, dl]; /-> ⊢ ((if i.2 = p.2 then 1 else 0) * if j.2 = q.2 then 1 else 0) * t ↑i.1 ↑j.1 ↑p.1 ↑q.1 - ((if i.2 = q.2 then 1 else 0) * if j.2 = p.2 then 1 else 0) * t ↑i.1 ↑j.1 ↑q.1 ↑p.1 = 0 -/ split_ifs <;> first | omega | ring
      rw [this, zero_smul]; /-> ⊢ 0 ∈ S 10 5 -/ exact zero_mem _
  have e := Hcid (sh fun p q => hb (χ p) (χ q)) (sW fun p q r s => E4 cou (χ p) (χ q) (χ r) (χ s)) (nuclearRepulsion nuclei - L) det (fun i j a b => by simp only [sT, ts j.1 i.1]; ring) (fun i j a b => by simp only [sT]; ring) hΦ
  --> e : ((Hm K (sh fun p q => hb (χ p) (χ q)) (sW fun p q r s => E4 cou (χ p) (χ q) (χ r) (χ s)) (nuclearRepulsion nuclei - L)) Φ) Φ = E0 (sh fun p q => hb (χ p) (χ q)) (sW fun p q r s => E4 cou (χ p) (χ q) (χ r) (χ s)) (nuclearRepulsion nuclei - L) + QT (sT t) (Rs (sh fun p q => hb (χ p) (χ q)) (sW fun p q r s => E4 cou (χ p) (χ q) (χ r) (χ s)) (nuclearRepulsion nuclei - L) (sT t))
  rw [cid_spin _ (fun p q r s => E4 cou (χ p) (χ q) (χ r) (χ s)) _ _ (fun p q r s => E4_sw cou_ev _ _ _ _) (fun p q r s => E4_c1 _ _ _ _ _)] at e
  --> e : … = cT nv (fun p q => hb (χ p) (χ q)) (fun p q r s => E4 cou (χ p) (χ q) (χ r) (χ s)) t (nuclearRepulsion nuclei - L)
  exact (en mem).trans_eq e
lemma fin {L U : ℝ} (h : LowB L) {U' : ℝ} (k : ¬ LowB U') (e : U' = U) : Claim L ∧ ¬ Claim U := by
  subst e
  --> ⊢ Claim L ∧ ¬Claim U'
  have b : L ∈ lowerBounds ((molecule 10 5 nuclei).energy '' {ψ | (molecule 10 5 nuclei).IsState ψ}) := by rintro _ ⟨ψ, s, rfl⟩; /-> ψ : (Fin 10 → Space) → ℝ;  s : ψ ∈ {ψ | (molecule 10 5 nuclei).IsState ψ}  ⊢ L ≤ (molecule 10 5 nuclei).energy ψ -/ exact h ψ s
  refine ⟨le_csInf ?_ b, fun c => k fun ψ s => le_trans c (csInf_le ⟨L, b⟩ ⟨ψ, s, rfl⟩)⟩
  --> ⊢ ((molecule 10 5 nuclei).energy '' {ψ | (molecule 10 5 nuclei).IsState ψ}).Nonempty
  by_contra e; /-> e : ¬((molecule 10 5 nuclei).energy '' {ψ | (molecule 10 5 nuclei).IsState ψ}).Nonempty  ⊢ False -/ exact k fun ψ s => (e ⟨_, ψ, s, rfl⟩).elim
end Z
end

noncomputable section
open MeasureTheory Finset
set_option synthInstance.maxSize 2048
namespace Z
open Real
lemma sc {n : ℕ} {f g : ℕ → ℝ} (h : ∀ i < n, f i = g i) : ∑ i ∈ range n, f i = ∑ i ∈ range n, g i := sum_congr rfl fun i k => h i (mem_range.1 k)
lemma sguard (a b : ℕ) (f : ℕ → ℝ) : ∑ i ∈ range a, (if i < b then f i else 0) = ∑ i ∈ range (min a b), f i := by
  rw [← sum_filter]; congr 1; ext; simp
macro "rdl" "[" ts:Lean.Parser.Tactic.simpLemma,* "]" : tactic => `(tactic| simp only [dl, ite_and, mul_ite, ite_mul, mul_zero, zero_mul, mul_one, one_mul, ite_self, Finset.sum_ite_irrel, Finset.sum_const_zero, Finset.sum_ite_eq, Finset.sum_ite_eq', Finset.mem_range, sguard, min_self, if_true, $ts,*])
lemma sel_sum {m n : ℕ} {sp : ℕ → ℕ} {P : ℕ → Prop} [DecidablePred P] (h : (∀ a < m, sp a < n) ∧ ∀ u < n, (∑ a ∈ range m, if sp a = u then 1 else 0 : ℕ) = if P u then 1 else 0)
    (c F G : ℕ → ℝ) (z : ∀ u < n, P u ∨ c u = 0) (e : ∀ u < n, P u → F u = G u) : ∑ a ∈ range m, c (sp a) * F (sp a) = ∑ u ∈ range n, c u * G u := by
  trans ∑ u ∈ range n, ∑ a ∈ range m, (if sp a = u then 1 else 0 : ℕ) * (c u * F u)
  --> ⊢ ∑ a ∈ range m, c (sp a) * F (sp a) = ∑ u ∈ range n, ∑ a ∈ range m, ↑(if sp a = u then 1 else 0) * (c u * F u)
  · rw [sum_comm]; /-> ⊢ ∑ a ∈ range m, c (sp a) * F (sp a) = ∑ y ∈ range m, ∑ x ∈ range n, ↑(if sp y = x then 1 else 0) * (c x * F x) -/ exact sc fun a k => by simp [h.1 a k]
  --> ⊢ ∑ u ∈ range n, ∑ a ∈ range m, ↑(if sp a = u then 1 else 0) * (c u * F u) = ∑ u ∈ range n, c u * G u
  refine sc fun u k => ?_
  --> u : ℕ;  k : u < n  ⊢ ∑ a ∈ range m, ↑(if sp a = u then 1 else 0) * (c u * F u) = c u * G u
  rw [← sum_mul, ← Nat.cast_sum, h.2 u k]; rcases z u k with p | p
  --> p : P u  ⊢ ↑(if P u then 1 else 0) * (c u * F u) = c u * G u
  · simp [p, e u k p]
  --> p : c u = 0  ⊢ ↑(if P u then 1 else 0) * (c u * F u) = c u * G u
  · simp [p]
lemma lc_lc {α : Type} (n m c) (d : ℕ → ℕ → ℝ) (f : ℕ → α → ℝ) : lc n c (fun i => lc m (d i) f) = lc m (fun j => ∑ i ∈ range n, c i * d i j) f := by
  ext x; simp only [lc]; nsum
lemma gram_schmidt {n} {f χ : ℕ → Space → ℝ} {L : ℕ → ℕ → ℝ} (hf : ∀ i, Good (f i)) (hχ : ∀ i, Good (χ i))
    (hL : ∀ j i, L j i = (inn (f j) (f i) - ∑ k ∈ range j, L k j * L k i) / √(inn (f j) (f j) - ∑ k ∈ range j, L k j * L k j))
    (e : ∀ j x, χ j x = (f j x - lc j (L · j) χ x) / L j j) (p : ∀ j < n, 0 < L j j) : ∀ i < n, ∀ j < n, inn (χ i) (χ j) = dl i j := by
  have a (j) {g} (b : Bd g) : inn (χ j) g = (inn (f j) g - ∑ k ∈ range j, L k j * inn (χ k) g) / L j j := by
    rw [← inn_lc hχ b, inn, inn, inn, ← integral_sub ((hf j).mulb b).2 ((lc_good hχ _ _).mulb b).2, ← integral_div]; congr 1; ext x; rw [e]; /-> x : Space  ⊢ (f j x - lc j (fun x => L x j) χ x) / L j j * g x = (f j x * g x - lc j (fun k => L k j) χ x * g x) / L j j -/ ring
  have b (j i) : inn (χ j) (f i) = L j i := by
    induction j using Nat.strong_induction_on with | _ j ih
    --> ih : ∀ m < j, inn (χ m) (f i) = L m i
    rw [a j (hf i).1, hL j i, hL j j, div_sqrt, sc fun k h => by rw [ih k h]]
  have c (i) (hi : i < n) : ∀ j ≤ i, inn (χ i) (χ j) = dl i j := by
    induction i using Nat.strong_induction_on with | _ i ih
    --> ih : ∀ m < i, m < n → ∀ j ≤ m, inn (χ m) (χ j) = dl m j
    have z (j) (hj : j < i) : inn (χ i) (χ j) = 0 := by
      rw [a i (hχ j).1, inn_comm, b, sc (g := fun k => L k i * dl k j) fun k h => by
        --> k : ℕ;  h : k < i  ⊢ L k i * inn (χ k) (χ j) = L k i * dl k j
        rcases le_total j k with l | l
        --> l : j ≤ k
        · rw [ih k h (by omega) j l]
        --> l : k ≤ j
        · rw [inn_comm, ih j hj (by omega) k l, dl_comm]]
      --> ⊢ (L j i - ∑ i_1 ∈ range i, L i_1 i * dl i_1 j) / L i i = 0
      simp [dl, hj]
    intro j hj; rcases hj.eq_or_lt with rfl | hj
    --> j : ℕ;  ih : ∀ m < j, m < n → ∀ j ≤ m, inn (χ m) (χ j) = dl m j;  hi : j < n
    --> z : ∀ j_1 < j, inn (χ j) (χ j_1) = 0;  hj : j ≤ j  ⊢ inn (χ j) (χ j) = dl j j
    · rw [a j (hχ j).1, inn_comm, b, sc fun k h => by rw [inn_comm, z k h]]; /-> ⊢ (L j j - ∑ i ∈ range j, L i j * 0) / L j j = dl j j -/ simp [dl, (p j hi).ne']
    --> j : ℕ;  hj✝ : j ≤ i;  hj : j < i
    · simp [z j hj, dl, hj.ne']
  intro i hi j hj; rcases le_total j i with l | l
  --> i : ℕ;  hi : i < n;  j : ℕ;  hj : j < n;  l : j ≤ i
  · exact c i hi j l
  --> i : ℕ;  hi : i < n;  j : ℕ;  hj : j < n;  l : i ≤ j
  · rw [inn_comm, c j hj i l, dl_comm]
def mir : Space ≃ₗᵢ[ℝ] Space := LinearIsometryEquiv.piLpCongrRight 2 ![.refl ℝ ℝ, .refl ℝ ℝ, .neg ℝ]
@[simp] lemma mir0 (x) : mir x 0 = x 0 := rfl
@[simp] lemma mir1 (x) : mir x 1 = x 1 := rfl
@[simp] lemma mir2 (x) : mir x 2 = - x 2 := rfl
@[simp] lemma mir_mir (x) : mir (mir x) = x := by ext i; fin_cases i <;> simp
lemma ds_mir (x A) : ds (mir x) A = ds x (mir A) := by simp [ds, Fin.sum_univ_three]; /-> ⊢ (-x.ofLp 2 - A.ofLp 2) ^ 2 = (x.ofLp 2 + A.ofLp 2) ^ 2 -/ ring
lemma G_mir (a A x) : G a A (mir x) = G a (mir A) x := by simp only [G, ds_mir]
lemma int_mir (f : Space → ℝ) : ∫ x, f (mir x) = ∫ x, f x := mir.measurePreserving.integral_comp mir.toHomeomorph.measurableEmbedding f
def mm (z : Space × Space) := (mir z.1, mir z.2)
lemma int_mm (f : Space × Space → ℝ) : ∫ x, f (mm x) = ∫ x, f x := (mir.measurePreserving.prod mir.measurePreserving).integral_comp (mir.toHomeomorph.prodCongr mir.toHomeomorph).measurableEmbedding f
structure KO (K : Space → ℝ) : Prop where
  k : Ker K
  ev : ∀ x y, K (x - y) = K (y - x)
  mi : ∀ x y, K (mir x - mir y) = K (x - y)
lemma ko_cou : KO cou := ⟨ker_cou, cou_ev, fun x y => by simp only [cou, ← map_sub, mir.norm_map]⟩
def Par {α : Type} (m : α → α) (s : ℕ) (f : α → ℝ) : Prop := ∀ x, f (m x) = (-1)^s * f x
lemma Par.mod {α : Type} {m : α → α} {s t f} (h : Par m s f) (e : s % 2 = t % 2) : Par m t f := fun x => by rw [h, neg_one_pow_eq_pow_mod_two, e, ← neg_one_pow_eq_pow_mod_two]
lemma par_lc {α : Type} {m : α → α} {s n c} {f : ℕ → α → ℝ} (h : ∀ i < n, c i = 0 ∨ Par m s (f i)) : Par m s (lc n c f) := fun x => by
  --> ⊢ lc n c f (m x) = (-1) ^ s * lc n c f x
  simp only [lc, mul_sum]; refine sc fun i k => ?_; /-> i : ℕ;  k : i < n  ⊢ c i * f i (m x) = (-1) ^ s * (c i * f i x) -/ rcases h i k with e | e <;> rw [e] <;> ring
lemma Par.tn {s t f g} (h : Par mir s f) (k : Par mir t g) : Par mm (s + t) (ten f g) := fun x => by simp only [ten, mm, h _, k _]; /-> ⊢ (-1) ^ s * f x.1 * ((-1) ^ t * g x.2) = (-1) ^ (s + t) * (f x.1 * g x.2) -/ ring
variable {K : Space → ℝ}
lemma KO.zero (o : KO K) {s t F G} (h : Par mm s F) (k : Par mm t G) (e : ¬ (s + t) % 2 = 0) : BK K F G = 0 := by
  have : BK K F G = (-1)^(s+t) * BK K F G := by
    rw [BK, ← integral_const_mul, ← int_mm]; congr 1; ext z; rw [h, k]; simp only [mm, o.mi]; /-> z : Space × Space  ⊢ K (z.1 - z.2) * ((-1) ^ s * F z * ((-1) ^ t * G z)) = (-1) ^ (s + t) * (K (z.1 - z.2) * (F z * G z)) -/ ring
  rw [(Nat.odd_iff.2 (by omega)).neg_one_pow] at this; /-> this : BK K F G = -1 * BK K F G -/ linarith
lemma KO.sw (o : KO K) (f g) : K2 K f g = K2 K g f := by simpa [E4] using E4_sw o.ev f 1 g 1
lemma KO.mr (o : KO K) (f g : Space → ℝ) : K2 K (fun x => f (mir x)) g = K2 K f fun x => g (mir x) := by
  rw [K2, ← int_mm]; /-> ⊢ ∫ (x : Space × Space), K ((mm x).1 - (mm x).2) * (f (mir (mm x).1) * g (mm x).2) = K2 K f fun x => g (mir x) -/ simp only [mm, o.mi, mir_mir, K2]
lemma Good.mr {f : Space → ℝ} (h : Good f) : Good fun x => f (mir x) := ⟨h.1.cmp mir.continuous.measurable, mir.measurePreserving.integrable_comp_of_integrable h.2⟩
lemma KO.lin (o : KO K) {f g f' g'} (a : Good f) (b : Good g) (a' : Good f') (b' : Good g') (c d : ℝ) :
    K2 K (fun x => f x + c * g x) (fun x => f' x + d * g' x) = K2 K f f' + d * K2 K f g' + c * (K2 K g f' + d * K2 K g g') := by
  have := int_qf (s := univ) (t := univ) (c := fun i j => ![1,c] i * ![1,d] j) (F := fun z : Space × Space => K (z.1 - z.2) * ((f z.1 + c * g z.1) * (f' z.2 + d * g' z.2)))
    (fun i j => o.k.i2 (f := ![f,g] i) (g := ![f',g'] j) (by fin_cases i <;> assumption) (by fin_cases j <;> assumption)) (fun z => by simp; /-> z : Space × Space  ⊢ K (z.1 - z.2) * ((f z.1 + c * g z.1) * (f' z.2 + d * g' z.2)) = K (z.1 - z.2) * (f z.1 * f' z.2) + d * (K (z.1 - z.2) * (f z.1 * g' z.2)) + (c * (K (z.1 - z.2) * (g z.1 * f' z.2)) + c * d * (K (z.1 - z.2) * (g z.1 * g' z.2))) -/ ring)
  --> this : ∫ (x : Space × Space), K (x.1 - x.2) * ((f x.1 + c * g x.1) * (f' x.2 + d * g' x.2)) = ∑ i, ∑ j, ![1, c] i * ![1, d] j * ∫ (x : Space × Space), K (x.1 - x.2) * (![f, g] i x.1 * ![f', g'] j x.2)
  simp only [K2, this]; simp; /-> ⊢ (c * ∫ (x : Space × Space), K (x.1 - x.2) * (g x.1 * f' x.2)) + c * d * ∫ (x : Space × Space), K (x.1 - x.2) * (g x.1 * g' x.2) = c * ((∫ (x : Space × Space), K (x.1 - x.2) * (g x.1 * f' x.2)) + d * ∫ (x : Space × Space), K (x.1 - x.2) * (g x.1 * g' x.2)) -/ ring
lemma K2_c (a b : ℝ) (f g : Space → ℝ) : K2 K (fun x => a * f x) (fun x => b * g x) = a * b * K2 K f g := by
  simp only [K2, ← integral_const_mul]; congr 1; ext; /-> x✝ : Space × Space  ⊢ K (x✝.1 - x✝.2) * (a * f x✝.1 * (b * g x✝.2)) = a * b * (K (x✝.1 - x✝.2) * (f x✝.1 * g x✝.2)) -/ ring
lemma BK_comm (F G) : BK K F G = BK K G F := by simp only [BK, mul_comm]
lemma KO.swp (o : KO K) {F G F' G' : Space × Space → ℝ} (h : ∀ z, F z.swap = F' z) (k : ∀ z, G z.swap = G' z) : BK K F G = BK K F' G' := by
  rw [BK, Measure.volume_eq_prod, ← integral_prod_swap]; simp only [h, k]; congr 1; ext z; rw [o.ev]; /-> z : Space × Space  ⊢ K (z.swap.2 - z.swap.1) * (F' z * G' z) = K (z.1 - z.2) * (F' z * G' z) -/ rfl
lemma ten_sw (f g) (z : Space × Space) : ten f g z.swap = ten g f z := mul_comm _ _
def pf (n : ℕ) (χ : ℕ → Space → ℝ) (x : ℕ → ℕ → ℝ) (z : Space × Space) : ℝ := ∑ k ∈ range n, ∑ l ∈ range n, x k l * ten (χ k) (χ l) z
variable {χ : ℕ → Space → ℝ} (hχ : ∀ i, Good (χ i))
lemma pf_sw {n x y} (h : ∀ k < n, ∀ l < n, x l k = y k l) (z : Space × Space) : pf n χ x z.swap = pf n χ y z := by
  rw [pf, sum_comm]; /-> ⊢ ∑ y ∈ range n, ∑ x_1 ∈ range n, x x_1 y * ten (χ x_1) (χ y) z.swap = pf n χ y z -/ exact sc fun k a => sc fun l b => by rw [h k a l b, ten_sw]
lemma par_pf {n x s} {o : ℕ → ℕ} (p : ∀ k < n, Par mir (o k) (χ k)) (h : ∀ k < n, ∀ l < n, (s + o k + o l) % 2 = 0 ∨ x k l = 0) : Par mm s (pf n χ x) := fun z => by
  --> ⊢ pf n χ x (mm z) = (-1) ^ s * pf n χ x z
  simp only [pf, mul_sum]; refine sc fun k a => sc fun l b => ?_
  --> k : ℕ;  a : k < n;  l : ℕ;  b : l < n
  --> ⊢ x k l * ten (χ k) (χ l) (mm z) = (-1) ^ s * (x k l * ten (χ k) (χ l) z)
  rcases h k a l b with e | e
  --> e : (s + o k + o l) % 2 = 0
  · rw [((p k a).tn (p l b)).mod (t := s) (by omega)]; /-> ⊢ x k l * ((-1) ^ s * ten (χ k) (χ l) z) = (-1) ^ s * (x k l * ten (χ k) (χ l) z) -/ ring
  --> e : x k l = 0
  · simp [e]
include hχ
lemma pf_good (n x) : Good (pf n χ x) := Good.sum _ fun k => Good.sum _ fun l => .bmul (.const _) ((hχ k).tn (hχ l))
lemma BK_pf (k : Ker K) {G} (b : Bd G) (n x) : BK K (pf n χ x) G = ∑ k ∈ range n, ∑ l ∈ range n, x k l * BK K (ten (χ k) (χ l)) G :=
  int_qf (fun i j => BK_i k (hχ i) (hχ j) b) fun z => by simp only [pf, sum_mul, mul_sum]; congr! 2; /-> a✝¹ : x✝¹ ∈ range n;  a✝ : x✝ ∈ range n  ⊢ K (z.1 - z.2) * (x x✝¹ x✝ * ten (χ x✝¹) (χ x✝) z * G z) = x x✝¹ x✝ * (K (z.1 - z.2) * (ten (χ x✝¹) (χ x✝) z * G z)) -/ ring
lemma BK_pf' (k : Ker K) {f g} (a : Good f) (b : Good g) (n x) : BK K (ten f g) (pf n χ x) = ∑ k ∈ range n, ∑ l ∈ range n, x k l * E4 K f (χ k) g (χ l) := by
  rw [BK_comm, BK_pf hχ k (a.tn b).1]; /-> ⊢ ∑ k ∈ range n, ∑ l ∈ range n, x k l * BK K (ten (χ k) (χ l)) (ten f g) = … -/ exact sc fun _ _ => sc fun _ _ => by rw [BK_comm, BK_ten]
lemma E4_4 (k : Ker K) {f g h} (a : Good f) (b : Good g) (d : Good h) (n c) : E4 K f g h (lc n c χ) = ∑ i ∈ range n, c i * E4 K f g h (χ i) :=
  int_lc (fun i => k.i2 (a.mulb b.1) (d.mulb (hχ i).1)) fun z => by simp only [lc, mul_sum]; congr! 1; /-> a✝ : x✝ ∈ range n  ⊢ K (z.1 - z.2) * (f z.1 * g z.1 * (h z.2 * (c x✝ * χ x✝ z.2))) = c x✝ * (K (z.1 - z.2) * (f z.1 * g z.1 * (h z.2 * χ x✝ z.2))) -/ ring
omit hχ in
def mat (w f g : Space → ℝ) : ℝ := ∫ x, w x * (f x * g x)
lemma mat_lc {w} (b : Bd w) (n c d) : mat w (lc n c χ) (lc n d χ) = ∑ i ∈ range n, ∑ j ∈ range n, c i * d j * mat w (χ i) (χ j) :=
  int_qf (fun i j => b.imul ((hχ i).mulb (hχ j).1).2) fun z => by simp only [lc]; /-> ⊢ w z * ((∑ i ∈ range n, c i * χ i z) * ∑ i ∈ range n, d i * χ i z) = ∑ i ∈ range n, ∑ j ∈ range n, c i * d j * (w z * (χ i z * χ j z)) -/ nsum
lemma inn_lc2 {φ : ℕ → Space → ℝ} (h : ∀ i, Good (φ i)) (n m c d) : inn (lc n c χ) (lc m d φ) = ∑ i ∈ range n, ∑ j ∈ range m, c i * d j * inn (χ i) (φ j) :=
  int_qf (fun i j => ((hχ i).mulb (h j).1).2) fun z => by simp only [lc]; /-> ⊢ (∑ i ∈ range n, c i * χ i z) * ∑ i ∈ range m, d i * φ i z = ∑ i ∈ range n, ∑ j ∈ range m, c i * d j * (χ i z * φ j z) -/ nsum
omit hχ
lemma inn_nn (f) : 0 ≤ inn f f := integral_nonneg fun _ => mul_self_nonneg _
lemma inn_ac {f g h} (a : Good f) (b : Good g) (d : Bd h) (c : ℝ) : inn (fun x => f x + c * g x) h = inn f h + c * inn g h := by
  simp only [inn, add_mul, mul_assoc]; /-> ⊢ ∫ (y : Space), f y * h y + c * (g y * h y) = (∫ (y : Space), f y * h y) + c * ∫ (y : Space), g y * h y -/ rw [integral_add (a.mulb d).2 ((b.mulb d).2.const_mul c), integral_const_mul]
lemma Good.ac {f g : Space → ℝ} (a : Good f) (b : Good g) (c : ℝ) : Good fun x => f x + c * g x := a.add (.bmul (.const c) b)
lemma inn_2 {f g f' g'} (a : Good f) (b : Good g) (a' : Good f') (b' : Good g') (c d : ℝ) : inn (fun x => f x + c * g x) (fun x => f' x + d * g' x) = inn f f' + d * inn f g' + c * (inn g f' + d * inn g g') := by
  rw [inn_ac a b (a'.ac b' d).1]; simp only [inn_comm f]; rw [inn_ac a' b' a.1]; simp only [inn_comm g]; /-> ⊢ inn f' f + d * inn g' f + c * inn (fun x => f' x + d * g' x) g = inn f' f + d * inn g' f + c * (inn f' g + d * inn g' g) -/ rw [inn_ac a' b' b.1]
lemma bessel (hχ : ∀ i, Good (χ i)) {n} (o : ∀ p < n, ∀ q < n, inn (χ p) (χ q) = dl p q) {f} (a : Good f) : ∑ l ∈ range n, inn f (χ l) ^ 2 ≤ inn f f := by
  have b := lc_good hχ n fun l => inn f (χ l)
  --> b : Good (lc n (fun l => inn f (χ l)) χ)
  have := inn_nn fun x => f x + (-1) * lc n (fun l => inn f (χ l)) χ x
  --> this : 0 ≤ inn (fun x => f x + -1 * lc n (fun l => inn f (χ l)) χ x) fun x => f x + -1 * lc n (fun l => inn f (χ l)) χ x
  rw [inn_2 a b a b, inn_lc2 hχ hχ, inn_comm (lc _ _ _), inn_lc' hχ a.1, sc (f := fun i => ∑ j ∈ range n, _) fun i h => sc fun j k => by rw [o i h j k]] at this
  --> this : 0 ≤ inn f f + -1 * ∑ i ∈ range n, inn f (χ i) * inn f (χ i) + -1 * (∑ i ∈ range n, inn f (χ i) * inn f (χ i) + -1 * ∑ i ∈ range n, ∑ i_1 ∈ range n, inn f (χ i) * inn f (χ i_1) * dl i i_1)
  revert this; rdl [pow_two]; intro; /-> this✝ : 0 ≤ inn f f + -1 * ∑ i ∈ range n, inn f (χ i) * inn f (χ i) + -1 * (∑ i ∈ range n, inn f (χ i) * inn f (χ i) + -1 * ∑ i ∈ range n, inn f (χ i) * inn f (χ i))  ⊢ ∑ x ∈ range n, inn f (χ x) * inn f (χ x) ≤ inn f f -/ linarith
lemma bessel_fs {ι : Type} [Fintype ι] [DecidableEq ι] {e : ι → X → ℝ} (he : ∀ p, Good (e p)) (o : ∀ p q, ∫ y, e p y * e q y = dl p q) {n} (F : FS X (n+1)) :
    ∑ r, Ip (An (he r) F) (An (he r) F) ≤ (n+1) * Ip F F := by
  let t (r) (x : Fin (n+1) → X) := e r (x 0) * (An (he r) F).1 (Fin.removeNth 0 x)
  have g (r) : Good (t r) := good_rm (he r) (An (he r) F).2.1 0
  have gs := Good.sum univ g
  --> gs : Good fun x => ∑ i, t i x
  have a (r) : ∫ x, t r x * F.1 x = ∫ x, (An (he r) F).1 x * (An (he r) F).1 x := by
    rw [int_cs ((g r).mulb F.2.1.1).2]; congr 1; ext x
    --> x : Fin n → X  ⊢ ∫ (y : X), t r (cs y x) * ↑F (cs y x) = ↑((An ⋯) F) x * ↑((An ⋯) F) x
    simp only [t, Fin.cons_zero, Fin.removeNth_zero, Fin.tail_cons, mul_right_comm _ _ (F.1 _), integral_mul_const]; /-> ⊢ (∫ (a : X), e r a * ↑F (cs a x)) * ↑((An ⋯) F) x = ↑((An ⋯) F) x * ↑((An ⋯) F) x -/ rfl
  have b (r s) : ∫ x, t r x * t s x = dl r s * ∫ x, (An (he r) F).1 x * (An (he s) F).1 x := by
    rw [int_cs ((g r).mulb (g s).1).2, ← integral_const_mul]; congr 1; ext x; rw [← o, ← integral_mul_const]; congr 1; ext y; simp [t]; /-> x : Fin n → X;  y : X  ⊢ e r y * ↑((An ⋯) F) x * (e s y * ↑((An ⋯) F) x) = e r y * e s y * (↑((An ⋯) F) x * ↑((An ⋯) F) x) -/ ring
  have := integral_mono ((gs.mulb F.2.1.1).2.const_mul 2) ((F.2.1.mulb F.2.1.1).2.add (gs.mulb gs.1).2) fun x => by simp only [Pi.add_apply]; /-> x : Fin (n + 1) → X  ⊢ 2 * ((∑ i, t i x) * ↑F x) ≤ ↑F x * ↑F x + (∑ i, t i x) * ∑ i, t i x -/ linarith [sq_nonneg (F.1 x - ∑ r, t r x)]
  --> this : ∫ (x : Fin (n + 1) → X), 2 * ((∑ i, t i x) * ↑F x) ≤ ∫ (x : Fin (n + 1) → X), ((fun x => ↑F x * ↑F x) + fun x => (∑ i, t i x) * ∑ i, t i x) x
  rw [integral_const_mul, integral_add' (F.2.1.mulb F.2.1.1).2 (gs.mulb gs.1).2, int_qf (s := univ) (t := univ) (c := fun _ _ => 1) (F := fun x => (∑ r, t r x) * ∑ r, t r x) (fun r s => ((g r).mulb (g s).1).2) (by simp [sum_mul_sum])] at this
  --> this : 2 * ∫ (a : Fin (n + 1) → X), (∑ i, t i a) * ↑F a ≤ (∫ (a : Fin (n + 1) → X), ↑F a * ↑F a) + ∑ i, ∑ j, 1 * ∫ (x : Fin (n + 1) → X), t i x * t j x
  simp only [sum_mul] at this; rw [integral_finset_sum _ fun r _ => ((g r).mulb F.2.1.1).2] at this
  --> this : 2 * ∑ i, ∫ (a : Fin (n + 1) → X), t i a * ↑F a ≤ …
  simp only [a, b, dl, one_mul, ite_mul, zero_mul, sum_ite_eq, mem_univ, if_true] at this
  --> this : 2 * ∑ x, ∫ (x_1 : Fin n → X), ↑((An ⋯) F) x_1 * ↑((An ⋯) F) x_1 ≤ … + ∑ x, ∫ (x_1 : Fin n → X), ↑((An ⋯) F) x_1 * ↑((An ⋯) F) x_1
  simp only [Ip_eq, ← sum_div, Nat.factorial_succ]; push_cast; rw [← mul_div_assoc, mul_div_mul_left _ _ (by positivity)]; /-> ⊢ (∑ i, ∫ (x : Fin n → X), ↑((An ⋯) F) x * ↑((An ⋯) F) x) / ↑n.factorial ≤ (∫ (x : Fin (n + 1) → X), ↑F x * ↑F x) / ↑n.factorial -/ exact div_le_div_of_nonneg_right (by linarith) (by positivity)
def eta (b g : ℝ) : ℝ := 2 * b * g / (2 * b - g)
def wg (b g h d : ℝ) : ℝ := vol (2*b + 2*b) * ov (eta b g) (eta b h) d / (vol (2*b + eta b g) * vol (2*b + eta b h))
lemma vol_pos {a} (h : 0 < a) : 0 < vol a := by unfold vol; positivity
lemma w_point {ι : Type} [Fintype ι] {b : ℝ} (hb : 0 < b) (g : ι → ℝ) (z : ι → Space) (h : ∀ k, 0 < g k ∧ g k < 2 * b) (x : Fin 10 → X) (ψ : ℝ) (u : ι → ℝ) :
    0 ≤ 10 * (ψ * ψ) + 2 * (pk (G b 0) x * ψ^2) + 2 * (∑ k, rho (G (g k) (z k)) x * (ψ * u k)) + ∑ k, ∑ l, wg b (g k) (g l) (ds (z k) (z l)) * (u k * u l) := by
  have ep (k) : 0 < eta b (g k) := div_pos (mul_pos (by positivity) (h k).1) (sub_pos.2 (h k).2)
  have b2 : 0 < 2 * b := by positivity
  have vp (k) := vol_pos (add_pos b2 (ep k)); have v := vol_pos (add_pos b2 b2)
  --> vp : ∀ (k : ι), 0 < vol (2 * b + eta b (g k));  v : 0 < vol (2 * b + 2 * b)
  let f : Fin 10 ⊕ ι → Space → ℝ := Sum.elim (fun i => G (2*b) (x i).1) fun k => G (eta b (g k)) (z k)
  let c : Fin 10 ⊕ ι → ℝ := Sum.elim (fun _ => ψ / vol (2*b+2*b)) fun k => u k / vol (2*b + eta b (g k))
  have gf (i) : Good (f i) := by cases i; /-> val✝ : Fin 10  ⊢ Good (f (Sum.inl val✝)) -/ exacts [G_good b2 _, G_good (ep _) _]
  let m (i j) := vol (2*b+2*b) * c i * c j * inn (f i) (f j)
  have p : 0 ≤ ∑ i, ∑ j, m i j := (integral_nonneg (f := fun y => vol (2*b+2*b) * (∑ i, c i * f i y)^2) fun y => by simp only [Pi.zero_apply]; positivity).trans_eq
    (int_qf (fun i j => ((gf i).mulb (gf j).1).2) fun y => by rw [pow_two, sum_mul_sum]; simp only [mul_sum]; congr! 2; /-> y : Space;  x✝¹ : Fin 10 ⊕ ι;  a✝¹ : x✝¹ ∈ univ;  x✝ : Fin 10 ⊕ ι;  a✝ : x✝ ∈ univ  ⊢ vol (2 * b + 2 * b) * (c x✝¹ * f x✝¹ y * (c x✝ * f x✝ y)) = vol (2 * b + 2 * b) * c x✝¹ * c x✝ * (f x✝¹ y * f x✝ y) -/ ring)
  have sy (i j) : m i j = m j i := by simp only [m, inn_comm (f i)]; /-> ⊢ vol (2 * b + 2 * b) * c i * c j * inn (f j) (f i) = vol (2 * b + 2 * b) * c j * c i * inn (f j) (f i) -/ ring
  have m1 (i j) : m (.inl i) (.inl j) = G b 0 ((x i).1 - (x j).1) * ψ^2 := by
    simp only [m, f, c, Sum.elim_inl, inn_GG (add_pos b2 b2), ov, G_sub]; rw [show 2*b*(2*b)/(2*b+2*b) = b by field_simp; ring, G]; generalize vol _ = w at v ⊢; /-> w : ℝ;  v : 0 < w  ⊢ w * (ψ / w) * (ψ / w) * (w * rexp (-b * ds (x i).1 (x j).1)) = rexp (-b * ds (x i).1 (x j).1) * ψ ^ 2 -/ field_simp
  have m2 (i k) : m (.inl i) (.inr k) = G (g k) (z k) (x i).1 * (ψ * u k) := by
    have := (sub_pos.2 (h k).2).ne'; have q := vp k
    --> this : 2 * b - g k ≠ 0;  q : 0 < vol (2 * b + eta b (g k))
    simp only [m, f, c, Sum.elim_inl, Sum.elim_inr, inn_GG (add_pos b2 (ep k)), ov]
    --> ⊢ vol (2 * b + 2 * b) * (ψ / vol (2 * b + 2 * b)) * (u k / vol (2 * b + eta b (g k))) * (vol (2 * b + eta b (g k)) * rexp (-(2 * b * eta b (g k) / (2 * b + eta b (g k))) * ds (x i).1 (z k))) = G (g k) (z k) (x i).1 * (ψ * u k)
    rw [show 2*b*eta b (g k)/(2*b+eta b (g k)) = g k by rw [div_eq_iff (add_pos b2 (ep k)).ne', eta]; field_simp; ring, G]; generalize vol (2*b+2*b) = w at v ⊢; generalize vol _ = w' at q ⊢; /-> w : ℝ;  v : 0 < w;  w' : ℝ;  q : 0 < w'  ⊢ w * (ψ / w) * (u k / w') * (w' * rexp (-g k * ds (x i).1 (z k))) = rexp (-g k * ds (x i).1 (z k)) * (ψ * u k) -/ field_simp
  have m3 (k l) : m (.inr k) (.inr l) = wg b (g k) (g l) (ds (z k) (z l)) * (u k * u l) := by
    simp only [m, f, c, Sum.elim_inr, inn_GG (add_pos (ep k) (ep l)), wg]; /-> ⊢ vol (2 * b + 2 * b) * (u k / vol (2 * b + eta b (g k))) * (u l / vol (2 * b + eta b (g l))) * ov (eta b (g k)) (eta b (g l)) (ds (z k) (z l)) = vol (2 * b + 2 * b) * ov (eta b (g k)) (eta b (g l)) (ds (z k) (z l)) / (vol (2 * b + eta b (g k)) * vol (2 * b + eta b (g l))) * (u k * u l) -/ ring
  simp only [Fintype.sum_sum_type, sum_add_distrib] at p
  --> p : 0 ≤ ∑ a₁, ∑ a₁_1, m (Sum.inl a₁) (Sum.inl a₁_1) + ∑ a₂, ∑ a₁, m (Sum.inr a₂) (Sum.inl a₁) + (∑ a₁, ∑ a₂, m (Sum.inl a₁) (Sum.inr a₂) + ∑ a₂, ∑ a₂_1, m (Sum.inr a₂) (Sum.inr a₂_1))
  rw [tri_sum (fun i j => m (.inl i) (.inl j)) fun _ _ => sy _ _, sum_comm (f := fun i k => m (.inl i) (.inr k))] at p
  --> p : 0 ≤ ∑ i, m (Sum.inl i) (Sum.inl i) + 2 * ∑ i, ∑ j < i, m (Sum.inl i) (Sum.inl j) + … + (∑ y, ∑ x, m (Sum.inl x) (Sum.inr y) + …)
  simp only [sy (.inr _) (.inl _), m1, m2, m3, ← sum_mul, sub_self, show G b 0 0 = 1 by simp [G, ds], sum_const, card_univ, Fintype.card_fin, nsmul_eq_mul] at p
  --> p : 0 ≤ ↑10 * 1 * ψ ^ 2 + 2 * ((∑ i, ∑ i_1 < i, G b 0 ((x i).1 - (x i_1).1)) * ψ ^ 2) + ∑ x_1, (∑ i, G (g x_1) (z x_1) (x i).1) * (ψ * u x_1) + (∑ x_1, (∑ i, G (g x_1) (z x_1) (x i).1) * (ψ * u x_1) + ∑ x, ∑ x_1, wg b (g x) (g x_1) (ds (z x) (z x_1)) * (u x * u x_1))
  simp only [pk, rho]; push_cast at p; /-> p : 0 ≤ 10 * 1 * ψ ^ 2 + … + … + …  ⊢ 0 ≤ 10 * (ψ * ψ) + 2 * ((∑ i, ∑ j < i, G b 0 ((x i).1 - (x j).1)) * ψ ^ 2) + 2 * ∑ k, (∑ i, G (g k) (z k) (x i).1) * (ψ * u k) + … -/ linarith
include hχ
def fk : CAR (fun p q : ℕ × Fin 2 => inn (χ p.1) (χ q.1) * dl p.2 q.2) (fun n => FS X n) :=
  fock (fun p => spn (χ p.1) p.2) (fun p => (hχ p.1).sp p.2) fun p q => int_spn (hχ _) (hχ _) _ _
variable (F : FS X 10)
def ga := r1 (S := fun p q => inn (χ p) (χ q)) (fk hχ) F
def Ga := r2 (S := fun p q => inn (χ p) (χ q)) (fk hχ) F
def EE := Ep (S := fun p q => inn (χ p) (χ q)) (fk hχ) F
lemma lf_ga (p q) : Lf (s1 F.1) (fun ψ => inn (χ p) ψ * inn (χ q) ψ) (ga hχ F p q) := lf_g1' F (hχ p) (hχ q)
lemma lf_Ga (p q r s) : Lf (s2 F.1) (fun ψ => BK 1 (ten (χ p) (χ q)) ψ * BK 1 (ten (χ r) (χ s)) ψ) (Ga hχ F p q r s) :=
  lf_ip (u := fun σ : Fin 2 × Fin 2 => An ((hχ q).sp σ.2) (An ((hχ p).sp σ.1) F)) (v := fun σ : Fin 2 × Fin 2 => An ((hχ s).sp σ.2) (An ((hχ r).sp σ.1) F)) fun σ x => by rw [An_sp2 (hχ p) (hχ q), An_sp2 (hχ r) (hχ s)]
omit hχ in
lemma bd_rho {w : Space → ℝ} (b : Bd w) (n) : Bd (rho (n := n) w) := Bd.sum _ fun i => b.cmp (by fun_prop)
def Mw {w : Space → ℝ} (b : Bd w) {n} (F : FS X n) : FS X n := ⟨fun x => rho w x * F.1 x, .bmul (bd_rho b n) F.2.1, fun τ x => by
  --> ⊢ (fun x => rho w x * ↑F x) (x ∘ ⇑τ) = sg τ * (fun x => rho w x * ↑F x) x
  have : rho w (x ∘ τ) = rho w x := Fintype.sum_equiv τ _ _ fun _ => rfl
  simp only [this, F.2.2 τ]; /-> ⊢ rho w x * (sg τ * ↑F x) = sg τ * (rho w x * ↑F x) -/ ring⟩
lemma Mw_E {w : Space → ℝ} (b : Bd w) : ∃ s : ℕ → ℕ → ℝ, (∀ p q, s p q = s q p) ∧ ∀ p q, Ip (Mw b F) (EE hχ F p q) = g1 F (fun x => w x * χ p x) (χ q) + s p q := by
  refine ⟨fun p q => ∑ σ, Ip (Mw b (An ((hχ p).sp σ) F)) (An ((hχ q).sp σ) F), fun p q => sum_congr rfl fun σ _ => ?_, fun p q => ?_⟩
  --> p q : ℕ;  σ : Fin 2;  x✝ : σ ∈ univ
  --> ⊢ (Ip (Mw b ((An ⋯) F))) ((An ⋯) F) = (Ip (Mw b ((An ⋯) F))) ((An ⋯) F)
  · simp only [Ip_eq, Mw, mul_right_comm]
  --> p q : ℕ
  --> ⊢ (Ip (Mw b F)) (EE hχ F p q) = g1 F (fun x => w x * χ p x) (χ q) + (fun p q => ∑ σ, (Ip (Mw b ((An ⋯) F))) ((An ⋯) F)) p q
  rw [g1, (lf_g1' F (.bmul b (hχ p)) (hχ q)).e, ← sum_add_distrib, EE, Ep, map_sum]; refine sum_congr rfl fun σ _ => ((fk hχ).adj' _ _ _).trans ?_
  --> σ : Fin 2;  x✝ : σ ∈ univ
  --> ⊢ ((fk hχ).ip (((fk hχ).a (p, σ)) (Mw b F))) (((fk hχ).a (q, σ)) F) = (Ip ((An ⋯) F)) ((An ⋯) F) + (Ip (Mw b ((An ⋯) F))) ((An ⋯) F)
  rw [← LinearMap.map_add₂]; change Ip (An ((hχ p).sp σ) _) (An ((hχ q).sp σ) F) = _; congr 2; ext x
  --> x : Fin 9 → X  ⊢ ↑((An ⋯) (Mw b F)) x = ↑((An ⋯) F + Mw b ((An ⋯) F)) x
  change _ = _ + rho w x * _
  --> ⊢ ↑((An ⋯) (Mw b F)) x = ↑((An ⋯) F) x + rho w x * ↑((An ⋯) F) x
  change ann _ _ x = ann _ _ x + rho w x * ann _ _ x
  --> ⊢ ann (spn (χ p) σ) (↑(Mw b F)) x = ann (spn (fun x => w x * χ p x) σ) (↑F) x + rho w x * ann (spn (χ p) σ) (↑F) x
  simp only [ann]; rw [← integral_const_mul, ← integral_add (ann_i ((Good.bmul b (hχ p)).sp σ) F.2.1 x) ((ann_i ((hχ p).sp σ) F.2.1 x).const_mul _)]
  --> ⊢ ∫ (y : X), spn (χ p) σ y * ↑(Mw b F) (cs y x) = ∫ (a : X), spn (fun x => w x * χ p x) σ a * ↑F (cs a x) + rho w x * (spn (χ p) σ a * ↑F (cs a x))
  congr 1; ext y; simp only [Mw, spn]; rw [rho, Fin.sum_univ_succ]; simp only [Fin.cons_zero, Fin.cons_succ, rho]; /-> y : X  ⊢ χ p y.1 * dl y.2 σ * ((w y.1 + ∑ x_1, w (x x_1).1) * ↑F (cs y x)) = w y.1 * χ p y.1 * dl y.2 σ * ↑F (cs y x) + (∑ x_1, w (x x_1).1) * (χ p y.1 * dl y.2 σ * ↑F (cs y x)) -/ ring
lemma w_many {b : ℝ} (hb : 0 < b) (M nk nm : ℕ) (z y : ℕ → Space) (g c : ℕ → ℝ) (h : ∀ k < nm, 0 < g k ∧ g k < 2 * b) (κ : ℕ → ℕ → ℕ → ℝ) (hκ : ∀ k p q, κ k p q = - κ k q p) (n1 : Ip F F = 1) :
    0 ≤ 10 + 2 * Ex F (pk (G b 0)) + 2 * (∑ k ∈ range nk, ∑ p ∈ range M, ∑ q ∈ range M, κ k p q * g1 F (fun x => G b (z k) x * χ p x) (χ q)) - 2 * (∑ k ∈ range nm, c k * Ex F (rho (G (g k) (y k))))
      + (∑ k ∈ range nm, ∑ l ∈ range nm, c k * c l * wg b (g k) (g l) (ds (y k) (y l)))
      + ∑ p ∈ range M, ∑ q ∈ range M, ∑ r ∈ range M, ∑ s ∈ range M, (∑ k ∈ range nk, κ k p q * ∑ l ∈ range nk, wg b b b (ds (z k) (z l)) * κ l r s) * kG (fun p q => inn (χ p) (χ q)) (ga hχ F) (Ga hχ F) p q r s := by
  obtain ⟨u, hu⟩ : ∃ u : ℕ → FS X 10, ∀ k, u k = ∑ p ∈ range M, ∑ q ∈ range M, κ k p q • EE hχ F p q := ⟨_, fun _ => rfl⟩
  have as (k) (s : ℕ → ℕ → ℝ) (e : ∀ p q, s p q = s q p) : ∑ p ∈ range M, ∑ q ∈ range M, κ k p q * s p q = 0 := by
    rw [← self_eq_neg]; conv_lhs => rw [sum_comm]
    --> ⊢ ∑ y ∈ range M, ∑ x ∈ range M, κ k x y * s x y = -∑ p ∈ range M, ∑ q ∈ range M, κ k p q * s p q
    simp only [← sum_neg_distrib]; congr! 2; rw [hκ, e]; /-> a✝¹ : x✝¹ ∈ range M;  a✝ : x✝ ∈ range M  ⊢ -κ k x✝¹ x✝ * s x✝¹ x✝ = -(κ k x✝¹ x✝ * s x✝¹ x✝) -/ ring
  have e1 (p q) : Ip F (EE hχ F p q) = ga hχ F p q := Ep_1 (S := fun p q => inn (χ p) (χ q)) (fk hχ) F p q
  have e2 (p q r s) : Ip (EE hχ F p q) (EE hχ F r s) = kG (fun p q => inn (χ p) (χ q)) (ga hχ F) (Ga hχ F) p q r s := Ep_2 (S := fun p q => inn (χ p) (χ q)) (fk hχ) F p q r s
  have u0 (k) : Ip F (u k) = 0 := by simp only [hu, map_sum, map_smul, e1]; /-> ⊢ ∑ x ∈ range M, ∑ x_1 ∈ range M, κ k x x_1 • ga hχ F x x_1 = 0 -/ exact as k _ (r1_sy _ _)
  have u1 (k) : Ip (Mw (G_bd hb.le (z k)) F) (u k) = ∑ p ∈ range M, ∑ q ∈ range M, κ k p q * g1 F (fun x => G b (z k) x * χ p x) (χ q) := by
    obtain ⟨s, a, e⟩ := Mw_E hχ F (G_bd hb.le (z k))
    --> s : ℕ → ℕ → ℝ;  a : ∀ (p q : ℕ), s p q = s q p
    --> e : ∀ (p q : ℕ), (Ip (Mw ⋯ F)) (EE hχ F p q) = g1 F (fun x => G b (z k) x * χ p x) (χ q) + s p q
    simp only [hu, map_sum, map_smul, e, smul_eq_mul, mul_add, sum_add_distrib, as k s a, add_zero]
  have gen {ι : Type} [Fintype ι] (g : ι → ℝ) (z : ι → Space) (h : ∀ k, 0 < g k ∧ g k < 2 * b) (u : ι → FS X 10) :
      0 ≤ 10 * Ip F F + 2 * Ex F (pk (G b 0)) + 2 * (∑ k, Ip (Mw (G_bd (h k).1.le (z k)) F) (u k)) + ∑ k, ∑ l, wg b (g k) (g l) (ds (z k) (z l)) * Ip (u k) (u l) := by
    have i1 := (F.2.1.mulb F.2.1.1).2.const_mul 10
    --> i1 : Integrable (fun x => 10 * (↑F x * ↑F x)) volume
    have i2 := (Bd.imul (f := pk (G b 0)) (Bd.sum _ fun i => Bd.sum _ fun j => (G_bd hb.le 0).cmp (by fun_prop)) F.2.1.sq.2).const_mul 2
    --> i2 : Integrable (fun x => 2 * (pk (G b 0) x * ↑F x ^ 2)) volume
    have j3 (k) (_ : k ∈ univ) := (bd_rho (G_bd (h k).1.le (z k)) 10).imul (F.2.1.mulb (u k).2.1.1).2
    --> j3 : ∀ k ∈ univ, Integrable (fun x => rho (G (g k) (z k)) x * (↑F x * ↑(u k) x)) volume
    have i3 := (integrable_finset_sum _ j3).const_mul 2
    --> i3 : Integrable (fun x => 2 * ∑ i, rho (G (g i) (z i)) x * (↑F x * ↑(u i) x)) volume
    have j4 (k l) := ((u k).2.1.mulb (u l).2.1.1).2
    --> j4 : ∀ (k l : ι), Integrable (fun x => ↑(u k) x * ↑(u l) x) volume
    have i4 := integrable_finset_sum univ fun k _ => integrable_finset_sum univ fun l _ => (j4 k l).const_mul (wg b (g k) (g l) (ds (z k) (z l)))
    --> i4 : Integrable (fun a => ∑ i, ∑ i_1, wg b (g i) (g i_1) (ds (z i) (z i_1)) * (↑(u i) a * ↑(u i_1) a)) volume
    refine (div_nonneg (integral_nonneg (μ := volume) fun x => w_point hb g z h x (F.1 x) fun k => (u k).1 x) (Nat.cast_nonneg (10:ℕ).factorial)).trans_eq ?_
    --> ⊢ (∫ (x : Fin 10 → X), 10 * (↑F x * ↑F x) + 2 * (pk (G b 0) x * ↑F x ^ 2) + 2 * ∑ k, rho (G (g k) (z k)) x * (↑F x * ↑(u k) x) + ∑ k, ∑ l, wg b (g k) (g l) (ds (z k) (z l)) * (↑(u k) x * ↑(u l) x)) / ↑(Nat.factorial 10) = …
    rw [integral_add ((i1.fun_add i2).fun_add i3) i4, integral_add (i1.fun_add i2) i3, integral_add i1 i2, int_qf j4 fun _ => rfl]
    --> ⊢ ((((∫ (a : Fin 10 → X), 10 * (↑F a * ↑F a)) + ∫ (a : Fin 10 → X), 2 * (pk (G b 0) a * ↑F a ^ 2)) + ∫ (a : Fin 10 → X), 2 * ∑ i, rho (G (g i) (z i)) a * (↑F a * ↑(u i) a)) + ∑ i, ∑ j, wg b (g i) (g j) (ds (z i) (z j)) * ∫ (x : Fin 10 → X), ↑(u i) x * ↑(u j) x) / ↑(Nat.factorial 10) = …
    simp only [integral_const_mul]; rw [integral_finset_sum _ j3]
    --> ⊢ ((((10 * ∫ (a : Fin 10 → X), ↑F a * ↑F a) + 2 * ∫ (a : Fin 10 → X), pk (G b 0) a * ↑F a ^ 2) + 2 * ∑ i, ∫ (a : Fin 10 → X), …) + …) / ↑(Nat.factorial 10) = …
    simp only [add_div, mul_div_assoc, sum_div, Ip_eq, Ex, Mw, mul_assoc]
  have := gen (ι := Fin nk ⊕ Fin nm) (Sum.elim (fun _ => b) (g ·)) (Sum.elim (z ·) (y ·)) (by rintro (k | k); exacts [⟨hb, by simp only [Sum.elim_inl]; linarith⟩, h k k.2]) (Sum.elim (u ·) fun k => (-c k) • F)
  --> this : 0 ≤ 10 * (Ip F) F + 2 * Ex F (pk (G b 0)) + 2 * ∑ k, (Ip (Mw ⋯ F)) (Sum.elim (fun x => u ↑x) (fun k => -c ↑k • F) k) + ∑ k, ∑ l, wg b (Sum.elim (fun x => b) (fun x => g ↑x) k) (Sum.elim (fun x => b) (fun x => g ↑x) l) (ds (Sum.elim (fun x => z ↑x) (fun x => y ↑x) k) (Sum.elim (fun x => z ↑x) (fun x => y ↑x) l)) * (Ip (Sum.elim (fun x => u ↑x) (fun k => -c ↑k • F) k)) (Sum.elim (fun x => u ↑x) (fun k => -c ↑k • F) l)
  have mw {w} (b : Bd w) : Ip (Mw b F) F = Ex F (rho w) := by simp only [Ip_eq, Mw, Ex, pow_two, mul_assoc]
  simp only [Fintype.sum_sum_type, Sum.elim_inl, Sum.elim_inr, map_smul, LinearMap.smul_apply, smul_eq_mul, n1, u0, Ip_sy (u _) F, u1, mw, mul_zero, sum_const_zero, add_zero, zero_add] at this
  --> this : 0 ≤ 10 * 1 + 2 * Ex F (pk (G b 0)) + 2 * (∑ a₁, ∑ p ∈ range M, ∑ q ∈ range M, κ (↑a₁) p q * g1 F (fun x => G b (z ↑a₁) x * χ p x) (χ q) + ∑ a₂, -c ↑a₂ * Ex F (rho (G (g ↑a₂) (y ↑a₂)))) + (∑ a₁, ∑ a₁_1, wg b b b (ds (z ↑a₁) (z ↑a₁_1)) * (Ip (u ↑a₁)) (u ↑a₁_1) + ∑ x, ∑ a₂, wg b (g ↑x) (g ↑a₂) (ds (y ↑x) (y ↑a₂)) * (-c ↑a₂ * (-c ↑x * 1)))
  refine this.trans_eq ?_
  --> ⊢ 10 * 1 + 2 * Ex F (pk (G b 0)) + 2 * (∑ a₁, ∑ p ∈ range M, ∑ q ∈ range M, κ (↑a₁) p q * g1 F (fun x => G b (z ↑a₁) x * χ p x) (χ q) + ∑ a₂, -c ↑a₂ * Ex F (rho (G (g ↑a₂) (y ↑a₂)))) + (∑ a₁, ∑ a₁_1, wg b b b (ds (z ↑a₁) (z ↑a₁_1)) * (Ip (u ↑a₁)) (u ↑a₁_1) + ∑ x, ∑ a₂, wg b (g ↑x) (g ↑a₂) (ds (y ↑x) (y ↑a₂)) * (-c ↑a₂ * (-c ↑x * 1))) = …
  obtain ⟨A, hA⟩ : ∃ A : ℕ → ℕ → ℝ, ∀ k l, wg b b b (ds (z k) (z l)) = A k l := ⟨_, fun _ _ => rfl⟩
  have uu : ∑ k ∈ range nk, ∑ l ∈ range nk, A k l * Ip (u k) (u l) = ∑ p ∈ range M, ∑ q ∈ range M, ∑ r ∈ range M, ∑ s ∈ range M, (∑ k ∈ range nk, κ k p q * ∑ l ∈ range nk, A k l * κ l r s) * kG (fun p q => inn (χ p) (χ q)) (ga hχ F) (Ga hχ F) p q r s := by
    simp only [hu, LinearMap.map_sum₂, LinearMap.map_smul₂]; simp only [map_sum, map_smul, e2, smul_eq_mul]; generalize kG _ _ _ = k; /-> k : ℕ → ℕ → ℕ → ℕ → ℝ  ⊢ ∑ x ∈ range nk, ∑ x_1 ∈ range nk, A x x_1 * ∑ x_2 ∈ range M, ∑ x_3 ∈ range M, κ x x_2 x_3 * ∑ x ∈ range M, ∑ x_4 ∈ range M, κ x_1 x x_4 * k x_2 x_3 x x_4 = ∑ p ∈ range M, ∑ q ∈ range M, ∑ r ∈ range M, ∑ s ∈ range M, … * k p q r s -/ nsum
  simp only [hA, ← uu]; simp only [sum_range (n := nk), sum_range (n := nm), neg_mul, mul_neg, neg_neg, mul_one, sum_neg_distrib]; simp only [mul_comm]; ring
omit hχ in
lemma lc_mul_lc {α : Type} (n c) (f : ℕ → α → ℝ) (x) : lc n c f x = ∑ i ∈ range n, c i * f i x := rfl
lemma w_tail (hs : ∀ σ x, Hc (s1 F.1 σ x)) {n} (o : ∀ p < n, ∀ q < n, inn (χ p) (χ q) = dl p q) (M) {e : ℕ → Space → ℝ} (he : ∀ q, Good (e q)) {δ : ℝ} (hδ : 0 < δ) :
    2 * ∑ q ∈ range M, g1 F (e q) (χ q) ≤ 2 * (∑ q ∈ range M, ∑ l ∈ range n, inn (e q) (χ l) * ga hχ F q l) + δ * (((9:ℕ) + 1) * Ip F F - ∑ l ∈ range n, ga hχ F l l)
      + 1 / δ * ∑ q ∈ range M, ∑ s ∈ range M, (inn (e q) (e s) - ∑ l ∈ range n, inn (e q) (χ l) * inn (e s) (χ l)) * ga hχ F q s := by
  refine ((Lf.sum _ fun q => lf_g1 F (he q) (hχ q)).mul 2).le ((((Lf.sum _ fun q => Lf.sum _ fun l => (lf_ga hχ F q l).mul _).mul 2).add (((lf_nrm F).sub (Lf.sum _ fun l => lf_ga hχ F l l)).mul δ)).add ((Lf.sum _ fun q => Lf.sum _ fun l => (lf_ga hχ F q l).mul _).mul _)) fun σ x => ?_
  --> σ : Fin 2;  x : Fin 9 → X  ⊢ (long)
  have a := (hs σ x).g; generalize s1 F.1 σ x = ψ at a
  --> ψ : Space → ℝ;  a : Good ψ
  --> ⊢ 2 * ∑ i ∈ range M, inn (e i) ψ * inn (χ i) ψ ≤ 2 * ∑ i ∈ range M, ∑ i_1 ∈ range n, inn (e i) (χ i_1) * (inn (χ i) ψ * inn (χ i_1) ψ) + δ * (inn ψ ψ - ∑ i ∈ range n, inn (χ i) ψ * inn (χ i) ψ) + 1 / δ * ∑ i ∈ range M, ∑ i_1 ∈ range M, (inn (e i) (e i_1) - ∑ l ∈ range n, inn (e i) (χ l) * inn (e i_1) (χ l)) * (inn (χ i) ψ * inn (χ i_1) ψ)
  have b := lc_good he M fun q => inn (χ q) ψ
  --> b : Good (lc M (fun q => inn (χ q) ψ) e)
  have := bessel hχ o (b.ac a (-δ))
  --> this : ∑ l ∈ range n, inn (fun x => lc M (fun q => inn (χ q) ψ) e x + -δ * ψ x) (χ l) ^ 2 ≤ inn (fun x => lc M (fun q => inn (χ q) ψ) e x + -δ * ψ x) fun x => lc M (fun q => inn (χ q) ψ) e x + -δ * ψ x
  rw [inn_2 b a b a, inn_lc2 he he] at this
  --> this : … ≤ ∑ i ∈ range M, ∑ j ∈ range M, inn (χ i) ψ * inn (χ j) ψ * inn (e i) (e j) + -δ * inn (lc M (fun q => inn (χ q) ψ) e) ψ + -δ * (inn ψ (lc M (fun q => inn (χ q) ψ) e) + -δ * inn ψ ψ)
  simp only [inn_ac b a (hχ _).1, inn_comm ψ (lc _ _ _), inn_comm ψ (χ _), inn_lc he a.1, inn_lc he (hχ _).1] at this
  --> this : ∑ x ∈ range n, (∑ i ∈ range M, inn (χ i) ψ * inn (e i) (χ x) + -δ * inn (χ x) ψ) ^ 2 ≤ … + -δ * ∑ i ∈ range M, inn (χ i) ψ * inn (e i) ψ + -δ * (∑ i ∈ range M, inn (χ i) ψ * inn (e i) ψ + -δ * inn ψ ψ)
  obtain ⟨O, hO⟩ : ∃ O : ℕ → ℝ, ∀ l, inn (χ l) ψ = O l := ⟨_, fun _ => rfl⟩
  obtain ⟨E, hE⟩ : ∃ E : ℕ → ℕ → ℝ, ∀ q l, inn (e q) (χ l) = E q l := ⟨_, fun _ _ => rfl⟩
  obtain ⟨T, hT⟩ : ∃ T : ℕ → ℕ → ℝ, ∀ q l, inn (e q) (e l) = T q l := ⟨_, fun _ _ => rfl⟩
  simp only [hO, hE, hT] at this ⊢
  --> this : ∑ x ∈ range n, (∑ x_1 ∈ range M, O x_1 * E x_1 x + -δ * O x) ^ 2 ≤ ∑ x ∈ range M, ∑ x_1 ∈ range M, O x * O x_1 * T x x_1 + -δ * ∑ x ∈ range M, O x * inn (e x) ψ + -δ * (∑ x ∈ range M, O x * inn (e x) ψ + -δ * inn ψ ψ)
  --> ⊢ 2 * ∑ x ∈ range M, inn (e x) ψ * O x ≤ 2 * ∑ x ∈ range M, ∑ x_1 ∈ range n, E x x_1 * (O x * O x_1) + δ * (inn ψ ψ - ∑ x ∈ range n, O x * O x) + 1 / δ * ∑ x ∈ range M, ∑ x_1 ∈ range M, (T x x_1 - ∑ x_2 ∈ range n, E x x_2 * E x_1 x_2) * (O x * O x_1)
  rw [← mul_le_mul_iff_right₀ hδ, mul_add, ← mul_assoc δ (1/δ), mul_one_div_cancel hδ.ne', one_mul, ← sub_nonneg]
  --> ⊢ 0 ≤ δ * (… + …) + … - δ * (2 * ∑ x ∈ range M, inn (e x) ψ * O x)
  refine (sub_nonneg.2 this).trans_eq ?_; simp only [pow_two]; /-> ⊢ ∑ x ∈ range M, ∑ x_1 ∈ range M, O x * O x_1 * T x x_1 + -δ * ∑ x ∈ range M, O x * inn (e x) ψ + -δ * (∑ x ∈ range M, O x * inn (e x) ψ + -δ * inn ψ ψ) - ∑ x ∈ range n, (∑ x_1 ∈ range M, O x_1 * E x_1 x + -δ * O x) * (∑ x_1 ∈ range M, O x_1 * E x_1 x + -δ * O x) = … -/ nsum
lemma bazley (rg : Rg F) {U : Space → ℝ} (bU : Bd U) (w b : ℕ → ℝ) (hb : ∀ t, 0 ≤ b t) (c : ℝ) (h : ∀ x ≠ 0, 0 < U x ∧ 1 ≤ U x * (cou x + c - ∑ t ∈ range 5, w t * G (b t) 0 x))
    (M n) (x y : ℕ → ℕ → ℕ → ℕ → ℝ) :
    2 * (∑ p ∈ range M, ∑ q ∈ range M, ((∑ k ∈ range M, ∑ l ∈ range M, x p q k l * Ga hχ F k l p q) + ∑ k ∈ range n, ∑ l ∈ range n, y p q k l * Ga hχ F k l p q))
      - ∑ p ∈ range M, ∑ q ∈ range M, ∑ r ∈ range M, ∑ s ∈ range M, BK U (pf M χ (x p q) + pf n χ (y p q)) (pf M χ (x r s) + pf n χ (y r s)) * Ga hχ F p q r s
      ≤ 2 * Ex F (pk cou) + c * (2 * Ex F (pk 1)) - ∑ t ∈ range 5, w t * (2 * Ex F (pk (G (b t) 0))) := by
  have k1 : Ker 1 := (Bd.const 1).ker
  have A := ((Lf.sum (range M) fun p => Lf.sum (range M) fun q => (Lf.sum (range M) fun k => Lf.sum (range M) fun l => (lf_Ga hχ F k l p q).mul (x p q k l)).add (Lf.sum (range n) fun k => Lf.sum (range n) fun l => (lf_Ga hχ F k l p q).mul (y p q k l))).mul 2).sub
    (Lf.sum (range M) fun p => Lf.sum (range M) fun q => Lf.sum (range M) fun r => Lf.sum (range M) fun s => (lf_Ga hχ F p q r s).mul (BK U (pf M χ (x p q) + pf n χ (y p q)) (pf M χ (x r s) + pf n χ (y r s))))
  refine A.le (((rg.pair ker_cou).2.add ((rg.pair k1).2.mul c)).sub (Lf.sum (range 5) fun t => (rg.pair (G_bd (hb t) 0).ker).2.mul (w t))) fun σ z => ?_
  --> σ : Fin 2 × Fin 2;  z : Fin 8 → X  ⊢ (long)
  clear A
  have bψ : Bd (s2 F.1 σ z) := F.2.1.1.cmp (by fun_prop)
  have iK {K} (k : Ker K) : Integrable fun v : Space × Space => K (v.1 - v.2) * (s2 F.1 σ z v * s2 F.1 σ z v) := by
    obtain ⟨w, G, gw, gG, w0, _, d⟩ := (rg (cs σ.1 fun i => (cs ((0:Space), σ.2) z i).2)).dom
    --> h : ∀ (x : Space), x ≠ 0 → 0 < U x ∧ 1 ≤ U x * (cou x + c - ∑ t ∈ range 5, w✝ t * Z.G (b t) 0 x)
    --> w : Space → ℝ;  G : (Fin 9 → Space) → ℝ;  gw : Good w;  gG : Good G;  w0 : ∀ (y : Space), 0 ≤ w y
    --> left✝ : ∀ (x : Fin 9 → Space), 0 ≤ G x
    --> d : ∀ (y : Space) (x : Fin 9 → Space), |↑F (zp (cs y x) (cs σ.1 fun i => (cs (0, σ.2) z i).2))| ≤ w y * G x
    obtain ⟨w', G', gw', gG', w0', _, d'⟩ := (rg (cs σ.2 fun i => (cs ((0:Space), σ.1) z i).2)).dom
    --> w' : Space → ℝ;  G' : (Fin 9 → Space) → ℝ;  gw' : Good w';  gG' : Good G'
    --> w0' : ∀ (y : Space), 0 ≤ w' y;  left✝ : ∀ (x : Fin 9 → Space), 0 ≤ G' x
    --> d' : ∀ (y : Space) (x : Fin 9 → Space), |↑F (zp (cs y x) (cs σ.2 fun i => (cs (0, σ.1) z i).2))| ≤ w' y * G' x
    obtain ⟨C, hC⟩ := gG.1.b; obtain ⟨C', hC'⟩ := gG'.1.b
    --> C : ℝ;  hC : ∀ (x : Fin 9 → Space), |G x| ≤ C;  C' : ℝ;  hC' : ∀ (x : Fin 9 → Space), |G' x| ≤ C'
    have sp (v : Space) (τ : Fin 2) : (fun i => (cs (v, τ) z i).2) = fun i => (cs ((0:Space), τ) z i).2 := by funext i; /-> i : Fin (8 + 1)  ⊢ (cs (v, τ) z i).2 = (cs (0, τ) z i).2 -/ cases i using Fin.cases <;> rfl
    refine k.ible (gw.mulb (.const C)) (gw'.2.mul_const C') measurable_id (bψ.mul bψ).m fun v => ?_
    --> v : Space × Space  ⊢ |s2 (↑F) σ z v * s2 (↑F) σ z v| ≤ w v.1 * C * (w' v.2 * C')
    have a : |s2 F.1 σ z v| ≤ w v.1 * C := by
      rw [s2, cs_zp v.1, sp]; /-> ⊢ |↑F (zp (cs v.1 fun i => (cs (v.2, σ.2) z i).1) (cs σ.1 fun i => (cs (0, σ.2) z i).2))| ≤ w v.1 * C -/ exact (d _ _).trans (mul_le_mul_of_nonneg_left ((le_abs_self _).trans (hC _)) (w0 _))
    rw [abs_mul]; refine mul_le_mul a ?_ (abs_nonneg _) ((abs_nonneg _).trans a)
    --> ⊢ |s2 (↑F) σ z v| ≤ w' v.2 * C'
    rw [s2, F.2.2.sw, abs_neg, cs_zp v.2, sp]; /-> ⊢ |↑F (zp (cs v.2 fun i => (cs (v.1, σ.1) z i).1) (cs σ.2 fun i => (cs (0, σ.1) z i).2))| ≤ w' v.2 * C' -/ exact (d' _ _).trans (mul_le_mul_of_nonneg_left ((le_abs_self _).trans (hC' _)) (w0' _))
  generalize s2 F.1 σ z = ψ at *
  --> ψ : Space × Space → ℝ;  bψ : Bd ψ
  --> iK : ∀ {K : Space → ℝ}, Ker K → Integrable (fun v => K (v.1 - v.2) * (ψ v * ψ v)) volume  ⊢ (long)
  obtain ⟨Y, hY⟩ : ∃ Y : ℕ → ℕ → Space × Space → ℝ, ∀ p q, pf M χ (x p q) + pf n χ (y p q) = Y p q := ⟨_, fun _ _ => rfl⟩
  have gY (p q) : Good (Y p q) := hY p q ▸ (pf_good hχ _ _).add (pf_good hχ _ _)
  have e (p q) : BK 1 (pf M χ (x p q)) ψ + BK 1 (pf n χ (y p q)) ψ = ∫ v, Y p q v * ψ v := by
    simp only [← hY, BK, Pi.one_apply, one_mul, Pi.add_apply, add_mul]; /-> ⊢ (∫ (z : Space × Space), pf M χ (x p q) z * ψ z) + ∫ (z : Space × Space), pf n χ (y p q) z * ψ z = ∫ (v : Space × Space), pf M χ (x p q) v * ψ v + pf n χ (y p q) v * ψ v -/ rw [integral_add ((pf_good hχ _ _).mulb bψ).2 ((pf_good hχ _ _).mulb bψ).2]
  simp only [BK_pf hχ k1 bψ] at e
  --> e : ∀ (p q : ℕ), ∑ k ∈ range M, ∑ l ∈ range M, x p q k l * BK 1 (ten (χ k) (χ l)) ψ + ∑ k ∈ range n, ∑ l ∈ range n, y p q k l * BK 1 (ten (χ k) (χ l)) ψ = …
  --> ⊢ (long)
  simp only [hY, ← mul_assoc (x _ _ _ _), ← mul_assoc (y _ _ _ _), ← sum_mul, ← add_mul, e]
  --> ⊢ 2 * ∑ x ∈ range M, ∑ x_1 ∈ range M, (∫ (v : Space × Space), Y x x_1 v * ψ v) * BK 1 (ten (χ x) (χ x_1)) ψ - ∑ x ∈ range M, ∑ x_1 ∈ range M, ∑ x_2 ∈ range M, ∑ x_3 ∈ range M, BK U (Y x x_1) (Y x_2 x_3) * (BK 1 (ten (χ x) (χ x_1)) ψ * BK 1 (ten (χ x_2) (χ x_3)) ψ) ≤ BK cou ψ ψ + c * BK 1 ψ ψ - ∑ i ∈ range 5, w i * BK (G (b i) 0) ψ ψ
  obtain ⟨O, hO⟩ : ∃ O : ℕ → ℕ → ℝ, ∀ p q, BK 1 (ten (χ p) (χ q)) ψ = O p q := ⟨_, fun _ _ => rfl⟩
  simp only [hO]
  --> ⊢ 2 * ∑ x ∈ range M, ∑ x_1 ∈ range M, … * O x x_1 - ∑ x ∈ range M, ∑ x_1 ∈ range M, ∑ x_2 ∈ range M, ∑ x_3 ∈ range M, BK U (Y x x_1) (Y x_2 x_3) * (O x x_1 * O x_2 x_3) ≤ …
  let T (v) := ∑ p ∈ range M, ∑ q ∈ range M, O p q * Y p q v
  have gT : Good T := Good.sum _ fun p => Good.sum _ fun q => .bmul (.const _) (gY p q)
  have t1 : ∫ v, T v * ψ v = ∑ p ∈ range M, ∑ q ∈ range M, O p q * ∫ v, Y p q v * ψ v := int_qf (fun p q => ((gY p q).mulb bψ).2) fun v => by simp only [T, sum_mul, mul_assoc]
  have t2 {H} (b : Bd H) : BK U T H = ∑ p ∈ range M, ∑ q ∈ range M, O p q * BK U (Y p q) H := int_qf (fun p q => (bU.cmp (by fun_prop)).imul ((gY p q).mulb b).2) fun v => by simp only [T, sum_mul, mul_sum]; congr! 2; /-> hb : ∀ (t : ℕ), 0 ≤ b✝ t;  h : ∀ (x : Space), x ≠ 0 → 0 < U x ∧ 1 ≤ U x * (cou x + c - ∑ t ∈ range 5, w t * G (b✝ t) 0 x);  H : Space × Space → ℝ;  b : Bd H;  v : Space × Space;  a✝¹ : x✝¹ ∈ range M;  a✝ : x✝ ∈ range M  ⊢ U (v.1 - v.2) * (O x✝¹ x✝ * Y x✝¹ x✝ v * H v) = O x✝¹ x✝ * (U (v.1 - v.2) * (Y x✝¹ x✝ v * H v)) -/ ring
  have i1 := (gT.mulb bψ).2.const_mul 2
  --> i1 : Integrable (fun x => 2 * (T x * ψ x)) volume
  have i2 : Integrable fun v : Space × Space => U (v.1 - v.2) * (T v * T v) := (bU.cmp (by fun_prop)).imul (gT.mulb gT.1).2
  have i3 := (iK k1).const_mul c
  --> i3 : Integrable (fun x => c * (1 (x.1 - x.2) * (ψ x * ψ x))) volume
  have j4 (t) (_ : t ∈ range 5) := (iK (G_bd (hb t) 0).ker).const_mul (w t)
  --> j4 : ∀ t ∈ range 5, Integrable (fun x => w t * (G (b t) 0 (x.1 - x.2) * (ψ x * ψ x))) volume
  have ae : ∀ᵐ z : Space × Space, z.1 ≠ z.2 := (Measure.ae_prod_iff_ae_ae (measurableSet_eq_fun measurable_fst measurable_snd).compl).2 (ae_of_all _ fun x => (Measure.ae_ne volume x).mono fun _ h => h.symm)
  have := integral_mono_ae (i1.sub i2) (((iK ker_cou).add i3).sub (integrable_finset_sum _ j4)) (ae.mono fun v hv => by
    --> v : Space × Space;  hv : v.1 ≠ v.2
    --> ⊢ ((fun x => 2 * (T x * ψ x)) - fun v => U (v.1 - v.2) * (T v * T v)) v ≤ (((fun v => cou (v.1 - v.2) * (ψ v * ψ v)) + fun x => c * (1 (x.1 - x.2) * (ψ x * ψ x))) - fun a => ∑ i ∈ range 5, w i * (G (b i) 0 (a.1 - a.2) * (ψ a * ψ a))) v
    obtain ⟨p, q⟩ := h _ (sub_ne_zero.2 hv)
    --> p : 0 < U (v.1 - v.2)
    --> q : 1 ≤ U (v.1 - v.2) * (cou (v.1 - v.2) + c - ∑ t ∈ range 5, w t * G (b t) 0 (v.1 - v.2))
    simp only [Pi.sub_apply, Pi.add_apply, Pi.one_apply, ← mul_assoc (w _), ← sum_mul]
    --> ⊢ 2 * (T v * ψ v) - U (v.1 - v.2) * (T v * T v) ≤ cou (v.1 - v.2) * (ψ v * ψ v) + c * (1 * (ψ v * ψ v)) - (∑ i ∈ range 5, w i * G (b i) 0 (v.1 - v.2)) * (ψ v * ψ v)
    rw [← mul_le_mul_iff_right₀ p]; /-> ⊢ U (v.1 - v.2) * (2 * (T v * ψ v) - U (v.1 - v.2) * (T v * T v)) ≤ U (v.1 - v.2) * (… - …) -/ linarith [sq_nonneg (U (v.1 - v.2) * T v - ψ v), mul_le_mul_of_nonneg_right q (sq_nonneg (ψ v))])
  --> this : ∫ (x : Space × Space), ((fun x => 2 * (T x * ψ x)) - fun v => U (v.1 - v.2) * (T v * T v)) x ≤ ∫ (x : Space × Space), (((fun v => cou (v.1 - v.2) * (ψ v * ψ v)) + fun x => c * (1 (x.1 - x.2) * (ψ x * ψ x))) - fun a => ∑ i ∈ range 5, w i * (G (b i) 0 (a.1 - a.2) * (ψ a * ψ a))) x
  rw [integral_sub' i1 i2, integral_sub' ((iK ker_cou).add i3) (integrable_finset_sum _ j4), integral_add' (iK ker_cou) i3, integral_finset_sum _ j4] at this
  --> this : (∫ (a : Space × Space), 2 * (T a * ψ a)) - ∫ (a : Space × Space), U (a.1 - a.2) * (T a * T a) ≤ ((∫ (a : Space × Space), cou (a.1 - a.2) * (ψ a * ψ a)) + ∫ (a : Space × Space), c * (1 (a.1 - a.2) * (ψ a * ψ a))) - ∑ i ∈ range 5, ∫ (a : Space × Space), …
  simp only [integral_const_mul, ← BK.eq_1, t1, t2 gT.1, BK_comm (Y _ _) T, t2 (gY _ _).1] at this
  --> this : (2 * ∑ p ∈ range M, ∑ q ∈ range M, O p q * ∫ (v : Space × Space), Y p q v * ψ v) - ∑ x ∈ range M, ∑ x_1 ∈ range M, O x x_1 * ∑ p ∈ range M, ∑ q ∈ range M, O p q * BK U (Y p q) (Y x x_1) ≤ BK cou ψ ψ + c * BK 1 ψ ψ - ∑ x ∈ range 5, w x * BK (G (b x) 0) ψ ψ
  refine le_of_eq_of_le ?_ this; congr 1
  --> ⊢ … = 2 * ∑ p ∈ range M, ∑ q ∈ range M, O p q * ∫ (v : Space × Space), Y p q v * ψ v
  · simp only [mul_comm]
  --> ⊢ … = ∑ x ∈ range M, ∑ x_1 ∈ range M, O x x_1 * ∑ p ∈ range M, ∑ q ∈ range M, O p q * BK U (Y p q) (Y x x_1)
  · simp only [mul_sum]; congr! 4; rw [BK_comm]; /-> a✝³ : x✝³ ∈ range M;  a✝² : x✝² ∈ range M;  a✝¹ : x✝¹ ∈ range M;  a✝ : x✝ ∈ range M  ⊢ BK U (Y x✝¹ x✝) (Y x✝³ x✝²) * (O x✝³ x✝² * O x✝¹ x✝) = O x✝³ x✝² * (O x✝¹ x✝ * BK U (Y x✝¹ x✝) (Y x✝³ x✝²)) -/ ring
end Z
end

noncomputable section
open MeasureTheory Finset
set_option synthInstance.maxSize 2048
namespace Z
open Real Filter
def Ng (s : ℝ) (A x : Space) : ℝ := 1 / √(π * s)^3 * G (1/s) A x
def clb (s d : ℝ) : ℝ := 2 / √π * ∫ v in (0:ℝ)..1/√s, exp (-d * v^2)
lemma inn_cm (c : ℝ) (f g) : inn (fun x => c * f x) g = c * inn f g := by simp only [inn, mul_assoc, integral_const_mul]
lemma Ng_hc {s} (h : 0 < s) (A) : Hc (Ng s A) := (G_hc (one_div_pos.2 h) A).cmul _
lemma Ng_d {s f} (h : 0 < s) (hf : Hc f) (A) : HasDerivAt (fun s => inn (Ng s A) f) (-1/2 * kin (Ng s A) f) s := by
  have a0 := one_div_pos.2 h
  --> a0 : 0 < 1 / s
  have m := hf.g.1.m
  --> m : Measurable f
  obtain ⟨i, D⟩ := hasDerivAt_integral_of_dominated_loc_of_deriv_le (μ := volume) (F := fun a x => G a A x * f x) (F' := fun a x => -ds x A * G a A x * f x) (x₀ := 1/s) (bound := fun x => 2 * s * ‖f x‖) (Ioi_mem_nhds (half_lt_self a0))
    (.of_forall fun a => ((G_sm a A).continuous.measurable.mul m).aestronglyMeasurable) ((G_good a0 A).mulb hf.g.1).2 (Measurable.aestronglyMeasurable (by unfold G ds; /-> ⊢ Measurable fun x => (-∑ k, (x.ofLp k - A.ofLp k) ^ 2) * rexp (-(1 / s) * ∑ k, (x.ofLp k - A.ofLp k) ^ 2) * f x -/ fun_prop))
    (ae_of_all _ fun x a ha => by
      --> x : Space;  a : ℝ;  ha : a ∈ Set.Ioi (1 / s / 2)  ⊢ ‖-ds x A * G a A x * f x‖ ≤ 2 * s * ‖f x‖
      rw [norm_mul]; gcongr; rw [neg_mul, norm_neg, norm_of_nonneg (mul_nonneg (ds_nn _ _) (G_pos _ _ _).le), G, neg_mul, exp_neg, ← div_eq_mul_inv, div_le_iff₀ (exp_pos _)]
      --> ⊢ ds x A ≤ 2 * s * rexp (a * ds x A)
      have : 1 ≤ 2 * s * a := by have := Set.mem_Ioi.1 ha; field_simp at this; /-> this : 1 < s * 2 * a -/ linarith
      nlinarith [ds_nn x A, add_one_le_exp (a * ds x A)]) (hf.g.2.norm.const_mul _)
    (ae_of_all _ fun x a _ => ((((hasDerivAt_neg' a).mul_const (ds x A)).exp).mul_const (f x)).congr_deriv (by simp only [G]; /-> x : Space;  a : ℝ;  x✝ : a ∈ Set.Ioi (1 / s / 2)  ⊢ rexp (-a * ds x A) * (-1 * ds x A) * f x = -ds x A * rexp (-a * ds x A) * f x -/ ring))
  --> i : Integrable (fun x => -ds x A * G (1 / s) A x * f x) volume
  --> D : HasDerivAt (fun n => ∫ (a : Space), G n A a * f a) (∫ (a : Space), -ds a A * G (1 / s) A a * f a) (1 / s)
  have k : kin (Ng s A) f = 1 / √(π * s)^3 * (3 / s * inn (G (1/s) A) f + 2 / s^2 * ∫ x, -ds x A * G (1/s) A x * f x) := by
    have := kin_lc (fun _ => G_hc a0 A) hf 1 fun _ => 1 / √(π * s)^3
    --> this : kin (lc 1 (fun x => 1 / √(π * s) ^ 3) fun x => G (1 / s) A) f = ∑ i ∈ range 1, 1 / √(π * s) ^ 3 * kin (G (1 / s) A) f
    simp only [lc_s, lc_0, zero_add, sum_range_one] at this; refine this.trans (congrArg _ ?_)
    --> this : kin (fun x => 1 / √(π * s) ^ 3 * G (1 / s) A x) f = 1 / √(π * s) ^ 3 * kin (G (1 / s) A) f
    --> ⊢ kin (G (1 / s) A) f = 3 / s * inn (G (1 / s) A) f + 2 / s ^ 2 * ∫ (x : Space), -ds x A * G (1 / s) A x * f x
    rw [kin_G hf a0, inn, inn, ← integral_const_mul, ← integral_const_mul, ← integral_add (((G_good a0 A).mulb hf.g.1).2.const_mul _) (i.const_mul _)]; congr 1; ext x; rw [TG]; /-> x : Space  ⊢ (3 * (1 / s) - 2 * (1 / s) ^ 2 * ds x A) * G (1 / s) A x * f x = 3 / s * (G (1 / s) A x * f x) + 2 / s ^ 2 * (-ds x A * G (1 / s) A x * f x) -/ ring
  have p : 0 < π * s := by positivity
  unfold Ng; simp only [inn_cm]; rw [show (fun x => 1 / √(π * s)^3 * G (1/s) A x) = Ng s A from rfl, k]
  --> ⊢ HasDerivAt (fun s => 1 / √(π * s) ^ 3 * inn (G (1 / s) A) f) (-1 / 2 * (1 / √(π * s) ^ 3 * (3 / s * inn (G (1 / s) A) f + 2 / s ^ 2 * ∫ (x : Space), -ds x A * G (1 / s) A x * f x))) s
  refine (((hasDerivAt_const s (1:ℝ)).fun_div ((((hasDerivAt_id' s).const_mul π).sqrt p.ne').fun_pow 3) (by positivity)).fun_mul (D.comp s ((hasDerivAt_const s (1:ℝ)).fun_div (hasDerivAt_id' s) h.ne'))).congr_deriv ?_
  --> ⊢ (0 * √(π * s) ^ 3 - 1 * (↑3 * √(π * s) ^ (3 - 1) * (π * 1 / (2 * √(π * s))))) / (√(π * s) ^ 3) ^ 2 * ((fun n => ∫ (a : Space), G n A a * f a) ∘ HDiv.hDiv 1) s + 1 / √(π * s) ^ 3 * ((∫ (a : Space), -ds a A * G (1 / s) A a * f a) * ((0 * s - 1 * 1) / s ^ 2)) = -1 / 2 * …
  simp only [Function.comp_apply, inn]; generalize (∫ x, -ds x A * G (1/s) A x * f x) = I; generalize (∫ x, G (1/s) A x * f x) = J
  --> I J : ℝ
  --> ⊢ … * J + 1 / √(π * s) ^ 3 * (I * ((0 * s - 1 * 1) / s ^ 2)) = -1 / 2 * (1 / √(π * s) ^ 3 * (3 / s * J + 2 / s ^ 2 * I))
  have q := sqrt_pos.2 p; have e := sq_sqrt p.le; generalize √(π * s) = r at q e ⊢
  --> r : ℝ;  q : 0 < r;  e : r ^ 2 = π * s
  --> ⊢ (0 * r ^ 3 - 1 * (↑3 * r ^ (3 - 1) * (π * 1 / (2 * r)))) / (r ^ 3) ^ 2 * J + 1 / r ^ 3 * (I * ((0 * s - 1 * 1) / s ^ 2)) = -1 / 2 * (1 / r ^ 3 * (3 / s * J + 2 / s ^ 2 * I))
  rw [show π = r^2 / s by rw [e]; field_simp]; norm_num; field_simp; /-> ⊢ -(3 * s * J) + -(2 * I) = -(3 * s * J + 2 * I) -/ ring
lemma Ng_inn {s t} (h : 0 < s) (k : 0 < t) (A B) : inn (Ng s A) (Ng t B) = Ng (s + t) B A := by
  unfold Ng; rw [inn_cm, inn_comm, inn_cm, inn_comm, inn_GG (by positivity), ov, vol_eq (by positivity), G, ← mul_assoc, ← mul_assoc]; congr 1
  --> ⊢ 1 / √(π * s) ^ 3 * (1 / √(π * t) ^ 3) * √(π / (1 / s + 1 / t)) ^ 3 = 1 / √(π * (s + t)) ^ 3
  · have : √(π / (1/s + 1/t)) = √(π * s) * √(π * t) / √(π * (s+t)) := by rw [← sqrt_mul (by positivity), ← sqrt_div (by positivity)]; congr 1; field_simp; /-> ⊢ s + t = t + s -/ ring
    rw [this]; /-> ⊢ 1 / √(π * s) ^ 3 * (1 / √(π * t) ^ 3) * (√(π * s) * √(π * t) / √(π * (s + t))) ^ 3 = 1 / √(π * (s + t)) ^ 3 -/ field_simp
  --> ⊢ rexp (-(1 / s * (1 / t) / (1 / s + 1 / t)) * ds A B) = rexp (-(1 / (s + t)) * ds A B)
  · congr 3; field_simp; ring
lemma clb_d {s} (h : 0 < s) (A B) : HasDerivAt (fun s => clb s (ds A B)) (-π * Ng s B A) s := by
  refine ((((by fun_prop : Continuous fun t : ℝ => exp (-ds A B * t^2)).integral_hasStrictDerivAt 0 _).hasDerivAt.comp s ((hasDerivAt_const s (1:ℝ)).fun_div (hasDerivAt_sqrt h.ne') (by positivity))).const_mul (2 / √π)).congr_deriv ?_
  --> ⊢ 2 / √π * (rexp (-ds A B * (1 / √s) ^ 2) * ((0 * √s - 1 * (1 / (2 * √s))) / √s ^ 2)) = -π * Ng s B A
  rw [Ng, G, div_pow, one_pow, sq_sqrt h.le, show -ds A B * (1/s) = -(1/s) * ds A B by ring, pow_succ _ 2, sq_sqrt (by positivity), sqrt_mul pi_pos.le]; field_simp; /-> ⊢ 2 * 0 * √s ^ 2 - 1 = -1 -/ ring
lemma cou_kin {f} (hf : Hc f) (n) (c s : ℕ → ℝ) (hs : ∀ i, 0 < s i) (A : ℕ → Space) :
    2 * (∑ i ∈ range n, c i * inn (Ng (s i) (A i)) f) - (∑ i ∈ range n, ∑ j ∈ range n, c i * c j * clb (s i + s j) (ds (A i) (A j))) / (2 * π) ≤ kin f f := by
  have sp (i) (t : ℝ) : 0 < s i + |t| := add_pos_of_pos_of_nonneg (hs i) (abs_nonneg _)
  have hN (t i) := Ng_hc (sp i t) (A i)
  --> hN : ∀ (t : ℝ) (i : ℕ), Hc (Ng (s i + |t|) (A i))
  let v (t : ℝ) := lc n c fun i => Ng (s i + |t|) (A i)
  have hv (t) : Hc (v t) := lc_hc (hN t) _ _
  obtain ⟨em, he⟩ : ∃ em : ∀ f, Hc f → PiLp 2 (fun _ : Fin 3 => Lp ℝ 2 (volume : Measure Space)), ∀ f g a b, inner ℝ (em f a) (em g b) = 2 * kin f g := by
    have m {f} (h : Hc f) (k) : MemLp (pd k f) 2 := (memLp_two_iff_integrable_sq (h.d k).2.1).2 (h.d k).sq.2
    refine ⟨fun f h => WithLp.toLp 2 fun k => (m h k).toLp, fun f g a b => ?_⟩
    --> hf : Hc f✝;  g : Space → ℝ;  a : Hc f;  b : Hc g
    --> ⊢ inner ℝ ((fun f h => WithLp.toLp 2 fun k => MemLp.toLp (pd k f) ⋯) f a) ((fun f h => WithLp.toLp 2 fun k => MemLp.toLp (pd k f) ⋯) g b) = 2 * kin f g
    simp only [kin, gd]; rw [PiLp.inner_apply, integral_finset_sum _ fun k _ => ((a.d k).mulb (b.d k).1).2.const_mul _, mul_sum]; refine sum_congr rfl fun k _ => ?_
    --> k : Fin 3;  x✝ : k ∈ univ
    --> ⊢ inner ℝ ((WithLp.toLp 2 fun k => MemLp.toLp (pd k f) ⋯).ofLp k) ((WithLp.toLp 2 fun k => MemLp.toLp (pd k g) ⋯).ofLp k) = 2 * ∫ (a : Space), 1 / 2 * (pd k f a * pd k g a)
    rw [L2.inner_def, ← integral_const_mul]; apply integral_congr_ae; filter_upwards [(m a k).coeFn_toLp, (m b k).coeFn_toLp] with x p q; simp only [p, q]; simp; /-> x : Space;  p : ↑↑(MemLp.toLp (pd k f) ⋯) x = pd k f x;  q : ↑↑(MemLp.toLp (pd k g) ⋯) x = pd k g x  ⊢ pd k g x * pd k f x = pd k f x * pd k g x -/ ring
  --> em : (f : Space → ℝ) → Hc f → PiLp 2 fun x => ↥(Lp ℝ 2 volume)
  --> he : ∀ (f g : Space → ℝ) (a : Hc f) (b : Hc g), inner ℝ (em f a) (em g b) = 2 * kin f g
  let ξ (t) := em _ (hv t)
  have cK : Continuous fun z : ℝ × ℝ => kin (v z.1) (v z.2) := by
    have e (t) : v t = lc n (fun i => c i * (1 / √(π * (s i + |t|))^3)) fun i => G (1 / (s i + |t|)) (A i) := by ext; /-> x✝ : Space  ⊢ v t x✝ = lc n (fun i => c i * (1 / √(π * (s i + |t|)) ^ 3)) (fun i => G (1 / (s i + |t|)) (A i)) x✝ -/ simp only [v, lc, Ng, mul_assoc]
    have ap (t i) := one_div_pos.2 (sp i t)
    --> ap : ∀ (t : ℝ) (i : ℕ), 0 < 1 / (s i + |t|)
    have this (t u) := kin_lc (fun i => G_hc (ap t i) (A i)) (hv u) n fun i => c i * (1 / √(π * (s i + |t|))^3)
    --> this : ∀ (t u : ℝ), kin (lc n (fun i => c i * (1 / √(π * (s i + |t|)) ^ 3)) fun i => G (1 / (s i + |t|)) (A i)) (v u) = ∑ i ∈ range n, c i * (1 / √(π * (s i + |t|)) ^ 3) * kin (G (1 / (s i + |t|)) (A i)) (v u)
    simp only [← e, kin_G (hv _) (ap _ _)] at this; simp only [this]; simp only [e, inn_lc' (fun i => G_good (ap _ i) _) (TG_good (ap _ _) _).1, inn_TG (ap _ _) (ap _ _), ov, vol]
    --> this : ∀ (t u : ℝ), kin (v t) (v u) = ∑ x ∈ range n, c x * (1 / √(π * (s x + |t|)) ^ 3) * inn (TG (1 / (s x + |t|)) (A x)) (v u)
    --> ⊢ (long)
    refine continuous_finset_sum _ fun i _ => ?_
    --> i : ℕ;  x✝ : i ∈ range n  ⊢ (long)
    have := hs i
    --> this : 0 < s i  ⊢ (long)
    refine Continuous.mul (by fun_prop (disch := intro _; positivity)) (continuous_finset_sum _ fun j _ => ?_)
    --> j : ℕ;  x✝ : j ∈ range n  ⊢ (long)
    have := hs j
    --> this : 0 < s j  ⊢ (long)
    fun_prop (disch := intro _; positivity)
  have cξ : Continuous ξ := continuous_iff_continuous_dist.2 (by
    --> ⊢ Continuous fun x => dist (ξ x.1) (ξ x.2)
    have this (z : ℝ × ℝ) : Dist.dist (ξ z.1) (ξ z.2) = √(2 * kin (v z.1) (v z.1) - 2 * (2 * kin (v z.1) (v z.2)) + 2 * kin (v z.2) (v z.2)) := by
      rw [dist_eq_norm, norm_eq_sqrt_real_inner, real_inner_sub_sub_self, he, he, he]
    simp only [this]; /-> ⊢ Continuous fun x => √(2 * kin (v x.1) (v x.1) - 2 * (2 * kin (v x.1) (v x.2)) + 2 * kin (v x.2) (v x.2)) -/ exact ((((cK.comp (continuous_fst.prodMk continuous_fst)).const_mul 2).sub ((cK.const_mul 2).const_mul 2)).add ((cK.comp (continuous_snd.prodMk continuous_snd)).const_mul 2)).sqrt)
  let I (g) (t : ℝ) := ∑ i ∈ range n, c i * inn (Ng (s i + t) (A i)) g
  let N (t : ℝ) := ∑ i ∈ range n, ∑ j ∈ range n, c i * c j * Ng (s i + s j + t) (A j) (A i)
  let C (t : ℝ) := ∑ i ∈ range n, ∑ j ∈ range n, c i * c j * clb (s i + s j + t) (ds (A i) (A j))
  have vv (t u) : inn (v t) (v u) = N (|t| + |u|) := by simp only [v, N, inn_lc2 (fun i => (hN t i).g) fun i => (hN u i).g, Ng_inn (sp _ _) (sp _ _), add_add_add_comm (s _) |t|]
  have main (S : ℝ) (hS : 0 ≤ S) : 2 * (I f 0 - I f S) - (C 0 - C S) / (2 * π) ≤ kin f f := by
    let Ξ := ∫ t in (0:ℝ)..S, ξ t
    have sw (y) : inner ℝ y Ξ = ∫ t in (0:ℝ)..S, inner ℝ y (ξ t) := ((innerSL ℝ y).intervalIntegral_comp_comm (cξ.intervalIntegrable _ _)).symm
    have a {g} (hg : Hc g) : inner ℝ (em g hg) Ξ = -4 * I g S - -4 * I g 0 := by
      rw [sw]; refine intervalIntegral.integral_eq_sub_of_hasDerivAt (f := fun t => -4 * I g t) (fun t ht => ?_) ((continuous_const.inner cξ).intervalIntegrable _ _)
      --> t : ℝ;  ht : t ∈ Set.uIcc 0 S  ⊢ HasDerivAt (fun t => -4 * I g t) (inner ℝ (em g hg) (ξ t)) t
      rw [Set.uIcc_of_le hS] at ht
      --> ht : t ∈ Set.Icc 0 S
      refine ((HasDerivAt.fun_sum fun i _ => ((Ng_d (add_pos_of_pos_of_nonneg (hs i) ht.1) hg (A i)).comp_const_add (s i) t).const_mul (c i)).const_mul (-4)).congr_deriv ?_
      --> ⊢ -4 * ∑ i ∈ range n, c i * (-1 / 2 * kin (Ng (s i + t) (A i)) g) = inner ℝ (em g hg) (ξ t)
      rw [real_inner_comm, he, kin_lc (hN t) hg, abs_of_nonneg ht.1, mul_sum, mul_sum]; congr! 1; /-> a✝ : x✝ ∈ range n  ⊢ -4 * (c x✝ * (-1 / 2 * kin (Ng (s x✝ + t) (A x✝)) g)) = 2 * (c x✝ * kin (Ng (s x✝ + t) (A x✝)) g) -/ ring
    have b : inner ℝ Ξ Ξ ≤ -4 / π * C S - -4 / π * C 0 := by
      have D (t) (ht : 0 ≤ t) : HasDerivAt (fun t => -4 / π * C t) (4 * N t) t := ((HasDerivAt.fun_sum fun i _ => HasDerivAt.fun_sum fun j _ => ((clb_d (add_pos_of_pos_of_nonneg (add_pos (hs i) (hs j)) ht) (A i) (A j)).comp_const_add (s i + s j) t).const_mul (c i * c j)).const_mul (-4 / π)).congr_deriv (by simp only [N, mul_sum]; congr! 2; /-> t : ℝ;  ht : 0 ≤ t;  a✝¹ : x✝¹ ∈ range n;  a✝ : x✝ ∈ range n  ⊢ -4 / π * (c x✝¹ * c x✝ * (-π * Ng (s x✝¹ + s x✝ + t) (A x✝) (A x✝¹))) = 4 * (c x✝¹ * c x✝ * Ng (s x✝¹ + s x✝ + t) (A x✝) (A x✝¹)) -/ field_simp)
      rw [sw]; refine intervalIntegral.integral_le_sub_of_hasDeriv_right_of_le hS (fun t ht => (D t ht.1).continuousAt.continuousWithinAt) (fun t ht => (D t ht.1.le).hasDerivWithinAt) (continuous_const.inner cξ).integrableOn_Icc fun t ht => ?_
      --> t : ℝ;  ht : t ∈ Set.Ioo 0 S  ⊢ inner ℝ Ξ (ξ t) ≤ 4 * N t
      have e (u) (hu : 0 ≤ u) : I (v t) u = N (u + t) := by
        have := vv u t; /-> this : inn (v u) (v t) = N (|u| + |t|) -/ rwa [inn_lc (fun i => (hN u i).g) (hv t).g.1, abs_of_nonneg hu, abs_of_pos ht.1] at this
      have := inn_nn (v ((S + t) / 2)); rw [vv, abs_of_nonneg (by linarith [ht.1]), add_halves] at this
      --> this : 0 ≤ N (S + t)
      rw [real_inner_comm, a, e S hS, e 0 le_rfl, zero_add]; /-> ⊢ -4 * N (S + t) - -4 * N t ≤ 4 * N t -/ linarith
    have := real_inner_self_nonneg (x := em f hf - (1/2:ℝ) • Ξ)
    --> this : 0 ≤ inner ℝ (em f hf - (1 / 2) • Ξ) (em f hf - (1 / 2) • Ξ)
    rw [real_inner_sub_sub_self, real_inner_smul_left, real_inner_smul_right, real_inner_smul_right, a, he] at this
    --> this : 0 ≤ 2 * kin f f - 2 * (1 / 2 * (-4 * I f S - -4 * I f 0)) + 1 / 2 * (1 / 2 * inner ℝ Ξ Ξ)
    linear_combination 1/2 * this + 1/8 * b
  have tt (a : ℝ) := tendsto_atTop_add_const_left atTop a tendsto_id
  --> tt : ∀ (a : ℝ), Tendsto (fun x => a + id x) atTop atTop
  have t1 : Tendsto (I f) atTop (nhds (∑ i ∈ range n, c i * 0)) := tendsto_finset_sum _ fun i _ => Tendsto.const_mul _ (by
    --> i : ℕ;  x✝ : i ∈ range n  ⊢ Tendsto (fun t => inn (Ng (s i + t) (A i)) f) atTop (nhds 0)
    refine squeeze_zero_norm' ((eventually_ge_atTop 0).mono fun t ht => ?_) ((tendsto_const_nhds (x := ∫ x, ‖f x‖)).div_atTop ((tendsto_pow_atTop three_ne_zero).comp (tendsto_sqrt_atTop.comp ((tt (s i)).const_mul_atTop pi_pos))))
    --> t : ℝ;  ht : 0 ≤ t
    --> ⊢ ‖inn (Ng (s i + t) (A i)) f‖ ≤ (∫ (x : Space), ‖f x‖) / ((fun x => x ^ 3) ∘ (fun x => √x) ∘ fun x => π * (s i + id x)) t
    unfold Ng; rw [inn_cm, one_div_mul_eq_div, norm_div, norm_of_nonneg (pow_nonneg (sqrt_nonneg _) 3)]
    --> ⊢ ‖inn (G (1 / (s i + t)) (A i)) f‖ / √(π * (s i + t)) ^ 3 ≤ …
    refine div_le_div_of_nonneg_right (norm_integral_le_of_norm_le hf.g.2.norm (ae_of_all _ fun x => ?_)) (pow_nonneg (sqrt_nonneg _) 3)
    --> x : Space  ⊢ ‖G (1 / (s i + t)) (A i) x * f x‖ ≤ ‖f x‖
    rw [norm_mul, norm_of_nonneg (G_pos _ _ _).le]; /-> ⊢ G (1 / (s i + t)) (A i) x * ‖f x‖ ≤ ‖f x‖ -/ exact mul_le_of_le_one_left (norm_nonneg _) (G_le (by have := hs i; positivity) _ _))
  have t2 : Tendsto C atTop (nhds (∑ i ∈ range n, ∑ j ∈ range n, c i * c j * (2 / √π * ∫ v in (0:ℝ)..0, exp (-ds (A i) (A j) * v^2)))) := tendsto_finset_sum _ fun i _ => tendsto_finset_sum _ fun j _ => Tendsto.const_mul _ (Tendsto.const_mul _
    (((by fun_prop : Continuous fun t : ℝ => exp (-ds (A i) (A j) * t^2)).integral_hasStrictDerivAt 0 0).hasDerivAt.continuousAt.tendsto.comp (tendsto_const_nhds.div_atTop (tendsto_sqrt_atTop.comp (tt (s i + s j))))))
  simpa [I, C] using le_of_tendsto (((t1.const_sub _).const_mul 2).sub ((t2.const_sub _).div_const _)) ((eventually_ge_atTop 0).mono main)
lemma cou_kin' {f} (hf : Hc f) (n) (c a : ℕ → ℝ) (h : ∀ i, 0 < a i) (A : ℕ → Space) : 2 * inn (lc n c fun i => G (a i) (A i)) f -
    ∑ i ∈ range n, ∑ j ∈ range n, c i * c j * (vol (a i) * vol (a j) * (2 / √π / √(1 / a i + 1 / a j) * bo (ds (A i) (A j) / (1 / a i + 1 / a j))) / (2 * π)) ≤ kin f f := by
  refine le_of_eq_of_le ?_ (cou_kin hf n (fun i => c i * vol (a i)) (fun i => 1 / a i) (fun i => one_div_pos.2 (h i)) A)
  --> ⊢ … = 2 * ∑ i ∈ range n, c i * vol (a i) * inn (Ng (1 / a i) (A i)) f - (∑ i ∈ range n, ∑ j ∈ range n, c i * vol (a i) * (c j * vol (a j)) * clb (1 / a i + 1 / a j) (ds (A i) (A j))) / (2 * π)
  rw [inn_lc (fun i => G_good (h i) _) hf.g.1]; simp only [sum_div]; refine congrArg₂ _ (congrArg _ (sc fun i _ => ?_)) (sc fun i _ => sc fun j _ => ?_)
  --> i : ℕ;  x✝ : i < n  ⊢ c i * inn (G (a i) (A i)) f = c i * vol (a i) * inn (Ng (1 / a i) (A i)) f
  · have := vol_pos (h i); unfold Ng; rw [inn_cm, one_div_one_div, mul_one_div, ← vol_eq (h i)]; /-> this : 0 < vol (a i)  ⊢ c i * inn (G (a i) (A i)) f = c i * vol (a i) * (1 / vol (a i) * inn (G (a i) (A i)) f) -/ field_simp
  --> i : ℕ;  x✝¹ : i < n;  j : ℕ;  x✝ : j < n
  --> ⊢ c i * c j * (vol (a i) * vol (a j) * (2 / √π / √(1 / a i + 1 / a j) * bo (ds (A i) (A j) / (1 / a i + 1 / a j))) / (2 * π)) = c i * vol (a i) * (c j * vol (a j)) * clb (1 / a i + 1 / a j) (ds (A i) (A j)) / (2 * π)
  have p := add_pos (one_div_pos.2 (h i)) (one_div_pos.2 (h j)); generalize 1 / a i + 1 / a j = s at p; generalize ds _ _ = d
  --> s : ℝ;  p : 0 < s;  d : ℝ
  --> ⊢ c i * c j * (vol (a i) * vol (a j) * (2 / √π / √s * bo (d / s)) / (2 * π)) = c i * vol (a i) * (c j * vol (a j)) * clb s d / (2 * π)
  have := intervalIntegral.integral_comp_div (a := 0) (b := 1) (fun v => exp (-d * v^2)) (sqrt_pos.2 p).ne'
  --> this : ∫ (x : ℝ) in 0..1, rexp (-d * (x / √s) ^ 2) = √s • ∫ (x : ℝ) in 0 / √s..1 / √s, rexp (-d * x ^ 2)
  simp only [div_pow, sq_sqrt p.le, zero_div, smul_eq_mul, show ∀ x : ℝ, -d * (x^2 / s) = -(d/s) * x^2 from fun _ => by ring] at this
  --> this : ∫ (x : ℝ) in 0..1, rexp (-(d / s) * x ^ 2) = √s * ∫ (x : ℝ) in 0..1 / √s, rexp (-d * x ^ 2)
  rw [bo, this, clb]; generalize (∫ v in (0:ℝ)..1/√s, exp (-d * v^2)) = I; /-> I : ℝ  ⊢ c i * c j * (vol (a i) * vol (a j) * (2 / √π / √s * (√s * I)) / (2 * π)) = c i * vol (a i) * (c j * vol (a j)) * (2 / √π * I) / (2 * π) -/ field_simp
lemma tri_range (n) (k : ℕ → ℕ → ℝ) (h : ∀ i j, k i j = k j i) : ∑ i ∈ range n, ∑ j ∈ range n, k i j = ∑ i ∈ range n, ∑ j ∈ range (i+1), (if i = j then 1 else 2 : ℕ) * k i j := by
  induction n with
  | zero => rfl
  | succ n ih =>
    rw [sum_range_succ (fun i => ∑ j ∈ range (i+1), _), ← ih]; simp only [sum_range_succ, sum_add_distrib, h _ n]
    rw [sc (f := fun j => ((if n = j then 1 else 2 : ℕ) : ℝ) * k n j) fun j l => by rw [if_neg l.ne'], ← mul_sum]; simp; ring
end Z
end

noncomputable section
open MeasureTheory Finset
set_option synthInstance.maxSize 2048
namespace Z
open Numerics Real
lemma sq_eq (x) : Numerics.sq x = x^2 := (pow_two x).symm
lemma sq3 (f g : ℕ → ℝ) : ∑ k ∈ range 3, Numerics.sq (f k - g k) = ds (WithLp.toLp 2 fun k : Fin 3 => f k) (WithLp.toLp 2 fun k : Fin 3 => g k) := by simp only [sq_eq, sum_range, ds]
lemma pm_eq {s} (h : s < 2) (x y) : pm s x y = x + (-1)^s * y := by interval_cases s <;> simp [pm, sub_eq_add_neg]
lemma delta_eq (i j) : delta i j = dl i j := by simp [delta, dl]
lemma gov_eq (a b d) : gov a b d = ov a b d := rfl
lemma gvol_eq (a) : gvol a = vol a := rfl
lemma gkin_eq {a b} (ha : 0 < a) (hb : 0 < b) (A B) : inn (TG a A) (G b B) = gkin a b (ds A B) := inn_TG ha hb A B
lemma nuc (hF : Facts) {A} (h : A < 7) : nZ A = nchg A ∧ nR A = WithLp.toLp 2 fun k : Fin 3 => npos A k := by
  have := hF.1
  --> this : nraw 0 0 = -305 ∧ nraw 0 1 = -173 ∧ nraw 0 2 = 0 ∧ nraw 1 0 = 1433 ∧ nraw 1 1 = 186 ∧ nraw 1 2 = 1931 ∧ nraw 2 0 = -2384 ∧ nraw 2 1 = 684 ∧ nraw 2 2 = 0 ∧ nraw 3 0 = 148 ∧ nraw 3 1 = -3061 ∧ nraw 3 2 = 0 ∧ nraw 4 0 = 448 ∧ nraw 4 1 = 1434 ∧ nraw 4 2 = -1931 ∧ nraw 5 0 = 1433 ∧ nraw 5 1 = 186 ∧ nraw 5 2 = -1931 ∧ nraw 6 0 = 448 ∧ nraw 6 1 = 1434 ∧ nraw 6 2 = 1931
  interval_cases A <;> refine ⟨by simp [nZ, nuclei, nchg], ?_⟩ <;> ext k <;> fin_cases k <;> simp only [npos, this] <;> norm_num [nR, nuclei]
lemma enuc_eq (hF : Facts) : enuc = nuclearRepulsion nuclei := by
  trans ∑ A ∈ range 7, ∑ B ∈ range A, nZ B * nZ A / ‖nR B - nR A‖
  --> ⊢ enuc = ∑ A ∈ range 7, ∑ B ∈ range A, nZ B * nZ A / ‖nR B - nR A‖
  · exact sc fun A a => sc fun B b => by rw [sq3, ← (nuc hF a).2, ← (nuc hF (b.trans a)).2, ds_eq, sqrt_sq (norm_nonneg _), (nuc hF a).1, (nuc hF (b.trans a)).1]
  --> ⊢ ∑ A ∈ range 7, ∑ B ∈ range A, nZ B * nZ A / ‖nR B - nR A‖ = nuclearRepulsion nuclei
  simp only [sum_range_succ, sum_range_zero, nZ, nR, nuclei, nuclearRepulsion, List.getD_cons_zero, List.getD_cons_succ, List.map, List.sum_cons, List.sum_nil]; ring
lemma line (c m : ℝ) {lo hi s : ℝ} (a : lo ≤ s) (b : s ≤ hi) : c * exp (-s) ≤ icept c m (Numerics.slope c m) lo hi + Numerics.slope c m * s := by
  unfold icept; split_ifs with h
  --> h : c ≤ 0  ⊢ c * rexp (-s) ≤ -Numerics.slope c m * (1 + m) + Numerics.slope c m * s
  · have := mul_le_mul_of_nonneg_left (add_one_le_exp (m - s)) (exp_pos (-m)).le
    --> this : rexp (-m) * (m - s + 1) ≤ rexp (-m) * rexp (m - s)
    rw [← exp_add, show -m + (m - s) = -s by ring] at this; unfold Numerics.slope; /-> this : rexp (-m) * (m - s + 1) ≤ rexp (-s)  ⊢ c * rexp (-s) ≤ - -(c * rexp (-m)) * (1 + m) + -(c * rexp (-m)) * s -/ linarith [mul_le_mul_of_nonpos_left this h]
  --> h : ¬c ≤ 0
  --> ⊢ c * rexp (-s) ≤ max (c * rexp (-lo) - Numerics.slope c m * lo) (c * rexp (-hi) - Numerics.slope c m * hi) + Numerics.slope c m * s
  generalize Numerics.slope c m = B
  --> B : ℝ  ⊢ c * rexp (-s) ≤ max (c * rexp (-lo) - B * lo) (c * rexp (-hi) - B * hi) + B * s
  have := ((convexOn_exp.smul (not_le.1 h).le).add ((LinearMap.mul ℝ ℝ B).convexOn convex_univ)).le_max_of_mem_Icc (Set.mem_univ (-hi)) (Set.mem_univ (-lo)) (z := -s) ⟨by linarith, by linarith⟩
  --> this : ((fun x => c • rexp x) + ⇑((LinearMap.mul ℝ ℝ) B)) (-s) ≤ max (((fun x => c • rexp x) + ⇑((LinearMap.mul ℝ ℝ) B)) (-hi)) (((fun x => c • rexp x) + ⇑((LinearMap.mul ℝ ℝ) B)) (-lo))
  simp only [Pi.add_apply, smul_eq_mul, LinearMap.mul_apply', mul_neg, ← sub_eq_add_neg] at this; rw [max_comm]; /-> this : c * rexp (-s) - B * s ≤ max (c * rexp (-hi) - B * hi) (c * rexp (-lo) - B * lo)  ⊢ c * rexp (-s) ≤ max (c * rexp (-hi) - B * hi) (c * rexp (-lo) - B * lo) + B * s -/ linarith
lemma lines (n) (c g : ℕ → ℝ) (h : ∀ t, 0 ≤ g t) {a b r : ℝ} (h0 : 0 ≤ a) (l : a ≤ r) (u : r ≤ b) : - ∑ t ∈ range n, c t * exp (-g t * r^2) ≤
    ∑ t ∈ range n, icept (-c t) (g t * (a*b)) (Numerics.slope (-c t) (g t * (a*b))) (g t * a^2) (g t * b^2) + (∑ t ∈ range n, Numerics.slope (-c t) (g t * (a*b)) * g t) * r^2 := by
  rw [← sum_neg_distrib, sum_mul, ← sum_add_distrib]; refine sum_le_sum fun t _ => ?_
  --> t : ℕ;  x✝ : t ∈ range n  ⊢ -(c t * rexp (-g t * r ^ 2)) ≤ … + … * r ^ 2
  have := h t; have := h0.trans l
  --> this✝ : 0 ≤ g t;  this : 0 ≤ r
  rw [neg_mul, ← neg_mul, mul_assoc]; /-> ⊢ -c t * rexp (-(g t * r ^ 2)) ≤ … + … * (g t * r ^ 2) -/ exact line _ _ (by gcongr) (by gcongr)
lemma cover (g : ℕ → ℝ) {r n} (a : g 0 ≤ r) (b : r < g n) : ∃ i < n, g i ≤ r ∧ r ≤ g (i+1) := by
  induction n with
  | zero => linarith
  | succ n ih =>
    rcases lt_or_ge r (g n) with h | h
    · obtain ⟨i, c, d⟩ := ih h; exact ⟨i, by omega, d⟩
    · exact ⟨n, by omega, h, b.le⟩
lemma coul_eq {s : ℝ} (h : 0 < s) (d) : coul s d = 2 / √π / √s * bo (d / s) := by
  unfold coul; split_ifs with k
  --> k : d < 1e-6  ⊢ 2 / √π / √s * boys 0 (d / s) = 2 / √π / √s * bo (d / s)
  · simp [boys, bo]
  --> k : ¬d < 1e-6  ⊢ erf √(d / s) / √d = 2 / √π / √s * bo (d / s)
  have hd : 0 < d := by linarith
  have p : 0 < √(d/s) := by positivity
  have := intervalIntegral.integral_comp_mul_left (a := 0) (b := 1) (fun t => exp (-t^2)) p.ne'
  --> this : ∫ (x : ℝ) in 0..1, rexp (-(√(d / s) * x) ^ 2) = (√(d / s))⁻¹ • ∫ (x : ℝ) in √(d / s) * 0..√(d / s) * 1, rexp (-x ^ 2)
  simp only [mul_pow, sq_sqrt (div_pos hd h).le, mul_zero, mul_one, smul_eq_mul] at this
  --> this : ∫ (x : ℝ) in 0..1, rexp (-(d / s * x ^ 2)) = (√(d / s))⁻¹ * ∫ (x : ℝ) in 0..√(d / s), rexp (-x ^ 2)
  simp only [bo, neg_mul, this, Numerics.erf]; generalize (∫ t in (0:ℝ)..√(d/s), exp (-t^2)) = I; rw [sqrt_div hd.le]; /-> I : ℝ  ⊢ 2 / √π * I / √d = 2 / √π / √s * ((√d / √s)⁻¹ * I) -/ field_simp
end Z
end

noncomputable section
open MeasureTheory Finset
set_option synthInstance.maxSize 2048
namespace Z
open Numerics Real
namespace uB
def P (a : ℕ) : Space := WithLp.toLp 2 fun k : Fin 3 => upos a k
def g (a : ℕ) := G (ual a) (P a)
def sa (u : ℕ) (x : Space) : ℝ := g (uia u) x + (-1)^(uap u) * g (umi (uia u)) x
def χ (p : ℕ) := lc un (uC p) sa
lemma al0 (a) : 0 < ual a := exp_pos _
lemma al2 (a b) : 0 < ual a + ual b := add_pos (al0 a) (al0 b)
lemma gH (a) : Hc (g a) := G_hc (al0 a) _
lemma gG (a) : Good (g a) := (gH a).g
lemma sH (u) : Hc (sa u) := (gH _).add ((gH _).cmul _)
lemma sG (u) : Good (sa u) := (sH u).g
lemma χH (p) : Hc (χ p) := lc_hc sH _ _
lemma χG (p) : Good (χ p) := (χH p).g
lemma dd (a b) : udd a b = ds (P a) (P b) := sq3 _ _
lemma So (a b) : inn (g a) (g b) = uSo a b := by rw [uSo, dd]; /-> ⊢ inn (g a) (g b) = gov (ual a) (ual b) (ds (P a) (P b)) -/ exact inn_GG (al2 a b) _ _
def Q (a b : ℕ) : Space := WithLp.toLp 2 fun k : Fin 3 => uct a b k
lemma gg (a b x) : g a x * g b x = ukk a b * G (ual a + ual b) (Q a b) x := by rw [ukk, dd]; /-> ⊢ g a x * g b x = rexp (-(ual a * ual b / (ual a + ual b)) * ds (P a) (P b)) * G (ual a + ual b) (Q a b) x -/ exact G_mul (al2 a b) _ _ x
lemma So2 (a b) : uSo a b = vol (ual a + ual b) * ukk a b := rfl
variable (hF : Facts)
include hF
lemma alm {a} (h : a < unp) : ual (umi a) = ual a := by simp only [ual, ((hF.2.1) a h).2.2.1]
lemma Pm {a} (h : a < unp) : P (umi a) = mir (P a) := by
  obtain ⟨-, -, -, a, b, c⟩ := (hF.2.1) a h
  --> h : a✝ < unp;  a : uraw (umi a✝) 0 = uraw a✝ 0;  b : uraw (umi a✝) 1 = uraw a✝ 1
  --> c : uraw (umi a✝) 2 = -uraw a✝ 2  ⊢ P (umi a✝) = mir (P a✝)
  ext k; /-> k : Fin 3  ⊢ (P (umi a✝)).ofLp k = (mir (P a✝)).ofLp k -/ fin_cases k <;> simp [P, upos, a, b, c, neg_div]
lemma gm {a} (h : a < unp) (x) : g (umi a) x = g a (mir x) := by rw [g, g, alm hF h, Pm hF h, G_mir]
lemma ial {u} (h : u < un) : uia u < unp := ((hF.2.2.2.1) u h).1.trans_le (hF.2.2.1).1
lemma ap2 {u} (h : u < un) : uap u < 2 := ((hF.2.2.2.1) u h).2.2
lemma op2 {p} (h : p < uno) : uop p < 2 := ((hF.2.2.2.2.1) p h).2.1
lemma Mo {p} (h : p < uM) : p < uno := h.trans_le (hF.2.2.1).2.2.1
lemma M5 {p} (h : p < 5) : p < uM := h.trans_le (hF.2.2.1).2.2.2
lemma sP {u} (h : u < un) : Par mir (uap u) (sa u) := fun x => by
  --> ⊢ sa u (mir x) = (-1) ^ uap u * sa u x
  simp only [sa, gm hF (ial hF h), mir_mir]; /-> ⊢ g (uia u) (mir x) + (-1) ^ uap u * g (uia u) x = (-1) ^ uap u * (g (uia u) x + (-1) ^ uap u * g (uia u) (mir x)) -/ rcases neg_one_pow_eq_or ℝ (uap u) with e | e <;> rw [e] <;> ring
lemma χP {p} (h : p < uno) : Par mir (uop p) (χ p) := par_lc fun u k => (((hF.2.2.2.2.1) p h).2.2 u k).elim (fun e => .inr ((sP hF k).mod (by omega))) .inl
lemma Ss {u v} (a : u < un) (b : v < un) : inn (sa u) (sa v) = uSs u v := by
  have e {a b} (h : a < unp) (k : b < unp) : inn (g (umi a)) (g b) = inn (g a) (g (umi b)) := by rw [inn, ← int_mir]; /-> ⊢ ∫ (x : Space), g (umi a) (mir x) * g b (mir x) = inn (g a) (g (umi b)) -/ simp only [inn, gm hF h, gm hF k, mir_mir]
  refine (inn_2 (gG _) (gG _) (gG _) (gG _) _ _).trans ?_
  --> ⊢ inn (g (uia u)) (g (uia v)) + (-1) ^ uap v * inn (g (uia u)) (g (umi (uia v))) + (-1) ^ uap u * (inn (g (umi (uia u))) (g (uia v)) + (-1) ^ uap v * inn (g (umi (uia u))) (g (umi (uia v)))) = uSs u v
  rw [e (ial hF a) (ial hF b), e (ial hF a) ((hF.2.1) _ (ial hF b)).1, ((hF.2.1) _ (ial hF b)).2.1, So, So, uSs]
  --> ⊢ uSo (uia u) (uia v) + (-1) ^ uap v * uSo (uia u) (umi (uia v)) + (-1) ^ uap u * (uSo (uia u) (umi (uia v)) + (-1) ^ uap v * uSo (uia u) (uia v)) = if uap u = uap v then 2 * pm (uap v) (uSo (uia u) (uia v)) (uSo (uia u) (umi (uia v))) else 0
  have := ap2 hF a; have := ap2 hF b
  --> this✝ : uap u < 2;  this : uap v < 2
  interval_cases uap u <;> interval_cases uap v <;> simp [pm] <;> ring
lemma orth : ∀ p < uno, ∀ q < uno, inn (χ p) (χ q) = dl p q := by
  have e (p q) : inn (lc un (uC0 p) sa) (lc un (uC0 q) sa) = uS2 p q := by
    simp only [inn_lc2 sG sG, uS2, uS1, mul_sum]; /-> ⊢ ∑ i ∈ range un, ∑ j ∈ range un, uC0 p i * uC0 q j * inn (sa i) (sa j) = ∑ u ∈ range un, ∑ i ∈ range un, uC0 p u * (uC0 q i * uSs u i) -/ exact sc fun u a => sc fun v b => by rw [Ss hF a b, mul_assoc]
  refine gram_schmidt (f := fun p => lc un (uC0 p) sa) (L := uLc) (fun _ => lc_good sG _ _) χG (fun j i => by rw [e, e, uLc]) (fun j x => ?_) fun j h => ((hF.2.2.2.2.1) j h).1
  --> j : ℕ;  x : Space  ⊢ χ j x = (lc un (uC0 j) sa x - lc j (fun x => uLc x j) χ x) / uLc j j
  unfold χ; rw [lc_lc]; simp only [lc, ← sum_sub_distrib, sum_div]; refine sc fun u _ => ?_; rw [uC]; /-> u : ℕ;  x✝ : u < un  ⊢ (uC0 j u - ∑ k ∈ range j, uLc k j * uC k u) / uLc j j * sa u x = (uC0 j u * sa u x - (∑ i ∈ range j, uLc i j * uC i u) * sa u x) / uLc j j -/ ring
lemma χA (p) : χ p = lc un (uCA p) g := by
  unfold uCA; rw [← lc_lc]; ext x; refine sc fun u h => ?_; congr 1
  --> x : Space;  u : ℕ;  h : u < un
  --> ⊢ sa u x = (fun i => lc un (fun a => pm (uap i) (delta (uia i) a) (delta (umi (uia i)) a)) g) u x
  simp [lc, pm_eq (ap2 hF h), delta_eq, dl, add_mul, sum_add_distrib, ((hF.2.2.2.1) u h).1, ((hF.2.2.2.1) u h).2.1, sa]
lemma rs {p} (h : p < uM) (F G : ℕ → ℝ) (e : ∀ u < un, uap u = uop p → F u = G u) : ∑ a ∈ range (uns (uop p)), uC p (usp (uop p) a) * F (usp (uop p) a) = ∑ u ∈ range un, uC p u * G u :=
  sel_sum ((hF.2.2.2.2.2.1) _ (op2 hF (Mo hF h))) _ F G (fun u k => (((hF.2.2.2.2.1) p (Mo hF h)).2.2 u k).imp (by omega) id) fun u a b => e u a b.1
structure KK (K : Space → ℝ) : Prop where
  o : KO K
  e : ∀ r < uNR, ∀ s < uNR, ∀ A B, K2 K (G (ual (ura r) + ual (urb r)) A) (G (ual (ura s) + ual (urb s)) B) = vol (ual (ura r) + ual (urb r)) * vol (ual (ura s) + ual (urb s)) * uker r s (ds A B)
def Gr (r : ℕ) (x : Space) := g (ura r) x * g (urb r) x
def Gs (s r : ℕ) (x : Space) := Gr r x + (-1)^s * Gr r (mir x)
def Xf (i j : ℕ) := pf unx (fun k => χ (5 + k)) (ux i j)
omit hF in lemma rG (r) : Good (Gr r) := (gG _).mulb (gG _).1
omit hF in lemma XG (i j) : Good (Xf i j) := pf_good (fun _ => χG _) _ _
omit hF in lemma Xs (i j) (z : Space × Space) : Xf i j z.swap = Xf j i z := pf_sw (fun _ _ _ _ => add_comm _ _) z
lemma XP' {i j} (a : i < 5) (b : j < 5) : Par mm (uop i + uop j) (Xf i j) :=
  par_pf (o := fun k => uop (5 + k)) (fun k h => χP hF (by unfold unx at h; omega)) ((hF.2.2.2.2.2.2.2.2.2.2.2.1) i a j b)
variable {K : Space → ℝ} (hK : KK K)
include hK
lemma Js {s r t} (hs : s < 2) (a : r < uNR) (b : t < uNR) : K2 K (Gs s r) (Gs s t) = 2 * uJs s r t := by
  have j0 {r t} (a : r < uNR) (b : t < uNR) : uJf 0 r t = K2 K (Gr r) (Gr t) := by
    unfold Gr; simp only [gg]; rw [K2_c, hK.e r a t b]; simp [uJf, uRk, So2, uRx, pm, sq_eq, ds, Q, Fin.sum_univ_three]; ring
  have j1 {r t} (a : r < uNR) (b : t < uNR) : uJf 1 r t = K2 K (Gr r) fun x => Gr t (mir x) := by
    unfold Gr; simp only [gg, G_mir]; rw [K2_c, hK.e r a t b]; simp [uJf, uRk, So2, uRx, pm, sq_eq, ds, Q, Fin.sum_univ_three]; ring
  refine (hK.o.lin (rG r) (rG r).mr (rG t) (rG t).mr _ _).trans ?_
  --> ⊢ (K2 K (Gr r) (Gr t) + (-1) ^ s * K2 K (Gr r) fun x => Gr t (mir x)) + (-1) ^ s * (K2 K (fun x => Gr r (mir x)) (Gr t) + (-1) ^ s * K2 K (fun x => Gr r (mir x)) fun x => Gr t (mir x)) = 2 * uJs s r t
  rw [hK.o.mr, hK.o.mr, uJs, pm_eq hs, uJt, uJt, if_pos (by omega), if_neg (by omega), Nat.add_sub_cancel]; simp only [mir_mir]
  --> ⊢ … + (-1) ^ s * ((K2 K (Gr r) fun x => Gr t (mir x)) + (-1) ^ s * K2 K (Gr r) fun x => Gr t x) = 2 * (uJf 0 (max r t) (min r t) + (-1) ^ s * uJf 1 (max r t) (min r t))
  rcases le_total r t with l | l
  --> l : r ≤ t
  · rw [max_eq_right l, min_eq_left l, j0 b a, j1 b a, hK.o.sw (Gr t), hK.o.sw (Gr t), hK.o.mr]; /-> ⊢ … = 2 * (K2 K (Gr r) (Gr t) + (-1) ^ s * K2 K (Gr r) fun x => Gr t (mir x)) -/ interval_cases s <;> ring
  --> l : t ≤ r
  · rw [max_eq_left l, min_eq_right l, j0 a b, j1 a b]; interval_cases s <;> ring
lemma If {s m k} (hs : s < 2) (a : m < une s) (b : k < une s) : uIf s m k = E4 K (sa (upa s m)) (sa (upb s m)) (sa (upa s k)) (sa (upb s k)) := by
  have e {m} (a : m < une s) (x) : sa (upa s m) x * sa (upb s m) x = Gs s (upR s m 0) x + (-1)^(uap (upb s m)) * Gs s (upR s m 1) x := by
    obtain ⟨u, v, p, h1, h2, h3, h4⟩ := (hF.2.2.2.2.2.2.2.1) s hs m a
    --> u : upa s m < un;  v : upb s m < un;  p : (uap (upa s m) + uap (upb s m)) % 2 = s
    --> h1 : ura (upR s m 0) = uia (upa s m);  h2 : ura (upR s m 1) = uia (upa s m)
    --> h3 : urb (upR s m 0) = uia (upb s m);  h4 : urb (upR s m 1) = umi (uia (upb s m))
    have : (-1:ℝ)^s = (-1)^(uap (upa s m)) * (-1)^(uap (upb s m)) := by rw [← pow_add, neg_one_pow_eq_pow_mod_two (_ + _), p]
    simp only [sa, Gs, Gr, h1, h2, h3, h4, gm hF (ial hF u), gm hF (ial hF v), mir_mir, this]
    rcases neg_one_pow_eq_or ℝ (uap (upb s m)) with e | e <;> rw [e] <;> ring
  have G (r) : Good (Gs s r) := (rG r).ac (rG r).mr _
  obtain ⟨a0, a1⟩ := (hF.2.2.2.2.2.2.2.2.2.1) s hs m a; obtain ⟨b0, b1⟩ := (hF.2.2.2.2.2.2.2.2.2.1) s hs k b
  --> a0 : upR s m 0 < uNR;  a1 : upR s m 1 < uNR;  b0 : upR s k 0 < uNR;  b1 : upR s k 1 < uNR
  simp only [E4, e a, e b]; rw [hK.o.lin (G _) (G _) (G _) (G _), Js hF hK hs a0 b0, Js hF hK hs a0 b1, Js hF hK hs a1 b0, Js hF hK hs a1 b1]
  --> ⊢ uIf s m k = 2 * uJs s (upR s m 0) (upR s k 0) + (-1) ^ uap (upb s k) * (2 * uJs s (upR s m 0) (upR s k 1)) + (-1) ^ uap (upb s m) * (2 * uJs s (upR s m 1) (upR s k 0) + (-1) ^ uap (upb s k) * (2 * uJs s (upR s m 1) (upR s k 1)))
  simp only [uIf, uJh, pm_eq (ap2 hF ((hF.2.2.2.2.2.2.2.1) s hs m a).2.1), pm_eq (ap2 hF ((hF.2.2.2.2.2.2.2.1) s hs k b).2.1)]; /-> ⊢ 2 * (uJs s (upR s m 0) (upR s k 0) + (-1) ^ uap (upb s k) * uJs s (upR s m 0) (upR s k 1) + (-1) ^ uap (upb s m) * (uJs s (upR s m 1) (upR s k 0) + (-1) ^ uap (upb s k) * uJs s (upR s m 1) (upR s k 1))) = … -/ ring
lemma px {u v} (a : u < un) (b : v < un) (f h) : E4 K (sa (upa (ups u v) (upix u v))) (sa (upb (ups u v) (upix u v))) f h = E4 K (sa u) (sa v) f h := by
  rcases ((hF.2.2.2.2.2.2.2.2.1) u a v b).2 with e | e <;> rw [e.1, e.2]; /-> e : upa (ups u v) (upix u v) = v ∧ upb (ups u v) (upix u v) = u  ⊢ E4 K (sa v) (sa u) f h = E4 K (sa u) (sa v) f h -/ rw [E4_c1]
lemma It {s m u v} (a : u < un) (b : v < un) (e : ups u v = s) (h : m < une s) :
    uIt (if s = 0 then max m (upix u v) else min m (upix u v)) (if s = 0 then min m (upix u v) else max m (upix u v) + 1) = E4 K (sa (upa s m)) (sa (upb s m)) (sa u) (sa v) := by
  have hs : s < 2 := by unfold ups at e; /-> e : (uap u + uap v) % 2 = s -/ omega
  have k := ((hF.2.2.2.2.2.2.2.2.1) u a v b).1
  --> k : upix u v < une (ups u v)
  rw [E4_sw hK.o.ev, ← px hF hK a b]; rw [e] at k ⊢; generalize upix u v = n at *
  --> n : ℕ;  k : n < une s
  --> ⊢ uIt (if s = 0 then max m n else min m n) (if s = 0 then min m n else max m n + 1) = E4 K (sa (upa s n)) (sa (upb s n)) (sa (upa s m)) (sa (upb s m))
  trans uIf s (max m n) (min m n)
  --> ⊢ uIt (if s = 0 then max m n else min m n) (if s = 0 then min m n else max m n + 1) = uIf s (max m n) (min m n)
  · interval_cases s
    --> e : ups u v = 0;  h : m < une 0;  hs : 0 < 2;  k : n < une 0
    --> ⊢ uIt (if 0 = 0 then max m n else min m n) (if 0 = 0 then min m n else max m n + 1) = uIf 0 (max m n) (min m n)
    · simp only [if_true, uIt]; /-> ⊢ (if min m n ≤ max m n then uIf 0 (max m n) (min m n) else if min m n ≤ une 1 then uIf 1 (min m n - 1) (max m n) else 0) = uIf 0 (max m n) (min m n) -/ rw [if_pos (by omega)]
    --> e : ups u v = 1;  h : m < une 1;  hs : 1 < 2;  k : n < une 1
    --> ⊢ uIt (if 1 = 0 then max m n else min m n) (if 1 = 0 then min m n else max m n + 1) = uIf 1 (max m n) (min m n)
    · simp only [one_ne_zero, if_false, uIt]; /-> ⊢ (if max m n + 1 ≤ min m n then uIf 0 (min m n) (max m n + 1) else if max m n + 1 ≤ une 1 then uIf 1 (max m n + 1 - 1) (min m n) else 0) = uIf 1 (max m n) (min m n) -/ rw [if_neg (by omega), if_pos (by omega), Nat.add_sub_cancel]
  --> ⊢ uIf s (max m n) (min m n) = E4 K (sa (upa s n)) (sa (upb s n)) (sa (upa s m)) (sa (upb s m))
  rcases le_total m n with l | l
  --> l : m ≤ n
  · rw [max_eq_right l, min_eq_left l, If hF hK hs k h]
  --> l : n ≤ m
  · rw [max_eq_left l, min_eq_right l, If hF hK hs h k, E4_sw hK.o.ev]
lemma r4 {p f f' h} (hp : p < uM) (a : Good f) (b : Good f') (c : Good h) (F : ℕ → ℝ) (e : ∀ u < un, uap u = uop p → F u = E4 K f f' h (sa u)) :
    ∑ a ∈ range (uns (uop p)), uC p (usp (uop p) a) * F (usp (uop p) a) = E4 K f f' h (χ p) := (rs hF hp F _ e).trans (E4_4 sG hK.o.k a b c _ _).symm
lemma T1 {u v w p} (a : u < un) (b : v < un) (c : w < un) (hp : p < uM) (e : (uap u + uap v + uap w + uop p) % 2 = 0) : uT1 (ups u v) (upix u v) w p = E4 K (sa u) (sa v) (sa w) (χ p) := by
  rw [uT1]; dsimp only; rw [if_pos ⟨by unfold ups; omega, ((hF.2.2.2.2.2.2.2.2.1) u a v b).1⟩]
  --> ⊢ ∑ a ∈ range (uns (uop p)), uC p (usp (uop p) a) * uIt (if ups u v = 0 then max (upix u v) (upix w (usp (uop p) a)) else min (upix u v) (upix w (usp (uop p) a))) (if ups u v = 0 then min (upix u v) (upix w (usp (uop p) a)) else max (upix u v) (upix w (usp (uop p) a)) + 1) = E4 K (sa u) (sa v) (sa w) (χ p)
  exact r4 hF hK hp (sG _) (sG _) (sG _) (fun z => uIt (if ups u v = 0 then max (upix u v) (upix w z) else min (upix u v) (upix w z)) (if ups u v = 0 then min (upix u v) (upix w z) else max (upix u v) (upix w z) + 1)) fun z d k => by
    --> z : ℕ;  d : z < un;  k : uap z = uop p
    --> ⊢ uIt (if ups u v = 0 then max (upix u v) (upix w z) else min (upix u v) (upix w z)) (if ups u v = 0 then min (upix u v) (upix w z) else max (upix u v) (upix w z) + 1) = E4 K (sa u) (sa v) (sa w) (sa z)
    rw [It hF hK c d (by unfold ups; omega) ((hF.2.2.2.2.2.2.2.2.1) u a v b).1, px hF hK a b]
lemma T2 {u v p q} (a : u < un) (b : v < un) (hp : p < uM) (hq : q ≤ p) (e : (uap u + uap v + uop p + uop q) % 2 = 0) : uT2 (ups u v) (upix u v) p q = E4 K (χ p) (χ q) (sa u) (sa v) := by
  rw [uT2, if_pos ⟨by unfold ups; omega, hq⟩, E4_c1, E4_sw hK.o.ev]
  --> ⊢ ∑ a ∈ range (uns (uop p)), uC p (usp (uop p) a) * uT1 (ups u v) (upix u v) (usp (uop p) a) q = E4 K (sa u) (sa v) (χ q) (χ p)
  exact r4 hF hK hp (sG _) (sG _) (χG _) (fun w => uT1 _ _ w q) fun w c k => by rw [T1 hF hK a b c (by omega) (by omega), E4_c2]
lemma Z4 {p q r s} (a : p < uM) (b : q < uM) (c : r < uM) (d : s < uM) (e : ¬ (uop p + uop q + uop r + uop s) % 2 = 0) : E4 K (χ p) (χ q) (χ r) (χ s) = 0 := by
  rw [← BK_ten]; /-> ⊢ BK K (ten (χ p) (χ r)) (ten (χ q) (χ s)) = 0 -/ exact hK.o.zero ((χP hF (Mo hF a)).tn (χP hF (Mo hF c))) ((χP hF (Mo hF b)).tn (χP hF (Mo hF d))) (by omega)
lemma T4 {p q r s} (a : p < uM) (b : q ≤ p) (c : r < uM) (d : s < uM) : uT4 p q r s = E4 K (χ p) (χ q) (χ r) (χ s) := by
  rw [uT4]; split_ifs with e
  swap; /-> e : ¬((uop p + uop q + uop r + uop s) % 2 = 0 ∧ q ≤ p)  ⊢ 0 = E4 K (χ p) (χ q) (χ r) (χ s) -/ exact (Z4 hF hK a (by omega) c d (by omega)).symm
  --> e : (uop p + uop q + uop r + uop s) % 2 = 0 ∧ q ≤ p
  --> ⊢ ∑ a ∈ range (uns (uop r)), uC r (usp (uop r) a) * uT3 p q (usp (uop r) a) s = E4 K (χ p) (χ q) (χ r) (χ s)
  rw [E4_c2]; refine r4 hF hK c (χG _) (χG _) (χG _) (fun u => uT3 p q u s) fun u h k => ?_
  --> u : ℕ;  h : u < un;  k : uap u = uop r  ⊢ uT3 p q u s = E4 K (χ p) (χ q) (χ s) (sa u)
  rw [uT3, if_pos (by omega), E4_c2]
  --> ⊢ ∑ a ∈ range (uns (uop s)), uC s (usp (uop s) a) * uT2 (ups u (usp (uop s) a)) (upix u (usp (uop s) a)) p q = E4 K (χ p) (χ q) (sa u) (χ s)
  exact r4 hF hK d (χG _) (χG _) (sG _) (fun v => uT2 (ups u v) (upix u v) p q) fun v h' k' => T2 hF hK h h' a b (by omega)
lemma T5 {p q r s} (a : p < uM) (b : q < uM) (c : r < uM) (d : s < uM) : uT5 p q r s = E4 K (χ p) (χ q) (χ r) (χ s) := by
  rcases le_total p q with l | l
  --> l : p ≤ q
  · rw [uT5, max_eq_right l, min_eq_left l, T4 hF hK b l c d, E4_c1]
  --> l : q ≤ p
  · rw [uT5, max_eq_left l, min_eq_right l, T4 hF hK a l c d]
lemma yt {i j u v} (a : i < 5) (b : j < i ∨ i = j ∧ v ≤ u) (c : u < un) (d : v < un) : uyt u v i j = BK K (ten (sa u) (sa v)) (Xf i j) := by
  have l : j ≤ i := by omega
  rw [uyt]; split_ifs with e
  swap; /-> e : ¬((uop i + uop j + uap u + uap v) % 2 = 0 ∧ (j < i ∨ i = j ∧ v ≤ u))  ⊢ 0 = BK K (ten (sa u) (sa v)) (Xf i j) -/ exact (hK.o.zero ((sP hF c).tn (sP hF d)) (XP' hF a (by omega)) (by omega)).symm
  --> e : (uop i + uop j + uap u + uap v) % 2 = 0 ∧ (j < i ∨ i = j ∧ v ≤ u)
  --> ⊢ ∑ w ∈ range un, uyr i j u v w = BK K (ten (sa u) (sa v)) (Xf i j)
  have : Xf i j = pf un sa (uxa i j) := by
    ext z; simp only [Xf, pf, ten, χ, lc, uxa, ux1, if_pos l]; /-> z : Space × Space  ⊢ ∑ k ∈ range unx, ∑ l ∈ range unx, ux i j k l * ((∑ i ∈ range un, uC (5 + k) i * sa i z.1) * ∑ i ∈ range un, uC (5 + l) i * sa i z.2) = ∑ x ∈ range un, ∑ l ∈ range un, (∑ x_1 ∈ range unx, uC (5 + x_1) x * ∑ l_1 ∈ range unx, ux i j x_1 l_1 * uC (5 + l_1) l) * (sa x z.1 * sa l z.2) -/ nsum
  rw [this, BK_pf' sG hK.o.k (sG _) (sG _)]; refine sc fun w h => ?_
  --> w : ℕ;  h : w < un  ⊢ uyr i j u v w = ∑ l ∈ range un, uxa i j w l * E4 K (sa u) (sa w) (sa v) (sa l)
  exact sel_sum ((hF.2.2.2.2.2.2.1) _ (Nat.mod_lt _ two_pos)) (uxa i j w) (fun z => uIt (if ups u w = 0 then max (upix u w) (upix v z) else min (upix u w) (upix v z)) (if ups u w = 0 then min (upix u w) (upix v z) else max (upix u w) (upix v z) + 1)) _ ((hF.2.2.2.2.2.2.2.2.2.2.2.2.1) i a j (by omega) w h) fun z h' k => by
    --> z : ℕ;  h' : z < un;  k : uap z = (uop i + uop j + uap w) % 2
    --> ⊢ uIt (if ups u w = 0 then max (upix u w) (upix v z) else min (upix u w) (upix v z)) (if ups u w = 0 then min (upix u w) (upix v z) else max (upix u w) (upix v z) + 1) = E4 K (sa u) (sa w) (sa v) (sa z)
    rw [It hF hK d h' (by unfold ups; omega) ((hF.2.2.2.2.2.2.2.2.1) u c w h).1, px hF hK c h]
lemma ya {i j u v} (a : i < 5) (b : j < 5) (c : u < un) (d : v < un) : uya i j u v = BK K (ten (sa u) (sa v)) (Xf i j) := by
  rw [uya]; split_ifs with e
  --> e : j < i ∨ i = j ∧ v ≤ u  ⊢ uyt u v i j = BK K (ten (sa u) (sa v)) (Xf i j)
  · exact yt hF hK a e c d
  --> e : ¬(j < i ∨ i = j ∧ v ≤ u)  ⊢ uyt v u j i = BK K (ten (sa u) (sa v)) (Xf i j)
  · rw [yt hF hK b (by omega) d c]; /-> ⊢ BK K (ten (sa v) (sa u)) (Xf j i) = BK K (ten (sa u) (sa v)) (Xf i j) -/ exact hK.o.swp (ten_sw _ _) (Xs _ _)
lemma y {i j} (a : i < 5) (b : j < 5) (k l) : uy i j k l = BK K (ten (χ (5 + k)) (χ (5 + l))) (Xf i j) := by
  have h {i j} (a : i < 5) (b : j ≤ i) (k l) : uy2 i j k l = BK K (ten (χ (5 + k)) (χ (5 + l))) (Xf i j) := by
    have t (p q) : ten (χ p) (χ q) = pf un sa fun u v => uC p u * uC q v := by ext z; simp only [pf, ten, χ, lc, sum_mul_sum]; congr! 2; /-> z : Space × Space;  a✝¹ : x✝¹ ∈ range un;  a✝ : x✝ ∈ range un  ⊢ uC p x✝¹ * sa x✝¹ z.1 * (uC q x✝ * sa x✝ z.2) = uC p x✝¹ * uC q x✝ * (sa x✝¹ z.1 * sa x✝ z.2) -/ ring
    rw [t, BK_pf sG hK.o.k (XG i j).1]; simp only [uy2, uy1, if_pos b, mul_sum]
    --> ⊢ ∑ x ∈ range un, ∑ i_1 ∈ range un, uC (5 + k) x * (uC (5 + l) i_1 * uya i j x i_1) = ∑ k_1 ∈ range un, ∑ l_1 ∈ range un, uC (5 + k) k_1 * uC (5 + l) l_1 * BK K (ten (sa k_1) (sa l_1)) (Xf i j)
    exact sc fun u c => sc fun v d => by rw [ya hF hK a (by omega) c d, mul_assoc]
  rw [uy]; split_ifs with e
  --> e : j ≤ i  ⊢ uy2 i j k l = BK K (ten (χ (5 + k)) (χ (5 + l))) (Xf i j)
  · exact h a e _ _
  --> e : ¬j ≤ i  ⊢ uy2 j i l k = BK K (ten (χ (5 + k)) (χ (5 + l))) (Xf i j)
  · rw [h b (by omega)]; /-> ⊢ BK K (ten (χ (5 + l)) (χ (5 + k))) (Xf j i) = BK K (ten (χ (5 + k)) (χ (5 + l))) (Xf i j) -/ exact hK.o.swp (ten_sw _ _) (Xs _ _)
end uB
end Z
end

noncomputable section
open MeasureTheory Finset
set_option synthInstance.maxSize 2048
namespace Z
open Numerics Real
namespace lB
def P (a : ℕ) : Space := WithLp.toLp 2 fun k : Fin 3 => lpos a k
def g (a : ℕ) := G (lal a) (P a)
def sa (u : ℕ) (x : Space) : ℝ := g (lia u) x + (-1)^(lap u) * g (lmi (lia u)) x
def χ (p : ℕ) := lc ln (lC p) sa
lemma al0 (a) : 0 < lal a := exp_pos _
lemma al2 (a b) : 0 < lal a + lal b := add_pos (al0 a) (al0 b)
lemma gH (a) : Hc (g a) := G_hc (al0 a) _
lemma gG (a) : Good (g a) := (gH a).g
lemma sH (u) : Hc (sa u) := (gH _).add ((gH _).cmul _)
lemma sG (u) : Good (sa u) := (sH u).g
lemma χH (p) : Hc (χ p) := lc_hc sH _ _
lemma χG (p) : Good (χ p) := (χH p).g
lemma dd (a b) : ldd a b = ds (P a) (P b) := sq3 _ _
lemma So (a b) : inn (g a) (g b) = lSo a b := by rw [lSo, dd]; /-> ⊢ inn (g a) (g b) = gov (lal a) (lal b) (ds (P a) (P b)) -/ exact inn_GG (al2 a b) _ _
def Q (a b : ℕ) : Space := WithLp.toLp 2 fun k : Fin 3 => lct a b k
lemma gg (a b x) : g a x * g b x = lkk a b * G (lal a + lal b) (Q a b) x := by rw [lkk, dd]; /-> ⊢ g a x * g b x = rexp (-(lal a * lal b / (lal a + lal b)) * ds (P a) (P b)) * G (lal a + lal b) (Q a b) x -/ exact G_mul (al2 a b) _ _ x
lemma So2 (a b) : lSo a b = vol (lal a + lal b) * lkk a b := rfl
variable (hF : Facts)
include hF
lemma alm {a} (h : a < lnp) : lal (lmi a) = lal a := by simp only [lal, ((hF.2.2.2.2.2.2.2.2.2.2.2.2.2.2.1) a h).2.2.1]
lemma Pm {a} (h : a < lnp) : P (lmi a) = mir (P a) := by
  obtain ⟨-, -, -, a, b, c⟩ := (hF.2.2.2.2.2.2.2.2.2.2.2.2.2.2.1) a h
  --> h : a✝ < lnp;  a : lraw (lmi a✝) 0 = lraw a✝ 0;  b : lraw (lmi a✝) 1 = lraw a✝ 1
  --> c : lraw (lmi a✝) 2 = -lraw a✝ 2  ⊢ P (lmi a✝) = mir (P a✝)
  ext k; /-> k : Fin 3  ⊢ (P (lmi a✝)).ofLp k = (mir (P a✝)).ofLp k -/ fin_cases k <;> simp [P, lpos, a, b, c, neg_div]
lemma gm {a} (h : a < lnp) (x) : g (lmi a) x = g a (mir x) := by rw [g, g, alm hF h, Pm hF h, G_mir]
lemma ial {u} (h : u < ln) : lia u < lnp := ((hF.2.2.2.2.2.2.2.2.2.2.2.2.2.2.2.2.1) u h).1.trans_le (hF.2.2.2.2.2.2.2.2.2.2.2.2.2.2.2.1).1
lemma ap2 {u} (h : u < ln) : lap u < 2 := ((hF.2.2.2.2.2.2.2.2.2.2.2.2.2.2.2.2.1) u h).2.2
lemma op2 {p} (h : p < lno) : lop p < 2 := ((hF.2.2.2.2.2.2.2.2.2.2.2.2.2.2.2.2.2.1) p h).2.1
lemma Mo {p} (h : p < lM) : p < lno := h.trans_le (hF.2.2.2.2.2.2.2.2.2.2.2.2.2.2.2.1).2.2.1
lemma M5 {p} (h : p < 5) : p < lM := h.trans_le (hF.2.2.2.2.2.2.2.2.2.2.2.2.2.2.2.1).2.2.2
lemma sP {u} (h : u < ln) : Par mir (lap u) (sa u) := fun x => by
  --> ⊢ sa u (mir x) = (-1) ^ lap u * sa u x
  simp only [sa, gm hF (ial hF h), mir_mir]; /-> ⊢ g (lia u) (mir x) + (-1) ^ lap u * g (lia u) x = (-1) ^ lap u * (g (lia u) x + (-1) ^ lap u * g (lia u) (mir x)) -/ rcases neg_one_pow_eq_or ℝ (lap u) with e | e <;> rw [e] <;> ring
lemma χP {p} (h : p < lno) : Par mir (lop p) (χ p) := par_lc fun u k => (((hF.2.2.2.2.2.2.2.2.2.2.2.2.2.2.2.2.2.1) p h).2.2 u k).elim (fun e => .inr ((sP hF k).mod (by omega))) .inl
lemma Ss {u v} (a : u < ln) (b : v < ln) : inn (sa u) (sa v) = lSs u v := by
  have e {a b} (h : a < lnp) (k : b < lnp) : inn (g (lmi a)) (g b) = inn (g a) (g (lmi b)) := by rw [inn, ← int_mir]; /-> ⊢ ∫ (x : Space), g (lmi a) (mir x) * g b (mir x) = inn (g a) (g (lmi b)) -/ simp only [inn, gm hF h, gm hF k, mir_mir]
  refine (inn_2 (gG _) (gG _) (gG _) (gG _) _ _).trans ?_
  --> ⊢ inn (g (lia u)) (g (lia v)) + (-1) ^ lap v * inn (g (lia u)) (g (lmi (lia v))) + (-1) ^ lap u * (inn (g (lmi (lia u))) (g (lia v)) + (-1) ^ lap v * inn (g (lmi (lia u))) (g (lmi (lia v)))) = lSs u v
  rw [e (ial hF a) (ial hF b), e (ial hF a) ((hF.2.2.2.2.2.2.2.2.2.2.2.2.2.2.1) _ (ial hF b)).1, ((hF.2.2.2.2.2.2.2.2.2.2.2.2.2.2.1) _ (ial hF b)).2.1, So, So, lSs]
  --> ⊢ lSo (lia u) (lia v) + (-1) ^ lap v * lSo (lia u) (lmi (lia v)) + (-1) ^ lap u * (lSo (lia u) (lmi (lia v)) + (-1) ^ lap v * lSo (lia u) (lia v)) = if lap u = lap v then 2 * pm (lap v) (lSo (lia u) (lia v)) (lSo (lia u) (lmi (lia v))) else 0
  have := ap2 hF a; have := ap2 hF b
  --> this✝ : lap u < 2;  this : lap v < 2
  interval_cases lap u <;> interval_cases lap v <;> simp [pm] <;> ring
lemma orth : ∀ p < lno, ∀ q < lno, inn (χ p) (χ q) = dl p q := by
  have e (p q) : inn (lc ln (lC0 p) sa) (lc ln (lC0 q) sa) = lS2 p q := by
    simp only [inn_lc2 sG sG, lS2, lS1, mul_sum]; /-> ⊢ ∑ i ∈ range ln, ∑ j ∈ range ln, lC0 p i * lC0 q j * inn (sa i) (sa j) = ∑ u ∈ range ln, ∑ i ∈ range ln, lC0 p u * (lC0 q i * lSs u i) -/ exact sc fun u a => sc fun v b => by rw [Ss hF a b, mul_assoc]
  refine gram_schmidt (f := fun p => lc ln (lC0 p) sa) (L := lLc) (fun _ => lc_good sG _ _) χG (fun j i => by rw [e, e, lLc]) (fun j x => ?_) fun j h => ((hF.2.2.2.2.2.2.2.2.2.2.2.2.2.2.2.2.2.1) j h).1
  --> j : ℕ;  x : Space  ⊢ χ j x = (lc ln (lC0 j) sa x - lc j (fun x => lLc x j) χ x) / lLc j j
  unfold χ; rw [lc_lc]; simp only [lc, ← sum_sub_distrib, sum_div]; refine sc fun u _ => ?_; rw [lC]; /-> u : ℕ;  x✝ : u < ln  ⊢ (lC0 j u - ∑ k ∈ range j, lLc k j * lC k u) / lLc j j * sa u x = (lC0 j u * sa u x - (∑ i ∈ range j, lLc i j * lC i u) * sa u x) / lLc j j -/ ring
lemma χA (p) : χ p = lc ln (lCA p) g := by
  unfold lCA; rw [← lc_lc]; ext x; refine sc fun u h => ?_; congr 1
  --> x : Space;  u : ℕ;  h : u < ln
  --> ⊢ sa u x = (fun i => lc ln (fun a => pm (lap i) (delta (lia i) a) (delta (lmi (lia i)) a)) g) u x
  simp [lc, pm_eq (ap2 hF h), delta_eq, dl, add_mul, sum_add_distrib, ((hF.2.2.2.2.2.2.2.2.2.2.2.2.2.2.2.2.1) u h).1, ((hF.2.2.2.2.2.2.2.2.2.2.2.2.2.2.2.2.1) u h).2.1, sa]
lemma rs {p} (h : p < lM) (F G : ℕ → ℝ) (e : ∀ u < ln, lap u = lop p → F u = G u) : ∑ a ∈ range (lns (lop p)), lC p (lsp (lop p) a) * F (lsp (lop p) a) = ∑ u ∈ range ln, lC p u * G u :=
  sel_sum ((hF.2.2.2.2.2.2.2.2.2.2.2.2.2.2.2.2.2.2.1) _ (op2 hF (Mo hF h))) _ F G (fun u k => (((hF.2.2.2.2.2.2.2.2.2.2.2.2.2.2.2.2.2.1) p (Mo hF h)).2.2 u k).imp (by omega) id) fun u a b => e u a b.1
structure KK (K : Space → ℝ) : Prop where
  o : KO K
  e : ∀ r < lNR, ∀ s < lNR, ∀ A B, K2 K (G (lal (lra r) + lal (lrb r)) A) (G (lal (lra s) + lal (lrb s)) B) = vol (lal (lra r) + lal (lrb r)) * vol (lal (lra s) + lal (lrb s)) * lker r s (ds A B)
def Gr (r : ℕ) (x : Space) := g (lra r) x * g (lrb r) x
def Gs (s r : ℕ) (x : Space) := Gr r x + (-1)^s * Gr r (mir x)
def Xf (i j : ℕ) := pf lnx (fun k => χ (k)) (lx i j)
omit hF in lemma rG (r) : Good (Gr r) := (gG _).mulb (gG _).1
omit hF in lemma XG (i j) : Good (Xf i j) := pf_good (fun _ => χG _) _ _
omit hF in lemma Xs (i j) (z : Space × Space) : Xf i j z.swap = Xf j i z := pf_sw (fun _ _ _ _ => add_comm _ _) z
lemma XP' {i j} (a : i < 5) (b : j < 5) : Par mm (lop i + lop j) (Xf i j) :=
  par_pf (o := fun k => lop (k)) (fun k h => χP hF (by unfold lnx at h; omega)) ((hF.2.2.2.2.2.2.2.2.2.2.2.2.2.2.2.2.2.2.2.2.2.2.2.2.2.2.2.2.2.2.2.2.2.2.2.1) i a j b)
variable {K : Space → ℝ} (hK : KK K)
include hK
lemma Js {s r t} (hs : s < 2) (a : r < lNR) (b : t < lNR) : K2 K (Gs s r) (Gs s t) = 2 * lJs s r t := by
  have j0 {r t} (a : r < lNR) (b : t < lNR) : lJf 0 r t = K2 K (Gr r) (Gr t) := by
    unfold Gr; simp only [gg]; rw [K2_c, hK.e r a t b]; simp [lJf, lRk, So2, lRx, pm, sq_eq, ds, Q, Fin.sum_univ_three]; ring
  have j1 {r t} (a : r < lNR) (b : t < lNR) : lJf 1 r t = K2 K (Gr r) fun x => Gr t (mir x) := by
    unfold Gr; simp only [gg, G_mir]; rw [K2_c, hK.e r a t b]; simp [lJf, lRk, So2, lRx, pm, sq_eq, ds, Q, Fin.sum_univ_three]; ring
  refine (hK.o.lin (rG r) (rG r).mr (rG t) (rG t).mr _ _).trans ?_
  --> ⊢ (K2 K (Gr r) (Gr t) + (-1) ^ s * K2 K (Gr r) fun x => Gr t (mir x)) + (-1) ^ s * (K2 K (fun x => Gr r (mir x)) (Gr t) + (-1) ^ s * K2 K (fun x => Gr r (mir x)) fun x => Gr t (mir x)) = 2 * lJs s r t
  rw [hK.o.mr, hK.o.mr, lJs, pm_eq hs, lJt, lJt, if_pos (by omega), if_neg (by omega), Nat.add_sub_cancel]; simp only [mir_mir]
  --> ⊢ … + (-1) ^ s * ((K2 K (Gr r) fun x => Gr t (mir x)) + (-1) ^ s * K2 K (Gr r) fun x => Gr t x) = 2 * (lJf 0 (max r t) (min r t) + (-1) ^ s * lJf 1 (max r t) (min r t))
  rcases le_total r t with l | l
  --> l : r ≤ t
  · rw [max_eq_right l, min_eq_left l, j0 b a, j1 b a, hK.o.sw (Gr t), hK.o.sw (Gr t), hK.o.mr]; interval_cases s <;> ring
  --> l : t ≤ r
  · rw [max_eq_left l, min_eq_right l, j0 a b, j1 a b]; interval_cases s <;> ring
lemma If {s m k} (hs : s < 2) (a : m < lne s) (b : k < lne s) : lIf s m k = E4 K (sa (lpa s m)) (sa (lpb s m)) (sa (lpa s k)) (sa (lpb s k)) := by
  have e {m} (a : m < lne s) (x) : sa (lpa s m) x * sa (lpb s m) x = Gs s (lpR s m 0) x + (-1)^(lap (lpb s m)) * Gs s (lpR s m 1) x := by
    obtain ⟨u, v, p, h1, h2, h3, h4⟩ := (hF.2.2.2.2.2.2.2.2.2.2.2.2.2.2.2.2.2.2.2.2.1) s hs m a
    --> u : lpa s m < ln;  v : lpb s m < ln;  p : (lap (lpa s m) + lap (lpb s m)) % 2 = s
    --> h1 : lra (lpR s m 0) = lia (lpa s m);  h2 : lra (lpR s m 1) = lia (lpa s m)
    --> h3 : lrb (lpR s m 0) = lia (lpb s m);  h4 : lrb (lpR s m 1) = lmi (lia (lpb s m))
    have : (-1:ℝ)^s = (-1)^(lap (lpa s m)) * (-1)^(lap (lpb s m)) := by rw [← pow_add, neg_one_pow_eq_pow_mod_two (_ + _), p]
    simp only [sa, Gs, Gr, h1, h2, h3, h4, gm hF (ial hF u), gm hF (ial hF v), mir_mir, this]
    rcases neg_one_pow_eq_or ℝ (lap (lpb s m)) with e | e <;> rw [e] <;> ring
  have G (r) : Good (Gs s r) := (rG r).ac (rG r).mr _
  obtain ⟨a0, a1⟩ := (hF.2.2.2.2.2.2.2.2.2.2.2.2.2.2.2.2.2.2.2.2.2.2.1) s hs m a; obtain ⟨b0, b1⟩ := (hF.2.2.2.2.2.2.2.2.2.2.2.2.2.2.2.2.2.2.2.2.2.2.1) s hs k b
  --> a0 : lpR s m 0 < lNR;  a1 : lpR s m 1 < lNR;  b0 : lpR s k 0 < lNR;  b1 : lpR s k 1 < lNR
  simp only [E4, e a, e b]; rw [hK.o.lin (G _) (G _) (G _) (G _), Js hF hK hs a0 b0, Js hF hK hs a0 b1, Js hF hK hs a1 b0, Js hF hK hs a1 b1]
  --> ⊢ lIf s m k = 2 * lJs s (lpR s m 0) (lpR s k 0) + (-1) ^ lap (lpb s k) * (2 * lJs s (lpR s m 0) (lpR s k 1)) + (-1) ^ lap (lpb s m) * (2 * lJs s (lpR s m 1) (lpR s k 0) + (-1) ^ lap (lpb s k) * (2 * lJs s (lpR s m 1) (lpR s k 1)))
  simp only [lIf, lJh, pm_eq (ap2 hF ((hF.2.2.2.2.2.2.2.2.2.2.2.2.2.2.2.2.2.2.2.2.1) s hs m a).2.1), pm_eq (ap2 hF ((hF.2.2.2.2.2.2.2.2.2.2.2.2.2.2.2.2.2.2.2.2.1) s hs k b).2.1)]; /-> ⊢ 2 * (lJs s (lpR s m 0) (lpR s k 0) + (-1) ^ lap (lpb s k) * lJs s (lpR s m 0) (lpR s k 1) + (-1) ^ lap (lpb s m) * (lJs s (lpR s m 1) (lpR s k 0) + (-1) ^ lap (lpb s k) * lJs s (lpR s m 1) (lpR s k 1))) = … -/ ring
lemma px {u v} (a : u < ln) (b : v < ln) (f h) : E4 K (sa (lpa (lps u v) (lpix u v))) (sa (lpb (lps u v) (lpix u v))) f h = E4 K (sa u) (sa v) f h := by
  rcases ((hF.2.2.2.2.2.2.2.2.2.2.2.2.2.2.2.2.2.2.2.2.2.1) u a v b).2 with e | e <;> rw [e.1, e.2]; /-> e : lpa (lps u v) (lpix u v) = v ∧ lpb (lps u v) (lpix u v) = u  ⊢ E4 K (sa v) (sa u) f h = E4 K (sa u) (sa v) f h -/ rw [E4_c1]
lemma It {s m u v} (a : u < ln) (b : v < ln) (e : lps u v = s) (h : m < lne s) :
    lIt (if s = 0 then max m (lpix u v) else min m (lpix u v)) (if s = 0 then min m (lpix u v) else max m (lpix u v) + 1) = E4 K (sa (lpa s m)) (sa (lpb s m)) (sa u) (sa v) := by
  have hs : s < 2 := by unfold lps at e; /-> e : (lap u + lap v) % 2 = s -/ omega
  have k := ((hF.2.2.2.2.2.2.2.2.2.2.2.2.2.2.2.2.2.2.2.2.2.1) u a v b).1
  --> k : lpix u v < lne (lps u v)
  rw [E4_sw hK.o.ev, ← px hF hK a b]; rw [e] at k ⊢; generalize lpix u v = n at *
  --> n : ℕ;  k : n < lne s
  --> ⊢ lIt (if s = 0 then max m n else min m n) (if s = 0 then min m n else max m n + 1) = E4 K (sa (lpa s n)) (sa (lpb s n)) (sa (lpa s m)) (sa (lpb s m))
  trans lIf s (max m n) (min m n)
  --> ⊢ lIt (if s = 0 then max m n else min m n) (if s = 0 then min m n else max m n + 1) = lIf s (max m n) (min m n)
  · interval_cases s
    --> e : lps u v = 0;  h : m < lne 0;  hs : 0 < 2;  k : n < lne 0
    --> ⊢ lIt (if 0 = 0 then max m n else min m n) (if 0 = 0 then min m n else max m n + 1) = lIf 0 (max m n) (min m n)
    · simp only [if_true, lIt]; /-> ⊢ (if min m n ≤ max m n then lIf 0 (max m n) (min m n) else if min m n ≤ lne 1 then lIf 1 (min m n - 1) (max m n) else 0) = lIf 0 (max m n) (min m n) -/ rw [if_pos (by omega)]
    --> e : lps u v = 1;  h : m < lne 1;  hs : 1 < 2;  k : n < lne 1
    --> ⊢ lIt (if 1 = 0 then max m n else min m n) (if 1 = 0 then min m n else max m n + 1) = lIf 1 (max m n) (min m n)
    · simp only [one_ne_zero, if_false, lIt]; /-> ⊢ (if max m n + 1 ≤ min m n then lIf 0 (min m n) (max m n + 1) else if max m n + 1 ≤ lne 1 then lIf 1 (max m n + 1 - 1) (min m n) else 0) = lIf 1 (max m n) (min m n) -/ rw [if_neg (by omega), if_pos (by omega), Nat.add_sub_cancel]
  --> ⊢ lIf s (max m n) (min m n) = E4 K (sa (lpa s n)) (sa (lpb s n)) (sa (lpa s m)) (sa (lpb s m))
  rcases le_total m n with l | l
  --> l : m ≤ n
  · rw [max_eq_right l, min_eq_left l, If hF hK hs k h]
  --> l : n ≤ m
  · rw [max_eq_left l, min_eq_right l, If hF hK hs h k, E4_sw hK.o.ev]
lemma r4 {p f f' h} (hp : p < lM) (a : Good f) (b : Good f') (c : Good h) (F : ℕ → ℝ) (e : ∀ u < ln, lap u = lop p → F u = E4 K f f' h (sa u)) :
    ∑ a ∈ range (lns (lop p)), lC p (lsp (lop p) a) * F (lsp (lop p) a) = E4 K f f' h (χ p) := (rs hF hp F _ e).trans (E4_4 sG hK.o.k a b c _ _).symm
lemma T1 {u v w p} (a : u < ln) (b : v < ln) (c : w < ln) (hp : p < lM) (e : (lap u + lap v + lap w + lop p) % 2 = 0) : lT1 (lps u v) (lpix u v) w p = E4 K (sa u) (sa v) (sa w) (χ p) := by
  rw [lT1]; dsimp only; rw [if_pos ⟨by unfold lps; omega, ((hF.2.2.2.2.2.2.2.2.2.2.2.2.2.2.2.2.2.2.2.2.2.1) u a v b).1⟩]
  --> ⊢ ∑ a ∈ range (lns (lop p)), lC p (lsp (lop p) a) * lIt (if lps u v = 0 then max (lpix u v) (lpix w (lsp (lop p) a)) else min (lpix u v) (lpix w (lsp (lop p) a))) (if lps u v = 0 then min (lpix u v) (lpix w (lsp (lop p) a)) else max (lpix u v) (lpix w (lsp (lop p) a)) + 1) = E4 K (sa u) (sa v) (sa w) (χ p)
  exact r4 hF hK hp (sG _) (sG _) (sG _) (fun z => lIt (if lps u v = 0 then max (lpix u v) (lpix w z) else min (lpix u v) (lpix w z)) (if lps u v = 0 then min (lpix u v) (lpix w z) else max (lpix u v) (lpix w z) + 1)) fun z d k => by
    --> z : ℕ;  d : z < ln;  k : lap z = lop p
    --> ⊢ lIt (if lps u v = 0 then max (lpix u v) (lpix w z) else min (lpix u v) (lpix w z)) (if lps u v = 0 then min (lpix u v) (lpix w z) else max (lpix u v) (lpix w z) + 1) = E4 K (sa u) (sa v) (sa w) (sa z)
    rw [It hF hK c d (by unfold lps; omega) ((hF.2.2.2.2.2.2.2.2.2.2.2.2.2.2.2.2.2.2.2.2.2.1) u a v b).1, px hF hK a b]
lemma T2 {u v p q} (a : u < ln) (b : v < ln) (hp : p < lM) (hq : q ≤ p) (e : (lap u + lap v + lop p + lop q) % 2 = 0) : lT2 (lps u v) (lpix u v) p q = E4 K (χ p) (χ q) (sa u) (sa v) := by
  rw [lT2, if_pos ⟨by unfold lps; omega, hq⟩, E4_c1, E4_sw hK.o.ev]
  --> ⊢ ∑ a ∈ range (lns (lop p)), lC p (lsp (lop p) a) * lT1 (lps u v) (lpix u v) (lsp (lop p) a) q = E4 K (sa u) (sa v) (χ q) (χ p)
  exact r4 hF hK hp (sG _) (sG _) (χG _) (fun w => lT1 _ _ w q) fun w c k => by rw [T1 hF hK a b c (by omega) (by omega), E4_c2]
lemma Z4 {p q r s} (a : p < lM) (b : q < lM) (c : r < lM) (d : s < lM) (e : ¬ (lop p + lop q + lop r + lop s) % 2 = 0) : E4 K (χ p) (χ q) (χ r) (χ s) = 0 := by
  rw [← BK_ten]; exact hK.o.zero ((χP hF (Mo hF a)).tn (χP hF (Mo hF c))) ((χP hF (Mo hF b)).tn (χP hF (Mo hF d))) (by omega)
lemma T4 {p q r s} (a : p < lM) (b : q ≤ p) (c : r < lM) (d : s < lM) : lT4 p q r s = E4 K (χ p) (χ q) (χ r) (χ s) := by
  rw [lT4]; split_ifs with e
  swap; /-> e : ¬((lop p + lop q + lop r + lop s) % 2 = 0 ∧ q ≤ p)  ⊢ 0 = E4 K (χ p) (χ q) (χ r) (χ s) -/ exact (Z4 hF hK a (by omega) c d (by omega)).symm
  --> e : (lop p + lop q + lop r + lop s) % 2 = 0 ∧ q ≤ p
  --> ⊢ ∑ a ∈ range (lns (lop r)), lC r (lsp (lop r) a) * lT3 p q (lsp (lop r) a) s = E4 K (χ p) (χ q) (χ r) (χ s)
  rw [E4_c2]; refine r4 hF hK c (χG _) (χG _) (χG _) (fun u => lT3 p q u s) fun u h k => ?_
  --> u : ℕ;  h : u < ln;  k : lap u = lop r  ⊢ lT3 p q u s = E4 K (χ p) (χ q) (χ s) (sa u)
  rw [lT3, if_pos (by omega), E4_c2]
  --> ⊢ ∑ a ∈ range (lns (lop s)), lC s (lsp (lop s) a) * lT2 (lps u (lsp (lop s) a)) (lpix u (lsp (lop s) a)) p q = E4 K (χ p) (χ q) (sa u) (χ s)
  exact r4 hF hK d (χG _) (χG _) (sG _) (fun v => lT2 (lps u v) (lpix u v) p q) fun v h' k' => T2 hF hK h h' a b (by omega)
lemma T5 {p q r s} (a : p < lM) (b : q < lM) (c : r < lM) (d : s < lM) : lT5 p q r s = E4 K (χ p) (χ q) (χ r) (χ s) := …  -- left out, as it's much like another proof
lemma yt {i j u v} (a : i < 5) (b : j < i ∨ i = j ∧ v ≤ u) (c : u < ln) (d : v < ln) : lyt u v i j = BK K (ten (sa u) (sa v)) (Xf i j) := by
  have l : j ≤ i := by omega
  rw [lyt]; split_ifs with e
  swap; /-> e : ¬((lop i + lop j + lap u + lap v) % 2 = 0 ∧ (j < i ∨ i = j ∧ v ≤ u))  ⊢ 0 = BK K (ten (sa u) (sa v)) (Xf i j) -/ exact (hK.o.zero ((sP hF c).tn (sP hF d)) (XP' hF a (by omega)) (by omega)).symm
  --> e : (lop i + lop j + lap u + lap v) % 2 = 0 ∧ (j < i ∨ i = j ∧ v ≤ u)
  --> ⊢ ∑ w ∈ range ln, lyr i j u v w = BK K (ten (sa u) (sa v)) (Xf i j)
  have : Xf i j = pf ln sa (lxa i j) := by
    ext z; simp only [Xf, pf, ten, χ, lc, lxa, lx1, if_pos l]; /-> z : Space × Space  ⊢ ∑ k ∈ range lnx, ∑ l ∈ range lnx, lx i j k l * ((∑ i ∈ range ln, lC k i * sa i z.1) * ∑ i ∈ range ln, lC l i * sa i z.2) = ∑ x ∈ range ln, ∑ l ∈ range ln, (∑ x_1 ∈ range lnx, lC x_1 x * ∑ l_1 ∈ range lnx, lx i j x_1 l_1 * lC l_1 l) * (sa x z.1 * sa l z.2) -/ nsum
  rw [this, BK_pf' sG hK.o.k (sG _) (sG _)]; refine sc fun w h => ?_
  --> w : ℕ;  h : w < ln  ⊢ lyr i j u v w = ∑ l ∈ range ln, lxa i j w l * E4 K (sa u) (sa w) (sa v) (sa l)
  exact sel_sum ((hF.2.2.2.2.2.2.2.2.2.2.2.2.2.2.2.2.2.2.2.1) _ (Nat.mod_lt _ two_pos)) (lxa i j w) (fun z => lIt (if lps u w = 0 then max (lpix u w) (lpix v z) else min (lpix u w) (lpix v z)) (if lps u w = 0 then min (lpix u w) (lpix v z) else max (lpix u w) (lpix v z) + 1)) _ ((hF.2.2.2.2.2.2.2.2.2.2.2.2.2.2.2.2.2.2.2.2.2.2.2.2.2.2.2.2.2.2.2.2.2.2.2.2.1) i a j (by omega) w h) fun z h' k => by
    --> z : ℕ;  h' : z < ln;  k : lap z = (lop i + lop j + lap w) % 2
    --> ⊢ lIt (if lps u w = 0 then max (lpix u w) (lpix v z) else min (lpix u w) (lpix v z)) (if lps u w = 0 then min (lpix u w) (lpix v z) else max (lpix u w) (lpix v z) + 1) = E4 K (sa u) (sa w) (sa v) (sa z)
    rw [It hF hK d h' (by unfold lps; omega) ((hF.2.2.2.2.2.2.2.2.2.2.2.2.2.2.2.2.2.2.2.2.2.1) u c w h).1, px hF hK c h]
lemma ya {i j u v} (a : i < 5) (b : j < 5) (c : u < ln) (d : v < ln) : lya i j u v = BK K (ten (sa u) (sa v)) (Xf i j) := by
  rw [lya]; split_ifs with e
  --> e : j < i ∨ i = j ∧ v ≤ u  ⊢ lyt u v i j = BK K (ten (sa u) (sa v)) (Xf i j)
  · exact yt hF hK a e c d
  --> e : ¬(j < i ∨ i = j ∧ v ≤ u)  ⊢ lyt v u j i = BK K (ten (sa u) (sa v)) (Xf i j)
  · rw [yt hF hK b (by omega) d c]; exact hK.o.swp (ten_sw _ _) (Xs _ _)
lemma y {i j} (a : i < 5) (b : j < 5) (k l) : ly i j k l = BK K (ten (χ (k)) (χ (l))) (Xf i j) := by
  have h {i j} (a : i < 5) (b : j ≤ i) (k l) : ly2 i j k l = BK K (ten (χ (k)) (χ (l))) (Xf i j) := by
    have t (p q) : ten (χ p) (χ q) = pf ln sa fun u v => lC p u * lC q v := by ext z; simp only [pf, ten, χ, lc, sum_mul_sum]; congr! 2; /-> z : Space × Space;  a✝¹ : x✝¹ ∈ range ln;  a✝ : x✝ ∈ range ln  ⊢ lC p x✝¹ * sa x✝¹ z.1 * (lC q x✝ * sa x✝ z.2) = lC p x✝¹ * lC q x✝ * (sa x✝¹ z.1 * sa x✝ z.2) -/ ring
    rw [t, BK_pf sG hK.o.k (XG i j).1]; simp only [ly2, ly1, if_pos b, mul_sum]
    --> ⊢ ∑ x ∈ range ln, ∑ i_1 ∈ range ln, lC k x * (lC l i_1 * lya i j x i_1) = ∑ k_1 ∈ range ln, ∑ l_1 ∈ range ln, lC k k_1 * lC l l_1 * BK K (ten (sa k_1) (sa l_1)) (Xf i j)
    exact sc fun u c => sc fun v d => by rw [ya hF hK a (by omega) c d, mul_assoc]
  rw [ly]; split_ifs with e
  --> e : j ≤ i  ⊢ ly2 i j k l = BK K (ten (χ k) (χ l)) (Xf i j)
  · exact h a e _ _
  --> e : ¬j ≤ i  ⊢ ly2 j i l k = BK K (ten (χ k) (χ l)) (Xf i j)
  · rw [h b (by omega)]; /-> ⊢ BK K (ten (χ l) (χ k)) (Xf j i) = BK K (ten (χ k) (χ l)) (Xf i j) -/ exact hK.o.swp (ten_sw _ _) (Xs _ _)
end lB
end Z
end

noncomputable section
open MeasureTheory Finset
set_option synthInstance.maxSize 2048
namespace Z
open Numerics Real
lemma G_cou {a} (ha : 0 < a) (A B : Space) : ∫ x, cou (x - B) * G a A x = vol a * (2 / √π / √(1/a) * bo (ds A B / (1/a))) := by
  have e (x : Space) : ∫ t in Set.Ioi (0:ℝ), G (t^2) 0 x = √π / 2 * cou x := by
    simp only [G, ds_eq, sub_zero, show ∀ t : ℝ, -t^2 * ‖x‖^2 = -‖x‖^2 * t^2 from fun _ => by ring, integral_gaussian_Ioi]
    --> ⊢ √(π / ‖x‖ ^ 2) / 2 = √π / 2 * cou x
    rw [sqrt_div pi_pos.le, sqrt_sq (norm_nonneg _), cou]; ring
  have i : Integrable (Function.uncurry fun (z : Space) (t : ℝ) => G (t^2) 0 (z - B) * G a A z) (volume.prod (volume.restrict (Set.Ioi 0))) := by
    refine (integrable_prod_iff (Continuous.aestronglyMeasurable (by unfold G ds Function.uncurry; fun_prop))).2 ⟨?_, ?_⟩
    --> ⊢ ∀ᵐ (x : Space), Integrable (fun y => Function.uncurry (fun z t => G (t ^ 2) 0 (z - B) * G a A z) (x, y)) (volume.restrict (Set.Ioi 0))
    · filter_upwards [Measure.ae_ne volume B] with z hz
      --> z : Space;  hz : z ≠ B
      --> ⊢ Integrable (fun y => Function.uncurry … (z, y)) (volume.restrict (Set.Ioi 0))
      refine ((integrable_exp_neg_mul_sq (pow_pos (norm_pos_iff.2 (sub_ne_zero.2 hz)) 2)).restrict.mul_const (G a A z)).congr (ae_of_all _ fun t => ?_)
      --> t : ℝ  ⊢ (fun x => rexp (-‖z - B‖ ^ 2 * x ^ 2) * G a A z) t = … t
      simp [G, ds_eq, mul_comm]
    --> ⊢ Integrable (fun x => ∫ (y : ℝ) in Set.Ioi 0, ‖Function.uncurry (fun z t => G (t ^ 2) 0 (z - B) * G a A z) (x, y)‖) volume
    · simp only [Function.uncurry, norm_mul, norm_of_nonneg (G_pos _ _ _).le, integral_mul_const, e, mul_assoc]
      --> ⊢ Integrable (fun x => √π / 2 * (cou (x - B) * G a A x)) volume
      exact (ker_cou.i1 (G_good ha A) B).const_mul _
  have k (t : ℝ) : ∫ z, G (t^2) 0 (z - B) * G a A z = vol a * (1 / √(1 + t^2 * (1/a))^3 * exp (-(t^2 / (1 + t^2 * (1/a))) * ds A B)) := by
    simp only [G_sub]; rw [← inn, inn_GG (by positivity), ov, ← mul_assoc, ds_comm]; congr 1
    --> ⊢ vol (t ^ 2 + a) = vol a * (1 / √(1 + t ^ 2 * (1 / a)) ^ 3)
    · rw [vol_eq ha, vol_eq (by positivity), mul_one_div, ← div_pow, ← sqrt_div (by positivity)]; congr 2; field_simp; /-> ⊢ a + t ^ 2 = t ^ 2 + a -/ ring
    --> ⊢ rexp (-(t ^ 2 * a / (t ^ 2 + a)) * ds A B) = rexp (-(t ^ 2 / (1 + t ^ 2 * (1 / a))) * ds A B)
    · congr 3; field_simp; /-> ⊢ t ^ 2 * (a + t ^ 2) = t ^ 2 * (t ^ 2 + a) -/ ring
  have w := integral_integral_swap i
  --> w : ∫ (x : Space), ∫ (y : ℝ) in Set.Ioi 0, G (y ^ 2) 0 (x - B) * G a A x = ∫ (y : ℝ) in Set.Ioi 0, ∫ (x : Space), G (y ^ 2) 0 (x - B) * G a A x
  simp only [k] at w
  --> w : … = ∫ (y : ℝ) in Set.Ioi 0, vol a * (1 / √(1 + y ^ 2 * (1 / a)) ^ 3 * rexp (-(y ^ 2 / (1 + y ^ 2 * (1 / a))) * ds A B))
  simp only [integral_mul_const, e, mul_assoc (√π / 2), integral_const_mul] at w
  --> w : √π / 2 * ∫ (a_1 : Space), cou (a_1 - B) * G a A a_1 = vol a * ∫ (a_1 : ℝ) in Set.Ioi 0, 1 / √(1 + a_1 ^ 2 * (1 / a)) ^ 3 * rexp (-(a_1 ^ 2 / (1 + a_1 ^ 2 * (1 / a))) * ds A B)
  have hs : 0 < 1/a := by positivity
  clear k i e
  generalize (∫ x, cou (x - B) * G a A x) = I at *
  --> I : ℝ;  w : √π / 2 * I = …  ⊢ I = vol a * (2 / √π / √(1 / a) * bo (ds A B / (1 / a)))
  generalize 1/a = s at *; generalize ds A B = d at *
  --> s : ℝ;  hs : 0 < s;  d : ℝ
  --> w : √π / 2 * I = vol a * ∫ (a : ℝ) in Set.Ioi 0, 1 / √(1 + a ^ 2 * s) ^ 3 * rexp (-(a ^ 2 / (1 + a ^ 2 * s)) * d)
  --> ⊢ I = vol a * (2 / √π / √s * bo (d / s))
  obtain ⟨r, hr, rfl⟩ : ∃ r, 0 < r ∧ s = r^2 := ⟨√s, by positivity, (sq_sqrt hs.le).symm⟩
  --> ⊢ I = vol a * (2 / √π / √(r ^ 2) * bo (d / r ^ 2))
  have D (x) := ((by fun_prop : Continuous fun t : ℝ => exp (-(d/r^2) * t^2)).integral_hasStrictDerivAt 0 x).hasDerivAt.div_const r
  --> D : ∀ (x : ℝ), HasDerivAt (fun x => (∫ (x : ℝ) in 0..x, rexp (-(d / r ^ 2) * x ^ 2)) / r) (rexp (-(d / r ^ 2) * x ^ 2) / r) x
  rw [integral_Ioi_of_hasDerivAt_of_nonneg' (g := fun t => (∫ v in (0:ℝ)..sin (arctan (t * r)), exp (-(d/r^2) * v^2)) / r) (l := bo (d/r^2) / r)] at w
  --> w : √π / 2 * I = vol a * (bo (d / r ^ 2) / r - (∫ (v : ℝ) in 0..sin (arctan (0 * r)), rexp (-(d / r ^ 2) * v ^ 2)) / r)
  · simp only [zero_mul, arctan_zero, sin_zero, intervalIntegral.integral_same, zero_div, sub_zero] at w
    --> w : √π / 2 * I = vol a * (bo (d / r ^ 2) / r)
    rw [sqrt_sq hr.le]; field_simp at w ⊢; /-> w : √π * I * r = 2 * vol a * bo (d / r ^ 2)  ⊢ √π * I * r = 2 * vol a * bo (d / r ^ 2) -/ linarith
  --> ⊢ ∀ x ∈ Set.Ici 0, HasDerivAt (fun t => (∫ (v : ℝ) in 0..sin (arctan (t * r)), rexp (-(d / r ^ 2) * v ^ 2)) / r) (1 / √(1 + x ^ 2 * r ^ 2) ^ 3 * rexp (-(x ^ 2 / (1 + x ^ 2 * r ^ 2)) * d)) x
  · intro t _
    --> t : ℝ;  a✝ : t ∈ Set.Ici 0
    --> ⊢ HasDerivAt … (1 / √(1 + t ^ 2 * r ^ 2) ^ 3 * rexp (-(t ^ 2 / (1 + t ^ 2 * r ^ 2)) * d)) t
    refine ((D _).comp t ((hasDerivAt_id' t).mul_const r).arctan.sin).congr_deriv ?_
    --> ⊢ rexp (-(d / r ^ 2) * sin (arctan (t * r)) ^ 2) / r * (cos (arctan (t * r)) * (1 / (1 + (t * r) ^ 2) * (1 * r))) = 1 / √(1 + t ^ 2 * r ^ 2) ^ 3 * …
    have p : 0 < 1 + t^2 * r^2 := by positivity
    rw [sin_arctan, cos_arctan, div_pow, mul_pow, pow_succ _ 2, sq_sqrt p.le]; field_simp
  --> ⊢ ∀ x ∈ Set.Ioi 0, 0 ≤ 1 / √(1 + x ^ 2 * r ^ 2) ^ 3 * rexp (-(x ^ 2 / (1 + x ^ 2 * r ^ 2)) * d)
  · intro t _; positivity
  --> ⊢ Filter.Tendsto (fun t => (∫ (v : ℝ) in 0..sin (arctan (t * r)), rexp (-(d / r ^ 2) * v ^ 2)) / r) Filter.atTop (nhds (bo (d / r ^ 2) / r))
  · refine (D 1).continuousAt.tendsto.comp ?_
    --> ⊢ Filter.Tendsto (fun t => sin (arctan (t * r))) Filter.atTop (nhds 1)
    rw [← sin_pi_div_two]
    --> ⊢ Filter.Tendsto (fun t => sin (arctan (t * r))) Filter.atTop (nhds (sin (π / 2)))
    exact (continuous_sin.tendsto _).comp ((tendsto_nhds_of_tendsto_nhdsWithin tendsto_arctan_atTop).comp (Filter.tendsto_id.atTop_mul_const hr))
namespace uB
lemma kk : KK cou := ⟨ko_cou, fun r _ s _ A B => by rw [K2_cou (al2 _ _) (al2 _ _), uker, uRs, uRs, coul_eq (add_pos (one_div_pos.2 (al2 _ _)) (one_div_pos.2 (al2 _ _)))]⟩
variable (hF : Facts)
include hF
lemma hh (p q) : hb (χ p) (χ q) = uh p q := by
  have i (a b) := Vn_i ((gG a).mulb (gG b).1)
  --> i : ∀ (a b : ℕ), Integrable (fun y => Vn y * (g a y * g b y)) volume
  have h0 (a b) : hb (g a) (g b) = uh0 a b := by
    rw [hb, integral_sub ((gH a).gg (gH b)).2 (i a b), uh0, dd, ← gkin_eq (al0 a) (al0 b)]; congr 1
    --> ⊢ ∫ (a_1 : Space), gd (g a) (g b) a_1 = inn (TG (ual a) (P a)) (G (ual b) (P b))
    · exact kin_G (gH b) (al0 a) _
    --> ⊢ ∫ (a_1 : Space), Vn a_1 * (g a a_1 * g b a_1) = ∑ A ∈ range 7, nchg A * (uSo a b * coul (1 / (ual a + ual b)) (∑ k ∈ range 3, Numerics.sq (uct a b k - npos A k)))
    rw [int_lc (n := 7) (c := fun A => nZ A * ukk a b) (fun A => ker_cou.i1 (G_good (al2 a b) (Q a b)) (nR A)) fun x => by simp only [gg, Vn, sum_mul]; congr! 1; /-> x : Space;  a✝ : x✝ ∈ range 7  ⊢ nZ x✝ * cou (x - nR x✝) * (ukk a b * G (ual a + ual b) (Q a b) x) = nZ x✝ * ukk a b * (cou (x - nR x✝) * G (ual a + ual b) (Q a b) x) -/ ring]
    --> ⊢ ∑ i ∈ range 7, nZ i * ukk a b * ∫ (x : Space), cou (x - nR i) * G (ual a + ual b) (Q a b) x = …
    refine sc fun A h => ?_
    --> A : ℕ;  h : A < 7  ⊢ nZ A * ukk a b * ∫ (x : Space), cou (x - nR A) * G (ual a + ual b) (Q a b) x = …
    rw [G_cou (al2 a b), coul_eq (one_div_pos.2 (al2 _ _)), sq3, (nuc hF h).1, (nuc hF h).2, So2, Q]; /-> ⊢ nchg A * ukk a b * (vol (ual a + ual b) * (2 / √π / √(1 / (ual a + ual b)) * bo (ds (WithLp.toLp 2 fun k => uct a b ↑k) (WithLp.toLp 2 fun k => npos A ↑k) / (1 / (ual a + ual b))))) = nchg A * (vol (ual a + ual b) * ukk a b * (2 / √π / √(1 / (ual a + ual b)) * bo (ds (WithLp.toLp 2 fun k => uct a b ↑k) (WithLp.toLp 2 fun k => npos A ↑k) / (1 / (ual a + ual b))))) -/ ring
  simp only [χA hF, uh, uh1, ← h0, mul_sum, ← mul_assoc]
  --> ⊢ hb (lc un (uCA p) g) (lc un (uCA q) g) = ∑ x ∈ range un, ∑ x_1 ∈ range un, uCA p x * uCA q x_1 * hb (g x) (g x_1)
  refine int_qf (fun a b => ((gH a).gg (gH b)).2.sub (i a b)) fun x => ?_
  --> x : Space
  --> ⊢ gd (lc un (uCA p) g) (lc un (uCA q) g) x - Vn x * (lc un (uCA p) g x * lc un (uCA q) g x) = ∑ i ∈ range un, ∑ j ∈ range un, uCA p i * uCA q j * (gd (g i) (g j) x - Vn x * (g i x * g j x))
  simp only [gd, pd_lc gH, lc, sum_mul_sum, Fin.sum_univ_three]; simp only [mul_sum, ← sum_add_distrib, ← sum_sub_distrib]; congr! 2; /-> a✝¹ : x✝¹ ∈ range un;  a✝ : x✝ ∈ range un  ⊢ (long) -/ ring
lemma X4 {i j} (a : i < 5) (b : j < 5) (p q) : E4 cou (χ p) (χ i) (χ q) (χ j) = uX4 i j p q := by
  have x2 {u w} (c : u < un) (d : w < un) : uX2 i j u w = E4 cou (sa w) (χ j) (sa u) (χ i) := by
    rw [uX2]; split_ifs with e
    --> e : (uap u + uop i + uap w + uop j) % 2 = 0
    --> ⊢ ∑ a ∈ range (uns (uop i)), uC i (usp (uop i) a) * uT1 (ups u (usp (uop i) a)) (upix u (usp (uop i) a)) w j = E4 cou (sa w) (χ j) (sa u) (χ i)
    · exact r4 hF kk (M5 hF a) (sG _) (χG _) (sG _) (fun v => uT1 (ups u v) (upix u v) w j) fun v h k => by rw [T1 hF kk c h d (M5 hF b) (by omega), E4_sw cou_ev]
    --> e : ¬(uap u + uop i + uap w + uop j) % 2 = 0  ⊢ 0 = E4 cou (sa w) (χ j) (sa u) (χ i)
    · rw [← BK_ten, ko_cou.zero ((sP hF d).tn (sP hF c)) ((χP hF (Mo hF (M5 hF b))).tn (χP hF (Mo hF (M5 hF a)))) (by omega)]
  have t : ten (χ p) (χ q) = pf un sa fun u v => uC p u * uC q v := by ext z; simp only [pf, ten, χ, lc, sum_mul_sum]; congr! 2; ring
  rw [← BK_ten, t, BK_pf sG ker_cou ((χG _).tn (χG _)).1]; simp only [uX4, uX3, mul_sum]
  --> ⊢ ∑ k ∈ range un, ∑ l ∈ range un, uC p k * uC q l * BK cou (ten (sa k) (sa l)) (ten (χ i) (χ j)) = ∑ u ∈ range un, ∑ i_1 ∈ range un, uC p u * (uC q i_1 * uX2 i j u i_1)
  exact sc fun u c => sc fun w d => by rw [x2 c d, BK_ten, E4_sw cou_ev, mul_assoc]
lemma up (U : ℝ) (hU : ushift = enuc - U + uE) : ¬ LowB U := fun H => by
  --> ⊢ False
  have hn : 5 + unx = uno := by have := Mo hF (M5 hF (p := 4) (by simp)); unfold unx; /-> this : 4 < uno  ⊢ 5 + (uno - 5) = uno -/ omega
  have hM : uM = uno := (hF.2.2.2.2.2.2.2.2.2.2.1)
  have ts (i j a b) : ux i j a b = ux j i b a := add_comm _ _
  have := upper H unx χH (hn ▸ orth hF) ts
  --> this : 0 ≤ cT unx (fun p q => hb (χ p) (χ q)) (fun p q r s => E4 cou (χ p) (χ q) (χ r) (χ s)) ux (nuclearRepulsion nuclei - U)
  refine absurd (hF.2.2.2.2.2.2.2.2.2.2.2.2.2.1) (not_lt.2 (this.trans_eq ?_))
  --> ⊢ cT unx (fun p q => hb (χ p) (χ q)) (fun p q r s => E4 cou (χ p) (χ q) (χ r) (χ s)) ux (nuclearRepulsion nuclei - U) = ushift + ∑ i ∈ range 5, ∑ j ∈ range 5, ∑ a ∈ range unx, ∑ b ∈ range unx, if ux i j a b = 0 ∧ ux i j b a = 0 then 0 else uD j b i a * (uA i j a b + ux i j a b * (ushift / 2)) + uD j a i b * (uB i j a b + ux i j b a * (ushift / 2))
  obtain ⟨v, hv⟩ : ∃ v : ℕ → ℕ → ℕ → ℕ → ℝ, ∀ p q r s, E4 cou (χ p) (χ q) (χ r) (χ s) = v p q r s := ⟨_, fun _ _ _ _ => rfl⟩
  have x {i j} (a : i < 5) (b : j < 5) (p q) : uX4 i j p q = v p i q j := by rw [← hv, X4 hF a b]
  have t {i j p q} (a : i < 5) (b : j < 5) (c : p < 5 + unx) (d : q < 5 + unx) : uT5 i j p q = v p q i j := by rw [← hv, T5 hF kk (by omega) (by omega) (by omega) (by omega), E4_sw cou_ev]
  have eE : cE uh v = uE := by
    rw [cE, uE]; congr 1; refine sc fun m a => sc fun k b => ?_; /-> m : ℕ;  a : m < 5;  k : ℕ;  b : k < 5  ⊢ 2 * v m m k k - v m k k m = 2 * uT5 k k m m - uX4 k m m k -/ rw [x b a, t b b (by omega) (by omega)]
  have eF {p q} (c : p < 5 + unx) (d : q < 5 + unx) : uF p q = cF uh v p q := by rw [cF, uF]; congr 1; /-> ⊢ ∑ m ∈ range 5, (2 * uT5 m m p q - uX4 m m p q) = ∑ m ∈ range 5, (2 * v p q m m - v p m q m) -/ exact sc fun m a => by rw [x a a, t a a c d]
  have ey {i j} (a : i < 5) (b : j < 5) (k l) : uy i j k l = ∑ c ∈ range unx, ∑ d ∈ range unx, ux i j c d * v (5+k) (5+c) (5+l) (5+d) := by
    rw [y hF kk a b, Xf, BK_pf' (fun _ => χG _) ker_cou (χG _) (χG _)]; /-> ⊢ ∑ k_1 ∈ range unx, ∑ l_1 ∈ range unx, ux i j k_1 l_1 * E4 cou (χ (5 + k)) (χ (5 + k_1)) (χ (5 + l)) (χ (5 + l_1)) = … -/ simp only [hv]
  simp only [hv, hh hF]; rw [cT, ← enuc_eq hF]; simp only [cA, cB, eE, ← hU]; congr 1
  refine sc fun i hi => sc fun j hj => sc fun a ha => sc fun b hb => ?_
  --> i : ℕ;  hi : i < 5;  j : ℕ;  hj : j < 5;  a : ℕ;  ha : a < unx;  b : ℕ;  hb : b < unx  ⊢ (long)
  split_ifs with z
  --> z : ux i j a b = 0 ∧ ux i j b a = 0  ⊢ (long)
  · rw [z.1, z.2]; ring
  --> z : ¬(ux i j a b = 0 ∧ ux i j b a = 0)  ⊢ (long)
  simp only [uA, uB, uD, uJ, ey hi hj, ey hj hi, sum_range]
  have ts' (k c) : ux j k b c = ux k j c b := ts _ _ _ _
  have s1 (k : Fin 5) (c : Fin unx) := ts' k c
  --> s1 : ∀ (k : Fin 5) (c : Fin unx), ux j (↑k) b ↑c = ux (↑k) j (↑c) b  ⊢ (long)
  have s2 (c d : Fin unx) := ts j i c d
  --> s2 : ∀ (c d : Fin unx), ux j i ↑c ↑d = ux i j ↑d ↑c  ⊢ (long)
  simp (disch := omega) only [x, t, eF, s1, s2]; ring
end uB
end Z
end

noncomputable section
open MeasureTheory Finset
set_option synthInstance.maxSize 2048
namespace Z
open Numerics Real
lemma G_far {a r : ℝ} (ha : 0 ≤ a) (hr : 0 ≤ r) {A p : Space} (i) (h : r ≤ |p i - A i|) (c) : c * G a A p ≤ max c 0 * exp (-a * r^2) := by
  refine mul_le_mul (le_max_left _ _) (exp_le_exp.2 (mul_le_mul_of_nonpos_left ?_ (by linarith))) (G_pos _ _ _).le (le_max_right _ _)
  --> ⊢ r ^ 2 ≤ ds p A
  exact le_trans (by rw [← sq_abs (p i - A i)]; gcongr) (single_le_sum (fun k _ => sq_nonneg (p k - A k)) (mem_univ i))
lemma quad_box {n} {f A C : ℕ → ℝ} {B : ℕ → ℕ → ℝ} {h : ℝ} (t : Fin 3 → ℝ) (ht : ∀ i, |t i| ≤ h) (l : ∀ k < n, f k ≤ A k + 2 * (∑ i : Fin 3, t i * B k i) + C k * ∑ i, t i ^ 2) :
    ∑ k ∈ range n, f k ≤ ∑ k ∈ range n, A k + 2 * h * (∑ i ∈ range 3, |∑ k ∈ range n, B k i|) + max (∑ k ∈ range n, C k) 0 * (3 * h^2) := by
  refine (sum_le_sum fun k a => l k (mem_range.1 a)).trans ?_
  --> ⊢ ∑ i ∈ range n, (A i + 2 * ∑ i_1, t i_1 * B i ↑i_1 + C i * ∑ i, t i ^ 2) ≤ …
  rw [sum_add_distrib, sum_add_distrib, ← sum_mul, ← mul_sum, sum_comm, sum_range (n := 3), mul_assoc, mul_sum _ _ h]
  --> ⊢ ∑ x ∈ range n, A x + 2 * ∑ y, ∑ x ∈ range n, t y * B x ↑y + (∑ i ∈ range n, C i) * ∑ i, t i ^ 2 ≤ ∑ k ∈ range n, A k + 2 * ∑ i, h * |∑ k ∈ range n, B k ↑i| + …
  refine add_le_add (add_le_add le_rfl (mul_le_mul_of_nonneg_left (sum_le_sum fun i _ => ?_) two_pos.le)) (mul_le_mul (le_max_left _ _) ?_ (by positivity) (le_max_right _ _))
  --> i : Fin 3;  x✝ : i ∈ univ  ⊢ ∑ x ∈ range n, t i * B x ↑i ≤ h * |∑ k ∈ range n, B k ↑i|
  · rw [← mul_sum]; refine (le_abs_self _).trans ?_; rw [abs_mul]; /-> ⊢ |t i| * |∑ i_1 ∈ range n, B i_1 ↑i| ≤ h * |∑ k ∈ range n, B k ↑i| -/ exact mul_le_mul_of_nonneg_right (ht i) (abs_nonneg _)
  --> ⊢ ∑ i, t i ^ 2 ≤ 3 * h ^ 2
  · simpa using sum_le_sum fun i (_ : i ∈ univ) => pow_le_pow_left₀ (abs_nonneg _) (ht i) 2
lemma sum_inv {n} (m : ℕ → ℕ) {f g : ℕ → ℝ} (h : ∀ k < n, m k < n ∧ m (m k) = k) (e : ∀ k < n, f k = g (m k)) : ∑ k ∈ range n, f k = ∑ k ∈ range n, g k :=
  sum_nbij' m m (by simpa using fun k a => (h k a).1) (by simpa using fun k a => (h k a).1) (by simpa using fun k a => (h k a).2) (by simpa using fun k a => (h k a).2) (by simpa using e)
lemma mat_comm (w f g) : mat w f g = mat w g f := by simp only [mat, mul_comm]
lemma mat_inn (w f g) : mat w f g = inn (fun x => w x * f x) g := by simp only [mat, inn, mul_assoc]
lemma mat_w {w : ℕ → Space → ℝ} (b : ∀ i, Bd (w i)) {f g} (a : Good f) (d : Good g) (n c) : mat (lc n c w) f g = ∑ i ∈ range n, c i * mat (w i) f g :=
  int_lc (fun i => (b i).imul (a.mulb d.1).2) fun x => by simp only [lc, sum_mul, mul_assoc]
lemma mat_add {w v f g} (b : Bd w) (c : Bd v) (a : Good f) (d : Good g) : mat (fun x => w x + v x) f g = mat w f g + mat v f g := by
  simp only [mat, add_mul]; /-> ⊢ ∫ (x : Space), w x * (f x * g x) + v x * (f x * g x) = (∫ (x : Space), w x * (f x * g x)) + ∫ (x : Space), v x * (f x * g x) -/ exact integral_add (b.imul (a.mulb d.1).2) (c.imul (a.mulb d.1).2)
lemma mat_c (c : ℝ) (f g) : mat (fun _ => c) f g = c * inn f g := integral_const_mul _ _
lemma mat_le {w v f} (b : Bd w) (c : Bd v) (a : Good f) (h : ∀ x, w x ≤ v x) : mat w f f ≤ mat v f f :=
  integral_mono (b.imul (a.mulb a.1).2) (c.imul (a.mulb a.1).2) fun x => mul_le_mul_of_nonneg_right (h x) (mul_self_nonneg _)
lemma G3 {a b c : ℝ} (h : 0 < a + b + c) (A B C) : ∫ x, G a A x * G b B x * G c C x = vol (a+b+c) * exp (-1 / (a+b+c) * (a*b*ds A B + a*c*ds A C + b*c*ds B C)) := by
  rw [← int_G h (WithLp.toLp 2 fun k => (a * A k + b * B k + c * C k) / (a+b+c)), ← integral_mul_const]; congr 1; ext x
  --> x : Space
  --> ⊢ G a A x * G b B x * G c C x = G (a + b + c) (WithLp.toLp 2 fun k => (a * A.ofLp k + b * B.ofLp k + c * C.ofLp k) / (a + b + c)) x * …
  simp only [G, ← exp_add, ds, Fin.sum_univ_three]; congr 1; field_simp; ring
namespace lB
def gv (k : ℕ) := g (vi k)
lemma vG (k) : Good (gv k) := gG _
def Vs := lc NV vc gv
lemma VsG : Good Vs := lc_good vG _ _
def V2 (x : Space) := lc NV 1 (fun k => lc NV (vcc k) fun l x => gv k x * gv l x) x + veta
def tg' (a) := TG (lal a) (P a)
lemma tG (a) : Good (tg' a) := TG_good (al0 a) _
lemma V2g (k) : Good (lc NV (vcc k) fun l x => gv k x * gv l x) := lc_good (fun l => (vG k).mulb (vG l).1) _ _
lemma V2B : Bd V2 := (lc_good V2g _ _).1.add (.const _)
lemma V2e (x) : V2 x = ∑ k ∈ range NV, ∑ l ∈ range NV, ((vw k l + vw l k : ℕ) : ℝ) / 2 * (vc k * vc l) * (gv k x * gv l x) + veta := by
  have e (k l) : ((vw k l + vw l k : ℕ) : ℝ) / 2 * (vc k * vc l) * (gv k x * gv l x) = (vcc k l * (gv k x * gv l x) + vcc l k * (gv l x * gv k x)) / 2 := by unfold vcc; push_cast; /-> ⊢ (↑(vw k l) + ↑(vw l k)) / 2 * (vc k * vc l) * (gv k x * gv l x) = (↑(vw k l) * (vc k * vc l) * (gv k x * gv l x) + ↑(vw l k) * (vc l * vc k) * (gv l x * gv k x)) / 2 -/ ring
  simp only [e, ← sum_div, sum_add_distrib]; rw [sum_comm (f := fun k l => vcc l k * _)]; /-> ⊢ V2 x = (∑ x_1 ∈ range NV, ∑ x_2 ∈ range NV, vcc x_1 x_2 * (gv x_1 x * gv x_2 x) + ∑ y ∈ range NV, ∑ x_1 ∈ range NV, vcc y x_1 * (gv y x * gv x_1 x)) / 2 + veta -/ simp [V2, lc]
lemma V2l (x) : Vs x * Vs x ≤ V2 x := by
  rw [V2e, Vs, lc, sum_mul_sum, veta]; simp only [← sum_add_distrib]; refine sum_le_sum fun k _ => sum_le_sum fun l _ => ?_
  --> k : ℕ;  x✝¹ : k ∈ range NV;  l : ℕ;  x✝ : l ∈ range NV
  --> ⊢ vc k * gv k x * (vc l * gv l x) ≤ ↑(vw k l + vw l k) / 2 * (vc k * vc l) * (gv k x * gv l x) + |(1 - ↑(vw k l + vw l k) / 2) * (vc k * vc l)| * lkk (vi k) (vi l)
  have := mul_le_mul (le_abs_self ((1 - ((vw k l + vw l k : ℕ) : ℝ) / 2) * (vc k * vc l))) (show gv k x * gv l x ≤ lkk (vi k) (vi l) from (gg _ _ x).trans_le (mul_le_of_le_one_right (exp_pos _).le (G_le (al2 _ _).le _ _))) (mul_pos (G_pos _ _ _) (G_pos _ _ _)).le (abs_nonneg _)
  --> this : (1 - ↑(vw k l + vw l k) / 2) * (vc k * vc l) * (gv k x * gv l x) ≤ |(1 - ↑(vw k l + vw l k) / 2) * (vc k * vc l)| * lkk (vi k) (vi l)
  linarith
lemma dc (a b c) : odc a b c = ds (Q a b) (P c) := by simp [odc, ds, sq_eq, Fin.sum_univ_three, P, Q]
lemma Vf {f} (h : Good f) (b) : mat Vs f (g b) = ∑ k ∈ range NV, vc k * (lkk (vi k) b * inn f (G (lal (vi k) + lal b) (Q (vi k) b))) := by
  rw [Vs, mat_w (fun k => (vG k).1) h (gG b)]; congr! 2; rw [inn, ← integral_const_mul, mat]; congr 1; ext x; rw [mul_left_comm, gv, gg]; /-> a✝ : x✝ ∈ range NV;  x : Space  ⊢ f x * (lkk (vi x✝) b * G (lal (vi x✝) + lal b) (Q (vi x✝) b) x) = lkk (vi x✝) b * (f x * G (lal (vi x✝) + lal b) (Q (vi x✝) b) x) -/ ring
lemma Vf0 (a b) : oVf 0 a b = mat Vs (g a) (g b) := by
  rw [Vf (gG a)]; /-> ⊢ oVf 0 a b = ∑ k ∈ range NV, vc k * (lkk (vi k) b * inn (g a) (G (lal (vi k) + lal b) (Q (vi k) b))) -/ simp only [oVf, if_true, oV1, dc, g, inn_GG (add_pos (al0 _) (al2 _ _)), ds_comm (P a), gov_eq]
variable (hF : Facts)
include hF
lemma Vf1 (a b) : oVf 1 a b = mat V2 (g a) (g b) - theta * (mat Vs (tg' a) (g b) + mat Vs (tg' b) (g a)) := by
  have t (a b) : mat Vs (tg' a) (g b) = oTV a b := by rw [Vf (tG a)]; /-> ⊢ ∑ k ∈ range NV, vc k * (lkk (vi k) b * inn (tg' a) (G (lal (vi k) + lal b) (Q (vi k) b))) = oTV a b -/ simp only [oTV, dc, tg', gkin_eq (al0 _) (al2 _ _), ds_comm (P a)]
  rw [oVf, if_neg one_ne_zero, t, t]; congr 1; unfold V2
  --> ⊢ oV2 a b = mat (fun x => lc NV 1 (fun k => lc NV (vcc k) fun l x => gv k x * gv l x) x + veta) (g a) (g b)
  rw [mat_add (lc_good V2g _ _).1 (.const _) (gG a) (gG b), mat_c, So, oV2]; dsimp only; congr 1
  rw [mat_w (fun k => (V2g k).1) (gG a) (gG b), mul_sum]; refine sc fun k hk => ?_
  --> k : ℕ;  hk : k < NV  ⊢ (long)
  rw [mat_w (fun l => ((vG k).mulb (vG l).1).1) (gG a) (gG b), mul_sum, Pi.one_apply, one_mul]; refine sc fun l hl => ?_
  --> l : ℕ;  hl : l < NV  ⊢ (long)
  by_cases z : vw k l = 0
  --> z : vw k l = 0  ⊢ (long)
  · simp [z, vcc]
  --> z : ¬vw k l = 0  ⊢ (long)
  have p := add_pos (add_pos (al2 a b) (al0 (vi k))) (al0 (vi l))
  --> p : 0 < lal a + lal b + lal (vi k) + lal (vi l)  ⊢ (long)
  have e : mat (fun x => gv k x * gv l x) (g a) (g b) = lkk a b * ∫ x, G (lal a + lal b) (Q a b) x * G (lal (vi k)) (P (vi k)) x * G (lal (vi l)) (P (vi l)) x := by
    rw [← integral_const_mul, mat]; congr 1; ext x; rw [gg]; simp only [gv, g]; /-> x : Space  ⊢ G (lal (vi k)) (P (vi k)) x * G (lal (vi l)) (P (vi l)) x * (lkk a b * G (lal a + lal b) (Q a b) x) = lkk a b * (… * G (lal (vi l)) (P (vi l)) x) -/ ring
  simp only [if_neg z, if_pos ((((hF.2.2.2.2.2.2.2.2.2.2.2.2.2.2.2.2.2.2.2.2.2.2.2.2.2.1) k hk).2.2.2.2.2.2 l hl).2.resolve_left z), ((hF.2.2.2.2.2.2.2.2.2.2.2.2.2.2.2.2.2.2.2.2.2.2.2.2.2.1) k hk).2.2.2.2.2.1, ((hF.2.2.2.2.2.2.2.2.2.2.2.2.2.2.2.2.2.2.2.2.2.2.2.2.2.1) l hl).2.2.2.2.2.1, ← lal.eq_1, dc, vdd, dd]
  --> ⊢ lkk a b * (-π * √π) * (vcc k l * (-1 / (lal a + lal b + lal (vi k) + lal (vi l)) * √(-(-1 / (lal a + lal b + lal (vi k) + lal (vi l))))) * rexp (-1 / (lal a + lal b + lal (vi k) + lal (vi l)) * ((lal a + lal b) * lal (vi k) * ds (Q a b) (P (vi k)) + (lal a + lal b) * lal (vi l) * ds (Q a b) (P (vi l)) + lal (vi k) * lal (vi l) * ds (P (vi k)) (P (vi l))))) = vcc k l * mat (fun x => gv k x * gv l x) (g a) (g b)
  rw [e, G3 p, vol, neg_div, neg_neg, sqrt_div pi_pos.le, sqrt_div zero_le_one, sqrt_one]; ring
lemma Vsm (x) : Vs (mir x) = Vs x := sum_inv vm (fun k h => ⟨((hF.2.2.2.2.2.2.2.2.2.2.2.2.2.2.2.2.2.2.2.2.2.2.2.2.2.1) k h).2.1, ((hF.2.2.2.2.2.2.2.2.2.2.2.2.2.2.2.2.2.2.2.2.2.2.2.2.2.1) k h).2.2.1⟩) fun k h => by
  --> ⊢ vc k * gv k (mir x) = vc (vm k) * gv (vm k) x
  obtain ⟨a, -, -, b, c, -⟩ := (hF.2.2.2.2.2.2.2.2.2.2.2.2.2.2.2.2.2.2.2.2.2.2.2.2.2.1) k h; /-> a : vi k < lnp;  b : vi (vm k) = lmi (vi k);  c : vc (vm k) = vc k -/ simp only [gv, b, c, gm hF a]
lemma V2m (x) : V2 (mir x) = V2 x := by
  rw [V2e, V2e]; congr 1
  --> ⊢ ∑ k ∈ range NV, ∑ l ∈ range NV, ↑(vw k l + vw l k) / 2 * (vc k * vc l) * (gv k (mir x) * gv l (mir x)) = ∑ k ∈ range NV, ∑ l ∈ range NV, ↑(vw k l + vw l k) / 2 * (vc k * vc l) * (gv k x * gv l x)
  have i := fun k h => And.intro ((hF.2.2.2.2.2.2.2.2.2.2.2.2.2.2.2.2.2.2.2.2.2.2.2.2.2.1) k h).2.1 ((hF.2.2.2.2.2.2.2.2.2.2.2.2.2.2.2.2.2.2.2.2.2.2.2.2.2.1) k h).2.2.1
  --> i : ∀ k < NV, vm k < NV ∧ vm (vm k) = k
  refine sum_inv vm i fun k h => sum_inv vm i fun l h' => ?_
  --> k : ℕ;  h : k < NV;  l : ℕ;  h' : l < NV
  --> ⊢ … = ↑(vw (vm k) (vm l) + vw (vm l) (vm k)) / 2 * (vc (vm k) * vc (vm l)) * (gv (vm k) x * gv (vm l) x)
  obtain ⟨a, -, -, b, c, -, d⟩ := (hF.2.2.2.2.2.2.2.2.2.2.2.2.2.2.2.2.2.2.2.2.2.2.2.2.2.1) k h; obtain ⟨a', -, -, b', c', -⟩ := (hF.2.2.2.2.2.2.2.2.2.2.2.2.2.2.2.2.2.2.2.2.2.2.2.2.2.1) l h'
  --> a : vi k < lnp;  b : vi (vm k) = lmi (vi k);  c : vc (vm k) = vc k
  --> d : ∀ l < NV, vw (vm k) (vm l) + vw (vm l) (vm k) = vw k l + vw l k ∧ (vw k l = 0 ∨ vk l ≤ vk k)
  --> a' : vi l < lnp;  b' : vi (vm l) = lmi (vi l);  c' : vc (vm l) = vc l
  simp only [gv, b, c, gm hF a, b', c', gm hF a', (d l h').1]
lemma oVe {w a b} (ha : a < ona) (hb : b < lnp) (hw : w = 0 ∨ w = 1 ∧ b < ona) : oV w a b = oVf w a b := by
  have ha' := ha.trans_le (hF.2.2.2.2.2.2.2.2.2.2.2.2.2.2.2.2.2.2.2.2.2.2.2.1).1
  --> ha' : a < lnp
  have s (a b) : oVf w (max a b) (min a b) = oVf w a b := by
    rcases le_total a b with l | l <;> simp only [max_eq_left, max_eq_right, min_eq_left, min_eq_right, l]
    --> l : a ≤ b  ⊢ oVf w b a = oVf w a b
    rcases hw with rfl | ⟨rfl, -⟩
    --> ⊢ oVf 0 b a = oVf 0 a b
    · rw [Vf0, Vf0, mat_comm]
    --> ⊢ oVf 1 b a = oVf 1 a b
    · rw [Vf1 hF, Vf1 hF, mat_comm, add_comm]
  have tm {a} (h : a < lnp) (x) : tg' (lmi a) x = tg' a (mir x) := by simp only [tg', TG, alm hF h, Pm hF h, G_mir, ds_mir]
  have mm {w f g f' g' : Space → ℝ} (a : ∀ x, w (mir x) = w x) (b : ∀ x, f' x = f (mir x)) (c : ∀ x, g' x = g (mir x)) : mat w f' g' = mat w f g := by
    rw [mat, ← int_mir]; /-> ⊢ ∫ (x : Space), w (mir x) * (f' (mir x) * g' (mir x)) = mat w f g -/ simp only [a, b, c, mir_mir, mat]
  have m := (hF.2.2.2.2.2.2.2.2.2.2.2.2.2.2.2.2.2.2.2.2.2.2.2.1).2.2.2.2.2; have m1 := m a; have m2 := m b; have i1 := ((hF.2.2.2.2.2.2.2.2.2.2.2.2.2.2.1) a ha').2.1; have i2 := ((hF.2.2.2.2.2.2.2.2.2.2.2.2.2.2.1) b hb).2.1
  --> m : ∀ a < ona, lmi a < ona;  m1 : a < ona → lmi a < ona;  m2 : b < ona → lmi b < ona
  --> i1 : lmi (lmi a) = a;  i2 : lmi (lmi b) = b
  rw [oV]; split_ifs with e
  --> e : max (lmi a) (lmi b) ≤ max a b  ⊢ oVt w (max a b) (min a b) = oVf w a b
  · rw [oVt, if_pos, s]; /-> ⊢ min a b ≤ max a b ∧ lmi (max a b) ≤ max a b ∧ lmi (min a b) ≤ max a b ∧ min a b < ona ∧ (w = 0 ∨ max a b < ona) -/ rcases le_total a b with l | l <;> simp only [max_eq_left, max_eq_right, min_eq_left, min_eq_right, l, true_and] <;> omega
  --> e : ¬max (lmi a) (lmi b) ≤ max a b  ⊢ oVt w (max (lmi a) (lmi b)) (min (lmi a) (lmi b)) = oVf w a b
  rw [oVt, if_pos, s]
  --> ⊢ oVf w (lmi a) (lmi b) = oVf w a b
  · rcases hw with rfl | ⟨rfl, -⟩
    --> s : ∀ (a b : ℕ), oVf 0 (max a b) (min a b) = oVf 0 a b  ⊢ oVf 0 (lmi a) (lmi b) = oVf 0 a b
    · rw [Vf0, Vf0, mm (Vsm hF) (gm hF ha') (gm hF hb)]
    --> s : ∀ (a b : ℕ), oVf 1 (max a b) (min a b) = oVf 1 a b  ⊢ oVf 1 (lmi a) (lmi b) = oVf 1 a b
    · rw [Vf1 hF, Vf1 hF, mm (V2m hF) (gm hF ha') (gm hF hb), mm (Vsm hF) (tm ha') (gm hF hb), mm (Vsm hF) (tm hb) (gm hF ha')]
  --> ⊢ min (lmi a) (lmi b) ≤ max (lmi a) (lmi b) ∧ lmi (max (lmi a) (lmi b)) ≤ max (lmi a) (lmi b) ∧ lmi (min (lmi a) (lmi b)) ≤ max (lmi a) (lmi b) ∧ min (lmi a) (lmi b) < ona ∧ (w = 0 ∨ max (lmi a) (lmi b) < ona)
  rcases le_total (lmi a) (lmi b) with l | l <;> simp only [max_eq_left, max_eq_right, min_eq_left, min_eq_right, l, true_and] <;> omega
lemma box1 (w) {x y z h : ℝ} {p : Space} (a : |p 0 - x| ≤ h) (b : |p 1 - y| ≤ h) (c : |p 2 - z| ≤ h) : lc NF (bco w) gv p ≤ bbound w x y z h := by
  unfold bbound; extract_lets d nr m sl
  --> d : ℕ → ℕ → ℝ;  nr : ℕ → ℕ;  m sl : ℕ → ℝ
  --> ⊢ lc NF (bco w) gv p ≤ (∑ k ∈ range NF, if nr k = 0 then btail w k else icept (bco w k) (m k) (sl k) (lal (vi k) * ∑ i ∈ range 3, Numerics.sq (max (|d k i| - h) 0)) (lal (vi k) * ∑ i ∈ range 3, Numerics.sq (|d k i| + h)) + sl k * m k) + 2 * h * ∑ i ∈ range 3, |∑ k ∈ range NF, if nr k = 0 then 0 else sl k * lal (vi k) * d k i| + max (∑ k ∈ range NF, if nr k = 0 then 0 else sl k * lal (vi k)) 0 * (3 * Numerics.sq h)
  obtain ⟨t, ht, e⟩ : ∃ t : Fin 3 → ℝ, (∀ i, |t i| ≤ h) ∧ ∀ k i, p i - P (vi k) i = d k i + t i := ⟨![p 0 - x, p 1 - y, p 2 - z], fun i => by fin_cases i <;> assumption, fun k i => by fin_cases i <;> simp [d, P]⟩
  simp only [sq_eq]; refine quad_box t ht fun k hk => ?_
  --> k : ℕ;  hk : k < NF
  --> ⊢ bco w k * gv k p ≤ ((if nr k = 0 then btail w k else icept (bco w k) (m k) (sl k) (lal (vi k) * ∑ x ∈ range 3, max (|d k x| - h) 0 ^ 2) (lal (vi k) * ∑ x ∈ range 3, (|d k x| + h) ^ 2) + sl k * m k) + 2 * ∑ i, t i * if nr k = 0 then 0 else sl k * lal (vi k) * d k ↑i) + (if nr k = 0 then 0 else sl k * lal (vi k)) * ∑ i, t i ^ 2
  by_cases n : nr k = 0
  --> n : nr k = 0
  · simp only [if_pos n, mul_zero, zero_mul, sum_const_zero, add_zero, btail, sq_eq]
    --> ⊢ bco w k * gv k p ≤ max (bco w k) 0 * rexp (-lal (vi k) * brad k ^ 2)
    have f (i : Fin 3) (l : h + brad k < |d k i|) := G_far (al0 (vi k)).le ((hF.2.2.2.2.2.2.2.2.2.2.2.2.2.2.2.2.2.2.2.2.2.2.2.2.2.2.2.2.1) k hk).2.2.2.2.2.2.2.2.2 (A := P (vi k)) (p := p) i (by rw [e]; have := abs_sub (d k i + t i) (t i); rw [add_sub_cancel_right] at this; linarith [ht i]) (bco w k)
    --> f : ∀ (i : Fin 3), h + brad k < |d k ↑i| → bco w k * G (lal (vi k)) (P (vi k)) p ≤ max (bco w k) 0 * rexp (-lal (vi k) * brad k ^ 2)
    simp only [nr] at n; split_ifs at n with q; rcases q with q | q | q; /-> n : 0 = 0;  q : h + brad k < |d k 2| -/ exacts [f 2 q, f 1 q, f 0 q]
  --> n : ¬nr k = 0
  simp only [if_neg n, sl, gv, g, G, neg_mul, sum_range (n := 3)]
  --> ⊢ bco w k * rexp (-(lal (vi k) * ds p (P (vi k)))) ≤ icept (bco w k) (m k) (Numerics.slope (bco w k) (m k)) (lal (vi k) * ∑ i, max (|d k ↑i| - h) 0 ^ 2) (lal (vi k) * ∑ i, (|d k ↑i| + h) ^ 2) + Numerics.slope (bco w k) (m k) * m k + 2 * ∑ x, t x * (Numerics.slope (bco w k) (m k) * lal (vi k) * d k ↑x) + Numerics.slope (bco w k) (m k) * lal (vi k) * ∑ i, t i ^ 2
  have := al0 (vi k)
  --> this : 0 < lal (vi k)
  refine (line _ (m k) (lo := lal (vi k) * ∑ i : Fin 3, max (|d k i| - h) 0 ^ 2) (hi := lal (vi k) * ∑ i : Fin 3, (|d k i| + h)^2) ?_ ?_).trans_eq ?_
  --> ⊢ lal (vi k) * ∑ i, max (|d k ↑i| - h) 0 ^ 2 ≤ lal (vi k) * ds p (P (vi k))
  · refine mul_le_mul_of_nonneg_left (sum_le_sum fun i _ => ?_) this.le
    --> i : Fin 3;  x✝ : i ∈ univ  ⊢ max (|d k ↑i| - h) 0 ^ 2 ≤ (p.ofLp i - (P (vi k)).ofLp i) ^ 2
    rw [e, ← sq_abs (_ + _)]; refine pow_le_pow_left₀ (le_max_right _ _) (max_le ?_ (abs_nonneg _)) 2
    --> ⊢ |d k ↑i| - h ≤ |d k ↑i + t i|
    have := abs_sub (d k i + t i) (t i); rw [add_sub_cancel_right] at this; /-> this : |d k ↑i| ≤ |d k ↑i + t i| + |t i| -/ linarith [ht i]
  --> ⊢ lal (vi k) * ds p (P (vi k)) ≤ lal (vi k) * ∑ i, (|d k ↑i| + h) ^ 2
  · refine mul_le_mul_of_nonneg_left (sum_le_sum fun i _ => ?_) this.le
    --> i : Fin 3;  x✝ : i ∈ univ  ⊢ (p.ofLp i - (P (vi k)).ofLp i) ^ 2 ≤ (|d k ↑i| + h) ^ 2
    rw [e, ← sq_abs (d k i + _)]; /-> ⊢ |d k ↑i + t i| ^ 2 ≤ (|d k ↑i| + h) ^ 2 -/ exact pow_le_pow_left₀ (abs_nonneg _) (by linarith [abs_add_le (d k i) (t i), ht i]) 2
  --> ⊢ … + Numerics.slope (bco w k) (m k) * (lal (vi k) * ds p (P (vi k))) = icept (bco w k) (m k) (Numerics.slope (bco w k) (m k)) (lal (vi k) * ∑ i, max (|d k ↑i| - h) 0 ^ 2) (lal (vi k) * ∑ i, (|d k ↑i| + h) ^ 2) + … + … + …
  generalize icept _ _ _ _ _ = I; generalize Numerics.slope _ _ = S
  --> I S : ℝ
  --> ⊢ I + S * (lal (vi k) * ds p (P (vi k))) = I + S * m k + 2 * ∑ x, t x * (S * lal (vi k) * d k ↑x) + S * lal (vi k) * ∑ i, t i ^ 2
  simp only [m, if_neg n, ds, e, sum_range (n := 3), sq_eq, Fin.sum_univ_three]; /-> ⊢ I + S * (lal (vi k) * ((d k ↑0 + t 0) ^ 2 + (d k ↑1 + t 1) ^ 2 + (d k ↑2 + t 2) ^ 2)) = I + S * (lal (vi k) * (d k ↑0 ^ 2 + d k ↑1 ^ 2 + d k ↑2 ^ 2)) + 2 * (t 0 * (S * lal (vi k) * d k ↑0) + t 1 * (S * lal (vi k) * d k ↑1) + t 2 * (S * lal (vi k) * d k ↑2)) + S * lal (vi k) * (t 0 ^ 2 + t 1 ^ 2 + t 2 ^ 2) -/ ring
lemma box {w} (hw : w < 2) (p) : lc NF (bco w) gv p ≤ blim w := by
  have m (p) : lc NF (bco w) gv (mir p) = lc NF (bco w) gv p := sum_inv vm (fun k h => ⟨((hF.2.2.2.2.2.2.2.2.2.2.2.2.2.2.2.2.2.2.2.2.2.2.2.2.2.2.2.2.1) k h).2.2.2.1, ((hF.2.2.2.2.2.2.2.2.2.2.2.2.2.2.2.2.2.2.2.2.2.2.2.2.2.2.2.2.1) k h).2.2.2.2.1⟩) fun k h => by
    --> k : ℕ;  h : k < NF  ⊢ bco w k * gv k (mir p) = bco w (vm k) * gv (vm k) p
    obtain ⟨-, -, a, -, -, b, c, d, -⟩ := (hF.2.2.2.2.2.2.2.2.2.2.2.2.2.2.2.2.2.2.2.2.2.2.2.2.2.2.2.2.1) k h; /-> a : vi k < lnp;  b : vi (vm k) = lmi (vi k);  c : vc (vm k) = vc k;  d : vp (vm k) = vp k -/ simp only [gv, bco, b, c, d, gm hF a, alm hF a]
  wlog z0 : 0 ≤ p 2 generalizing p
  --> this : ∀ (p : Space), 0 ≤ p.ofLp 2 → lc NF (bco w) gv p ≤ blim w;  z0 : ¬0 ≤ p.ofLp 2
  · rw [← m]; /-> ⊢ lc NF (bco w) gv (mir p) ≤ blim w -/ exact this _ (by rw [mir2]; /-> ⊢ 0 ≤ -p.ofLp 2 -/ linarith)
  --> z0 : 0 ≤ p.ofLp 2
  have r (e) : ∀ x y z h, bbad w e x y z h = 0 → |p 0 - x| ≤ h → |p 1 - y| ≤ h → |p 2 - z| ≤ h → lc NF (bco w) gv p ≤ blim w := by
    induction e with
    --> ⊢ ∀ (x y z h : ℝ), bbad w 0 x y z h = 0 → …
    | zero => intro x y z h k; rw [bbad] at k; /-> x y z h : ℝ;  k : (if 0 = 0 then 1 else if z + h < 0 ∨ bbound w x y z h ≤ blim w then 0 else ∑ i ∈ range 8, bbad w (0 - 1) (pm (i % 2) x (h / 2)) (pm (i / 2 % 2) y (h / 2)) (pm (i / 4) z (h / 2)) (h / 2)) = 0 -/ simp at k
    | succ e ih =>
      --> ih : ∀ (x y z h : ℝ), bbad w e x y z h = 0 → |p.ofLp 0 - x| ≤ h → |p.ofLp 1 - y| ≤ h → |p.ofLp 2 - z| ≤ h → lc NF (bco w) gv p ≤ blim w
      --> ⊢ ∀ (x y z h : ℝ), bbad w (e + 1) x y z h = 0 → …
      intro x y z h k a b c; rw [bbad, if_neg (by omega)] at k; split_ifs at k with q
      --> x y z h : ℝ;  a : |p.ofLp 0 - x| ≤ h;  b : |p.ofLp 1 - y| ≤ h;  c : |p.ofLp 2 - z| ≤ h
      --> q : z + h < 0 ∨ bbound w x y z h ≤ blim w;  k : 0 = 0
      · exact (box1 hF w a b c).trans (q.resolve_left (by linarith [(abs_le.1 c).2]))
      --> x y z h : ℝ;  a : |p.ofLp 0 - x| ≤ h;  b : |p.ofLp 1 - y| ≤ h;  c : |p.ofLp 2 - z| ≤ h
      --> q : ¬(z + h < 0 ∨ bbound w x y z h ≤ blim w)
      --> k : ∑ i ∈ range 8, bbad w (e + 1 - 1) (pm (i % 2) x (h / 2)) (pm (i / 2 % 2) y (h / 2)) (pm (i / 4) z (h / 2)) (h / 2) = 0
      have s {u v : ℝ} (a : |u - v| ≤ h) : ∃ i < 2, |u - pm i v (h/2)| ≤ h/2 := by
        rw [abs_le] at a; rcases le_total u v with l | l
        --> a : -h ≤ u - v ∧ u - v ≤ h;  l : u ≤ v
        · exact ⟨1, by simp, by rw [pm, if_neg one_ne_zero, abs_le]; /-> ⊢ -(h / 2) ≤ u - (v - h / 2) ∧ u - (v - h / 2) ≤ h / 2 -/ constructor <;> linarith⟩
        --> a : -h ≤ u - v ∧ u - v ≤ h;  l : v ≤ u
        · exact ⟨0, by simp, by rw [pm, if_pos rfl, abs_le]; /-> ⊢ -(h / 2) ≤ u - (v + h / 2) ∧ u - (v + h / 2) ≤ h / 2 -/ constructor <;> linarith⟩
      obtain ⟨i, _, a⟩ := s a; obtain ⟨j, _, b⟩ := s b; obtain ⟨l, _, c⟩ := s c
      --> i : ℕ;  left✝² : i < 2;  a : |p.ofLp 0 - pm i x (h / 2)| ≤ h / 2;  j : ℕ;  left✝¹ : j < 2
      --> b : |p.ofLp 1 - pm j y (h / 2)| ≤ h / 2;  l : ℕ;  left✝ : l < 2
      --> c : |p.ofLp 2 - pm l z (h / 2)| ≤ h / 2
      obtain ⟨n, hn, rfl, rfl, rfl⟩ : ∃ n < 8, n % 2 = i ∧ n / 2 % 2 = j ∧ n / 4 = l := ⟨i + 2*j + 4*l, by omega⟩
      exact ih _ _ _ _ (sum_eq_zero_iff.1 k n (mem_range.2 hn)) a b c
  by_cases q : ∀ i, |p i| ≤ 4096
  --> q : ∀ (i : Fin 3), |p.ofLp i| ≤ 4096
  · refine r _ _ _ _ _ ((hF.2.2.2.2.2.2.2.2.2.2.2.2.2.2.2.2.2.2.2.2.2.2.2.2.2.2.2.2.2.1) w hw).1 ?_ ?_ ?_ <;> simp only [abs_le] at q ⊢ <;> constructor <;> linarith [q 0, q 1, q 2]
  --> q : ¬∀ (i : Fin 3), |p.ofLp i| ≤ 4096
  push Not at q; obtain ⟨i, q⟩ := q
  --> i : Fin 3;  q : 4096 < |p.ofLp i|
  refine le_trans (sum_le_sum fun k h => ?_) ((hF.2.2.2.2.2.2.2.2.2.2.2.2.2.2.2.2.2.2.2.2.2.2.2.2.2.2.2.2.2.1) w hw).2
  --> k : ℕ;  h : k ∈ range NF  ⊢ bco w k * gv k p ≤ max (bco w k) 0 * rexp (-lal (vi k) * 16000000)
  refine (G_far (al0 _).le (r := 4000) (by norm_num) i ?_ _).trans_eq (by norm_num)
  --> ⊢ 4000 ≤ |p.ofLp i - (P (vi k)).ofLp i|
  have : |P (vi k) i| ≤ 96 := (hF.2.2.2.2.2.2.2.2.2.2.2.2.2.2.2.2.2.2.2.2.2.2.2.2.2.2.2.2.2.2.1) k (mem_range.1 h) i i.2
  linarith [abs_sub_abs_le_abs_sub (p i) (P (vi k) i)]
lemma crad {A} (h : A < 7) {r : ℝ} (hr : 0 < r) : 1 / r ≤ ceps A / r^2 + (∑ t ∈ range (cn A), cc A t * exp (-lal (ci A t) * r^2) + cv0 A) := by
  obtain ⟨e, a, b, c⟩ := (hF.2.2.2.2.2.2.2.2.2.2.2.2.2.2.2.2.2.2.2.2.2.2.2.2.1) A h
  --> e : 0 < ceps A;  a : 1 / cgrid A (odim 4) ≤ cv0 A
  --> b : ∀ i < odim 4, cbad A (cgrid A i) (cgrid A (i + 1)) ≤ 0
  --> c : ∀ t < cn A, 0 ≤ cc A t ∧ ci A t < lnp ∧ ∀ k < 3, lraw (ci A t) k = nraw A k
  have gp (i) : 0 < cgrid A i := mul_pos e (exp_pos _)
  have s : 0 ≤ ∑ t ∈ range (cn A), cc A t * exp (-lal (ci A t) * r^2) := sum_nonneg fun t k => mul_nonneg (c t (mem_range.1 k)).1 (exp_pos _).le
  rcases lt_or_ge r (ceps A) with l | l
  --> l : r < ceps A
  · have : 1 / r ≤ ceps A / r^2 := by rw [div_le_div_iff₀ hr (by positivity)]; /-> ⊢ 1 * r ^ 2 ≤ ceps A * r -/ nlinarith only [l, hr]
    linarith [one_div_pos.2 (gp (odim 4))]
  --> l : ceps A ≤ r
  rcases le_or_gt (cgrid A (odim 4)) r with u | u
  --> u : cgrid A (odim 4) ≤ r
  · linarith [one_div_le_one_div_of_le (gp _) u, show 0 < ceps A / r^2 by positivity]
  --> u : r < cgrid A (odim 4)
  obtain ⟨i, hi, l, u⟩ := cover (cgrid A) (by simpa [cgrid] using l) u
  --> i : ℕ;  hi : i < odim 4;  l : cgrid A i ≤ r;  u : r ≤ cgrid A (i + 1)
  have k := lines (cn A) (cc A) (fun t => lal (ci A t)) (fun _ => (al0 _).le) (gp i).le l u
  --> k : -∑ t ∈ range (cn A), cc A t * rexp (-lal (ci A t) * r ^ 2) ≤ ∑ t ∈ range (cn A), icept (-cc A t) (lal (ci A t) * (cgrid A i * cgrid A (i + 1))) (Numerics.slope (-cc A t) (lal (ci A t) * (cgrid A i * cgrid A (i + 1)))) (lal (ci A t) * cgrid A i ^ 2) (lal (ci A t) * cgrid A (i + 1) ^ 2) + (∑ t ∈ range (cn A), Numerics.slope (-cc A t) (lal (ci A t) * (cgrid A i * cgrid A (i + 1))) * lal (ci A t)) * r ^ 2
  have b := b i hi; simp only [cbad, sq_eq] at b k
  generalize (∑ t ∈ range (cn A), Numerics.slope _ _ * lal (ci A t)) = S at b k
  --> S : ℝ
  --> b : ∑ x ∈ range (cn A), icept (-cc A x) (lal (ci A x) * (cgrid A i * cgrid A (i + 1))) (Numerics.slope (-cc A x) (lal (ci A x) * (cgrid A i * cgrid A (i + 1)))) (lal (ci A x) * cgrid A i ^ 2) (lal (ci A x) * cgrid A (i + 1) ^ 2) + max (1 / cgrid A i + max S 0 * cgrid A i ^ 2) (1 / cgrid A (i + 1) + max S 0 * cgrid A (i + 1) ^ 2) - ceps A / cgrid A (i + 1) ^ 2 - cv0 A ≤ 0
  --> k : … ≤ … + S * r ^ 2
  have := (((convexOn_zpow (𝕜 := ℝ) (-1)).add ((convexOn_zpow 2).smul (le_max_right S 0)))).le_max_of_mem_Icc (gp i) (gp (i+1)) ⟨l, u⟩
  --> this : ((fun x => x ^ (-1)) + fun x => max S 0 • x ^ 2) r ≤ max (((fun x => x ^ (-1)) + fun x => max S 0 • x ^ 2) (cgrid A i)) (((fun x => x ^ (-1)) + fun x => max S 0 • x ^ 2) (cgrid A (i + 1)))
  simp only [Pi.add_apply, smul_eq_mul, zpow_neg_one, ← one_div, zpow_ofNat] at this
  --> this : 1 / r + max S 0 * r ^ 2 ≤ max (1 / cgrid A i + max S 0 * cgrid A i ^ 2) (1 / cgrid A (i + 1) + max S 0 * cgrid A (i + 1) ^ 2)
  linarith [mul_le_mul_of_nonneg_right (le_max_left S 0) (sq_nonneg r), show ceps A / cgrid A (i+1)^2 ≤ ceps A / r^2 by gcongr]
omit hF in
def AA (f g : Space → ℝ) := theta * kin f g + lam1 * inn f g - mat Vs f g
lemma step1 {f} (hf : Hc f) : AA f f + 1 / einv * kin f f ≤ hf1 f + (∑ t ∈ range 5, ∑ k ∈ range (wnm t), wmc t k * ∫ y, g (wmi t k) y * f y ^ 2) + (lam1 + ∑ A ∈ range 7, nchg A * cv0 A) * inn f f := by
  obtain ⟨m, hm⟩ : ∃ m : ℕ → ℝ, ∀ a, mat (g a) f f = m a := ⟨_, fun _ => rfl⟩
  have a (A) (h : A ∈ range 7) : nZ A * ∫ x, cou (x - nR A) * f x ^ 2 ≤ nchg A * ceps A * (8 * kin f f) + nchg A * (∑ t ∈ range (cn A), cc A t * m (ci A t)) + nchg A * cv0 A * inn f f := by
    rw [mem_range] at h; obtain ⟨e, -, -, c⟩ := (hF.2.2.2.2.2.2.2.2.2.2.2.2.2.2.2.2.2.2.2.2.2.2.2.2.1) A h
    --> h : A < 7;  e : 0 < ceps A
    --> c : ∀ t < cn A, 0 ≤ cc A t ∧ ci A t < lnp ∧ ∀ k < 3, lraw (ci A t) k = nraw A k
    have gl := (lc_good (fun t => gG (ci A t)) (cn A) (cc A)).1
    --> gl : Bd (lc (cn A) (cc A) fun t => g (ci A t))
    have := cou_le hf (nR A) e.le (gl.add (.const (cv0 A))) fun x r hr l => (crad hF h hr).trans (add_le_add le_rfl (add_le_add (sum_le_sum fun t k => by
      --> x : Space;  r : ℝ;  hr : 0 < r;  l : ds x (nR A) ≤ r ^ 2;  t : ℕ;  k : t ∈ range (cn A)
      --> ⊢ cc A t * rexp (-lal (ci A t) * r ^ 2) ≤ cc A t * (fun t => g (ci A t)) t x
      obtain ⟨p, -, q⟩ := c t (mem_range.1 k)
      --> p : 0 ≤ cc A t;  q : ∀ k < 3, lraw (ci A t) k = nraw A k
      have : P (ci A t) = nR A := by rw [(nuc hF h).2]; ext i; /-> i : Fin 3  ⊢ (P (ci A t)).ofLp i = (WithLp.toLp 2 fun k => npos A ↑k).ofLp i -/ simp [P, lpos, npos, q i i.2]
      refine mul_le_mul_of_nonneg_left (exp_le_exp.2 ?_) p; rw [this]; exact mul_le_mul_of_nonpos_left l (by linarith [al0 (ci A t)])) le_rfl))
    --> this : ∫ (x : Space), cou (x - nR A) * f x ^ 2 ≤ ceps A * (8 * kin f f) + ∫ (x : Space), (lc (cn A) (cc A) (fun t => g (ci A t)) x + cv0 A) * f x ^ 2
    conv_rhs at this => simp only [pow_two]; rw [← mat.eq_1 (fun x => _ + cv0 A), mat_add gl (.const _) hf.g hf.g, mat_c, mat_w (fun _ => (gG _).1) hf.g hf.g]; simp only [hm]
    --> this : … ≤ ceps A * (8 * kin f f) + (∑ x ∈ range (cn A), cc A x * m (ci A x) + cv0 A * inn f f)
    rw [(nuc hF h).1]; /-> ⊢ nchg A * … ≤ … -/ linarith [mul_le_mul_of_nonneg_left this (show 0 ≤ nchg A from Nat.cast_nonneg _)]
  have a := sum_le_sum a; simp only [sum_add_distrib, ← sum_mul] at a
  --> a : ∑ i ∈ range 7, nZ i * ∫ (x : Space), cou (x - nR i) * f x ^ 2 ≤ (∑ i ∈ range 7, nchg i * ceps i) * (8 * kin f f) + ∑ x ∈ range 7, nchg x * ∑ t ∈ range (cn x), cc x t * m (ci x t) + (∑ i ∈ range 7, nchg i * cv0 i) * inn f f
  have s {n} {i : ℕ → ℕ} (h : ∀ k < n, i k < lnp) (c : ℕ → ℝ) : ∑ b ∈ range lnp, (∑ k ∈ range n, c k * delta (i k) b) * m b = ∑ k ∈ range n, c k * m (i k) := by
    simp only [sum_mul]; rw [sum_comm]; /-> ⊢ ∑ y ∈ range n, ∑ x ∈ range lnp, c y * delta (i y) x * m x = ∑ k ∈ range n, c k * m (i k) -/ exact sc fun k a => by simp [delta_eq, dl, h k a]
  have b := sc fun b h => congrArg (· * m b) ((hF.2.2.2.2.2.2.2.2.2.2.2.2.2.2.2.2.2.2.2.2.2.2.2.2.2.2.2.1) b h)
  --> b : ∑ i ∈ range lnp, (∑ A ∈ range 7, nchg A * ∑ t ∈ range (cn A), cc A t * delta (ci A t) i) * m i = ∑ i ∈ range lnp, (∑ t ∈ range 5, ∑ k ∈ range (wnm t), wmc t k * delta (wmi t k) i + ∑ k ∈ range NV, vc k * delta (vi k) i) * m i
  simp only [add_mul, sum_add_distrib, sum_mul (range 7), sum_mul (range 5), mul_assoc (nchg _)] at b
  --> b : ∑ x ∈ range lnp, ∑ x_1 ∈ range 7, nchg x_1 * ((∑ t ∈ range (cn x_1), cc x_1 t * delta (ci x_1 t) x) * m x) = ∑ x ∈ range lnp, ∑ i ∈ range 5, (∑ k ∈ range (wnm i), wmc i k * delta (wmi i k) x) * m x + ∑ x ∈ range lnp, (∑ k ∈ range NV, vc k * delta (vi k) x) * m x
  rw [sum_comm, sum_comm (t := range 5), s fun k h => ((hF.2.2.2.2.2.2.2.2.2.2.2.2.2.2.2.2.2.2.2.2.2.2.2.2.2.1) k h).1, sc (n := 5) fun t h => s ((hF.2.2.2.2.2.2.2.2.2.2.2.2.2.2.2.2.2.2.2.2.2.2.2.2.2.2.1) t h) _, sc (n := 7) fun A h => by rw [← mul_sum, s fun t k => (((hF.2.2.2.2.2.2.2.2.2.2.2.2.2.2.2.2.2.2.2.2.2.2.2.2.1) A h).2.2.2 t k).2.1]] at b
  --> b : ∑ i ∈ range 7, nchg i * ∑ k ∈ range (cn i), cc i k * m (ci i k) = ∑ i ∈ range 5, ∑ k ∈ range (wnm i), wmc i k * m (wmi i k) + ∑ k ∈ range NV, vc k * m (vi k)
  rw [hf1, integral_sub (hf.gg hf).2 (Vn_i hf.g.sq), int_lc (F := fun y => Vn y * f y ^ 2) (n := 7) (c := nZ) (fun A => ker_cou.i1 hf.g.sq (nR A)) fun x => by simp only [Vn, sum_mul, mul_assoc], ← kin, AA, Vs, mat_w (fun k => (vG k).1) hf.g hf.g, theta]
  --> ⊢ (1 - 1 / einv - 8 * ∑ A ∈ range 7, nchg A * ceps A) * kin f f + lam1 * inn f f - ∑ i ∈ range NV, vc i * mat (gv i) f f + 1 / einv * kin f f ≤ ((kin f f - ∑ i ∈ range 7, nZ i * ∫ (x : Space), cou (x - nR i) * f x ^ 2) + …) + …
  have hm' (a) : ∫ y, g a y * f y ^ 2 = m a := by simp only [← hm, mat, pow_two]
  simp only [hm', gv, hm]; /-> ⊢ … - ∑ x ∈ range NV, vc x * m (vi x) + 1 / einv * kin f f ≤ … + ∑ x ∈ range 5, ∑ x_1 ∈ range (wnm x), wmc x x_1 * m (wmi x x_1) + … -/ linarith
lemma step2 {f} (hf : Hc f) : 0 ≤ AA f f + ∑ k ∈ range NF, oFc k * inn (gv k) f ^ 2 := by
  have a := mat_le VsG.1 ((lc_good vG NF vp).1.add (.const lam1)) hf.g fun x => by
    --> x : Space  ⊢ Vs x ≤ lc NF vp gv x + lam1
    have := box hF two_pos x
    --> this : lc NF (bco 0) gv x ≤ blim 0
    simp only [lc, bco, blim, if_true, sub_mul, sum_sub_distrib] at this
    --> this : ∑ x_1 ∈ range NF, vc x_1 * gv x_1 x - ∑ x_1 ∈ range NF, vp x_1 * gv x_1 x ≤ lam1
    rw [Vs, lc, lc, sum_subset (range_subset_range.2 (hF.2.2.2.2.2.2.2.2.2.2.2.2.2.2.2.2.2.2.2.2.2.2.2.1).2.2.2.1) fun k a b => by rw [((hF.2.2.2.2.2.2.2.2.2.2.2.2.2.2.2.2.2.2.2.2.2.2.2.2.2.2.2.2.1) k (mem_range.1 a)).2.2.2.2.2.2.2.2.1.resolve_left (by simpa using b), zero_mul]]; /-> ⊢ ∑ x_1 ∈ range NF, vc x_1 * gv x_1 x ≤ ∑ i ∈ range NF, vp i * gv i x + lam1 -/ linarith
  --> a : mat Vs f f ≤ mat (fun x => lc NF vp gv x + lam1) f f
  rw [mat_add (lc_good vG NF vp).1 (.const _) hf.g hf.g, mat_c, mat_w (fun k => (vG k).1) hf.g hf.g] at a
  --> a : mat Vs f f ≤ ∑ i ∈ range NF, vp i * mat (gv i) f f + lam1 * inn f f
  have b := integral_mono ((lc_good vG NF (bco 1)).1.imul (hf.gg hf).2) ((hf.gg hf).2.const_mul theta) fun x => mul_le_mul_of_nonneg_right (box hF one_lt_two x) (sum_nonneg fun k _ => mul_nonneg (by norm_num) (mul_self_nonneg _))
  --> b : ∫ (x : Space), lc NF (bco 1) gv x * gd f f x ≤ ∫ (x : Space), theta * gd f f x
  rw [integral_const_mul, int_lc (n := NF) (c := bco 1) (fun k => (vG k).1.imul (hf.gg hf).2) fun x => by simp only [lc, sum_mul, mul_assoc]] at b
  --> b : ∑ i ∈ range NF, bco 1 i * ∫ (x : Space), gv i x * gd f f x ≤ theta * ∫ (a : Space), gd f f a
  have c (k) (h : k ∈ range NF) : vp k * mat (gv k) f f ≤ oFc k * inn (gv k) f ^ 2 + bco 1 k * ∫ x, gv k x * gd f f x := by
    simp only [mat, ← pow_two]; refine (mul_le_mul_of_nonneg_left (poin (al0 _) _ hf) ((hF.2.2.2.2.2.2.2.2.2.2.2.2.2.2.2.2.2.2.2.2.2.2.2.2.2.2.2.2.1) k (mem_range.1 h)).1).trans_eq ?_
    --> ⊢ vp k * (inn (G (lal (vi k)) (P (vi k))) f ^ 2 / vol (lal (vi k)) + 1 / lal (vi k) * ∫ (x : Space), G (lal (vi k)) (P (vi k)) x * gd f f x) = …
    simp only [oFc, bco, one_ne_zero, if_false, gv, g, gvol_eq]; /-> ⊢ … = vp k / vol (lal (vi k)) * inn (G (lal (vi k)) (P (vi k))) f ^ 2 + vp k / lal (vi k) * ∫ (x : Space), G (lal (vi k)) (P (vi k)) x * gd f f x -/ ring
  have c := sum_le_sum c; rw [sum_add_distrib] at c; rw [AA, kin]; /-> c : ∑ i ∈ range NF, vp i * mat (gv i) f f ≤ ∑ x ∈ range NF, oFc x * inn (gv x) f ^ 2 + ∑ x ∈ range NF, bco 1 x * ∫ (x_1 : Space), gv x x_1 * gd f f x_1  ⊢ 0 ≤ (theta * ∫ (x : Space), gd f f x) + lam1 * inn f f - mat Vs f f + ∑ k ∈ range NF, oFc k * inn (gv k) f ^ 2 -/ linarith
omit hF in
def Hp (a : ℕ) (x : Space) := theta * tg' a x + lam1 * g a x - Vs x * g a x
omit hF in lemma HG (a) : Good (Hp a) := ((Good.bmul (.const _) (tG a)).ac (gG a) _).sub (VsG.mulb (gG a).1)
omit hF in lemma Hpi (a) {f} (b : Bd f) : inn (Hp a) f = theta * inn (tg' a) f + lam1 * inn (g a) f - mat Vs (g a) f := by
  have i := ((tG a).mulb b).2.const_mul theta; have j := ((gG a).mulb b).2.const_mul lam1
  --> i : Integrable (fun x => theta * (tg' a x * f x)) volume
  --> j : Integrable (fun x => lam1 * (g a x * f x)) volume
  simp only [inn, Hp, sub_mul, add_mul, mul_assoc, mat]; /-> ⊢ ∫ (y : Space), theta * (tg' a y * f y) + lam1 * (g a y * f y) - Vs y * (g a y * f y) = ((theta * ∫ (y : Space), tg' a y * f y) + lam1 * ∫ (y : Space), g a y * f y) - ∫ (x : Space), Vs x * (g a x * f x) -/ rw [integral_sub (i.fun_add j) (VsG.1.imul ((gG a).mulb b).2), integral_add i j, integral_const_mul, integral_const_mul]
lemma H1e {a b} (ha : a < ona) (hb : b < lnp) : inn (Hp a) (g b) = oH1 a b := by
  rw [Hpi a (gG b).1, oH1, oVe hF ha hb (.inl rfl), Vf0, So, dd, ← gkin_eq (al0 _) (al0 _)]; /-> ⊢ theta * inn (tg' a) (g b) + lam1 * lSo a b - mat Vs (g a) (g b) = theta * inn (TG (lal a) (P a)) (G (lal b) (P b)) + lam1 * lSo a b - mat Vs (g a) (g b) -/ rfl
lemma H2e {a b} (ha : a < ona) (hb : b < ona) : inn (Hp a) (Hp b) = oH2 a b - mat V2 (g a) (g b) + mat (fun x => Vs x * Vs x) (g a) (g b) := by
  rw [Hpi a (HG b).1, mat_inn Vs, inn_comm (tg' a), inn_comm (g a), inn_comm _ (Hp b), Hpi b (tG a).1, Hpi b (gG a).1, Hpi b (VsG.1.mul (gG a).1), oH2, oVe hF ha (hb.trans_le (hF.2.2.2.2.2.2.2.2.2.2.2.2.2.2.2.2.2.2.2.2.2.2.2.1).1) (.inl rfl), oVe hF ha (hb.trans_le (hF.2.2.2.2.2.2.2.2.2.2.2.2.2.2.2.2.2.2.2.2.2.2.2.1).1) (.inr ⟨rfl, hb⟩), Vf0, Vf1 hF]
  have t (a b) : inn (tg' a) (g b) = gkin (lal a) (lal b) (ldd a b) := by rw [dd]; /-> ⊢ inn (tg' a) (g b) = gkin (lal a) (lal b) (ds (P a) (P b)) -/ exact gkin_eq (al0 _) (al0 _) _ _
  have v : mat Vs (g b) (fun x => Vs x * g a x) = mat (fun x => Vs x * Vs x) (g a) (g b) := by unfold mat; congr 1; ext; /-> x✝ : Space  ⊢ Vs x✝ * (g b x✝ * (fun x => Vs x * g a x) x✝) = (fun x => Vs x * Vs x) x✝ * (g a x✝ * g b x✝) -/ ring
  rw [inn_comm (tg' b) (tg' a), inn_comm (g b) (tg' a), t, t, inn_comm (g b) (g a), So, inn_comm (tg' b), inn_comm (g b), ← mat_inn, ← mat_inn, v, mat_comm _ (g b) (tg' a), mat_comm _ (g a) (tg' b), show inn (tg' a) (tg' b) = _ from inn_TT (al0 a) (al0 b) _ _]
  simp only [sq_eq, ← dd, lSo, gov_eq, mat_comm _ (g b) (g a)]; ring
omit hF in
def w1 (r : ℕ) : Space → ℝ := if oty r = 1 then g (opa r) else if oty r = 2 then tg' (opa r) else Hp (opa r)
omit hF in
def c1 (r : ℕ) : ℝ := dl (oty r) 1 + dl (oty r) 2 - dl (oty r) 3
omit hF in
def c2 (r : ℕ) : ℝ := dl (oty r) 0 - dl (oty r) 1
omit hF in
def QQ (r s : ℕ) : ℝ := dinv * (c1 r * c1 s * inn (w1 r) (w1 s)) + dl (oty r) 3 * dl (oty s) 3 * (inn (Hp (opa r)) (g (opa s)) + dinv * (mat V2 (g (opa r)) (g (opa s)) - mat (fun x => Vs x * Vs x) (g (opa r)) (g (opa s))))
  + einv * (c2 r * c2 s * oC (opa r) (opa s) - (c2 r * dl (oty s) 2 + dl (oty r) 2 * c2 s) * inn (g (opa r)) (g (opa s)) + dl (oty r) 2 * dl (oty s) 2 * inn (tg' (opa r)) (g (opa s)))
omit hF in lemma QQs (r s) : QQ r s = QQ s r := by
  have t (a b) : inn (tg' a) (g b) = inn (tg' b) (g a) := by rw [tg', tg', ← kin_G (gH b) (al0 a), ← kin_G (gH a) (al0 b)]; /-> ⊢ kin (G (lal a) (P a)) (g b) = kin (G (lal b) (P b)) (g a) -/ simp only [kin, gd, g, mul_comm]
  simp only [QQ, Hpi _ (gG _).1, t (opa s) (opa r), inn_comm (w1 s) (w1 r), inn_comm (g (opa s)) (g (opa r)), mat_comm _ (g (opa s)) (g (opa r)), oC, dd, ds_comm (P (opa s)) (P (opa r)), add_comm (1 / lal (opa s)) (1 / lal (opa r))]; ring
lemma QQe {r s} (hr : r < onr) (hs : s ≤ r) : QQ r s = oG r s := by
  obtain ⟨a1, a2, -, a3⟩ := (hF.2.2.2.2.2.2.2.2.2.2.2.2.2.2.2.2.2.2.2.2.2.2.2.1).2.2.2.2.1.2.2.2 r hr; obtain ⟨b1, b2, -⟩ := (hF.2.2.2.2.2.2.2.2.2.2.2.2.2.2.2.2.2.2.2.2.2.2.2.1).2.2.2.2.1.2.2.2 s (by omega)
  --> a1 : opa r < lnp;  a2 : oty r < 3 ∨ oty r = 3 ∧ opa r < ona;  a3 : ∀ s < r, oty s ≤ oty r
  --> b1 : opa s < lnp;  b2 : oty s < 3 ∨ oty s = 3 ∧ opa s < ona
  have l : oty s ≤ oty r := by rcases hs.eq_or_lt with rfl | h; /-> hr : s < onr;  hs : s ≤ s;  a1 : opa s < lnp;  a2 : oty s < 3 ∨ oty s = 3 ∧ opa s < ona;  a3 : ∀ s_1 < s, oty s_1 ≤ oty s  ⊢ oty s ≤ oty s -/ exacts [le_rfl, a3 s h]
  have t (a b) : inn (tg' a) (g b) = oK a b := by rw [oK, dd]; exact gkin_eq (al0 _) (al0 _) _ _
  have tt (a b) : inn (tg' a) (tg' b) = oTT a b := by simp only [oTT, sq_eq, lSo, dd]; /-> ⊢ inn (tg' a) (tg' b) = gov (lal a) (lal b) (ds (P a) (P b)) * (lal a * lal b / (lal a + lal b)) ^ 2 * (15 - 20 * (lal a * lal b / (lal a + lal b)) * ds (P a) (P b) + 4 * (lal a * lal b / (lal a + lal b) * ds (P a) (P b)) ^ 2) -/ exact inn_TT (al0 a) (al0 b) _ _
  have tv (a b) : mat Vs (g b) (tg' a) = oTV a b := by rw [mat_comm, Vf (tG a)]; simp only [oTV, dc, tg', gkin_eq (al0 _) (al2 _ _), ds_comm (P a)]
  simp only [QQ, oG, c1, c2, w1, oG1, oG2, oG3, dl]; clear a3; generalize oty r = i at *; generalize oty s = j at *
  --> i : ℕ;  a2 : i < 3 ∨ i = 3 ∧ opa r < ona;  j : ℕ;  b2 : j < 3 ∨ j = 3 ∧ opa s < ona;  l : j ≤ i
  --> ⊢ (long)
  rcases a2 with a2 | ⟨rfl, a2⟩
  --> a2 : i < 3  ⊢ (long)
  · interval_cases i <;> interval_cases j <;> simp [t, tt, So]
  --> a2 : opa r < ona;  l : j ≤ 3  ⊢ (long)
  rcases b2 with b2 | ⟨rfl, b2⟩
  --> b2 : j < 3  ⊢ (long)
  · interval_cases j <;> simp [H1e hF a2 b1, Hpi _ (tG _).1, tt, tv, inn_comm (g _) (tg' _), t]; /-> l : 2 ≤ 3;  b2 : 2 < 3  ⊢ dinv * (oTV (opa s) (opa r) - (theta * oTT (opa r) (opa s) + lam1 * oK (opa s) (opa r))) = -(dinv * (theta * oTT (opa r) (opa s) + lam1 * oK (opa s) (opa r) - oTV (opa s) (opa r))) -/ ring
  --> b2 : opa s < ona;  l : 3 ≤ 3  ⊢ (long)
  · simp [H1e hF a2 b1, H2e hF a2 b2]; /-> ⊢ dinv * (oH2 (opa r) (opa s) - mat V2 (g (opa r)) (g (opa s)) + mat (fun x => Vs x * Vs x) (g (opa r)) (g (opa s))) + (oH1 (opa r) (opa s) + dinv * (mat V2 (g (opa r)) (g (opa s)) - mat (fun x => Vs x * Vs x) (g (opa r)) (g (opa s)))) = oH1 (opa r) (opa s) + dinv * oH2 (opa r) (opa s) -/ ring
lemma step3 {f} (hf : Hc f) (x : ℕ → ℝ) : 2 * (∑ r ∈ range onr, x r * dl (oty r) 0 * inn (g (opa r)) f) - (∑ k ∈ range NF, oFc k * (inn (gv k) f - ∑ r ∈ range onr, x r * dl (oty r) 3 * lSo (vi k) (opa r))^2)
    - ∑ r ∈ range onr, ∑ s ∈ range onr, x r * x s * QQ r s ≤ AA f f + 1 / einv * kin f f + 1 / dinv * inn f f := by
  have hg (r) := gH (opa r); have gg (r) := gG (opa r); have gh (r) := HG (opa r); have gt (r) := tG (opa r)
  --> hg : ∀ (r : ℕ), Hc (g (opa r));  gg : ∀ (r : ℕ), Good (g (opa r));  gh : ∀ (r : ℕ), Good (Hp (opa r))
  --> gt : ∀ (r : ℕ), Good (tg' (opa r))
  have gw (r) : Good (w1 r) := by unfold w1; split_ifs; /-> h✝ : oty r = 1  ⊢ Good (g (opa r)) -/ exacts [gg _, gt _, gh _]
  obtain ⟨d0, e0, -⟩ := (hF.2.2.2.2.2.2.2.2.2.2.2.2.2.2.2.2.2.2.2.2.2.2.2.1).2.2.2.2.1
  --> d0 : 0 < dinv;  e0 : 0 < einv
  have au (y) {f} (hf : Hc f) : AA (lc onr y fun r => g (opa r)) f = inn (lc onr y fun r => Hp (opa r)) f := by
    rw [AA, kin_lc hg hf, inn_lc gg hf.g.1, inn_lc gh hf.g.1, mat_comm, mat_inn, inn_lc' gg (VsG.1.mul hf.g.1)]
    --> ⊢ theta * ∑ i ∈ range onr, y i * kin (g (opa i)) f + lam1 * ∑ i ∈ range onr, y i * inn (g (opa i)) f - ∑ i ∈ range onr, y i * inn (fun x => Vs x * f x) (g (opa i)) = ∑ i ∈ range onr, y i * inn (Hp (opa i)) f
    simp only [mul_sum, ← sum_add_distrib, ← sum_sub_distrib]; refine sc fun a _ => ?_
    --> a : ℕ;  x✝ : a < onr
    --> ⊢ theta * (y a * kin (g (opa a)) f) + lam1 * (y a * inn (g (opa a)) f) - y a * inn (fun x => Vs x * f x) (g (opa a)) = y a * inn (Hp (opa a)) f
    rw [Hpi _ hf.g.1, ← mat_inn, mat_comm, show kin (g (opa a)) f = inn (tg' (opa a)) f from kin_G hf (al0 _) _]; /-> ⊢ theta * (y a * inn (tg' (opa a)) f) + lam1 * (y a * inn (g (opa a)) f) - y a * mat Vs (g (opa a)) f = y a * (theta * inn (tg' (opa a)) f + lam1 * inn (g (opa a)) f - mat Vs (g (opa a)) f) -/ ring
  have ku (y) {f} (hf : Hc f) : kin (lc onr y fun r => g (opa r)) f = inn (lc onr y fun r => tg' (opa r)) f := by
    rw [kin_lc hg hf, inn_lc gt hf.g.1]; /-> ⊢ ∑ i ∈ range onr, y i * kin (g (opa i)) f = ∑ i ∈ range onr, y i * inn (tg' (opa i)) f -/ exact sc fun a _ => congrArg _ (kin_G hf (al0 _) _)
  have ex {u} (hu : Hc u) : AA (fun x => f x + -1 * u x) (fun x => f x + -1 * u x) = AA f f - 2 * AA u f + AA u u := by
    have k {a b c F : Space → ℝ} (i : Good a) (j : Good b) (l : Good c) (e : ∀ x, F x = a x - 2 * b x + c x) : ∫ x, F x = (∫ x, a x) - 2 * (∫ x, b x) + ∫ x, c x := by
      simp only [e]; /-> ⊢ ∫ (x : Space), a x - 2 * b x + c x = ((∫ (x : Space), a x) - 2 * ∫ (x : Space), b x) + ∫ (x : Space), c x -/ rw [integral_add (i.sub (.bmul (.const 2) j)).2 l.2, integral_sub i.2 (j.2.const_mul 2), integral_const_mul]
    have a := hf.g.mulb hf.g.1; have b := hu.g.mulb hf.g.1; have c := hu.g.mulb hu.g.1
    --> a : Good fun x => f x * f x;  b : Good fun x => u x * f x;  c : Good fun x => u x * u x
    rw [AA, kin, k (hf.gg hf) (hu.gg hf) (hu.gg hu) fun x => by simp only [gd, pd_add hf.s (hu.cmul _).s, pd_cmul hu.s, Fin.sum_univ_three]; /-> x : Space  ⊢ (long) -/ ring,
      show inn _ _ = _ from k a b c fun x => by ring, show mat _ _ _ = _ from k (VsG.mulb a.1) (VsG.mulb b.1) (VsG.mulb c.1) fun x => by ring]
    --> ⊢ theta * (((∫ (x : Space), gd f f x) - 2 * ∫ (x : Space), gd u f x) + ∫ (x : Space), gd u u x) + lam1 * (((∫ (x : Space), f x * f x) - 2 * ∫ (x : Space), u x * f x) + ∫ (x : Space), u x * u x) - (((∫ (x : Space), Vs x * (f x * f x)) - 2 * ∫ (x : Space), Vs x * (u x * f x)) + ∫ (x : Space), Vs x * (u x * u x)) = AA f f - 2 * AA u f + AA u u
    simp only [AA, kin, inn, mat]; /-> ⊢ … = (((theta * ∫ (x : Space), gd f f x) + lam1 * ∫ (x : Space), f x * f x) - ∫ (x : Space), Vs x * (f x * f x)) - 2 * (((theta * ∫ (x : Space), gd u f x) + lam1 * ∫ (x : Space), u x * f x) - ∫ (x : Space), Vs x * (u x * f x)) + (((theta * ∫ (x : Space), gd u u x) + lam1 * ∫ (x : Space), u x * u x) - ∫ (x : Space), Vs x * (u x * u x)) -/ ring
  have ek {u} (hu : Hc u) : kin (fun x => f x + einv * u x) (fun x => f x + einv * u x) = kin f f + 2 * einv * kin u f + einv^2 * kin u u := by
    have i := (hu.gg hf).2.const_mul (2 * einv)
    --> i : Integrable (fun x => 2 * einv * gd u f x) volume
    simp only [kin, ← integral_const_mul]; rw [← integral_add (hf.gg hf).2 i, ← integral_add ((hf.gg hf).2.fun_add i) ((hu.gg hu).2.const_mul _)]
    --> ⊢ ∫ (x : Space), gd (fun x => f x + einv * u x) (fun x => f x + einv * u x) x = ∫ (a : Space), gd f f a + 2 * einv * gd u f a + einv ^ 2 * gd u u a
    congr 1; ext x; simp only [gd, pd_add hf.s (hu.cmul _).s, pd_cmul hu.s, Fin.sum_univ_three]; ring
  have hu := lc_hc hg onr fun r => x r * dl (oty r) 3
  --> hu : Hc (lc onr (fun r => x r * dl (oty r) 3) fun i => g (opa i))
  have hv := lc_hc hg onr fun r => x r * dl (oty r) 2
  --> hv : Hc (lc onr (fun r => x r * dl (oty r) 2) fun i => g (opa i))
  have a := step2 hF (hf.add (hu.cmul (-1)))
  --> a : 0 ≤ (AA (fun x_1 => f x_1 + -1 * lc onr (fun r => x r * dl (oty r) 3) (fun i => g (opa i)) x_1) fun x_1 => f x_1 + -1 * lc onr (fun r => x r * dl (oty r) 3) (fun i => g (opa i)) x_1) + ∑ k ∈ range NF, oFc k * (inn (gv k) fun x_1 => f x_1 + -1 * lc onr (fun r => x r * dl (oty r) 3) (fun i => g (opa i)) x_1) ^ 2
  have e (k y) : inn (gv k) (fun x => f x + -1 * lc onr y (fun r => g (opa r)) x) = inn (gv k) f - ∑ b ∈ range onr, y b * lSo (vi k) (opa b) := by
    rw [inn_comm, inn_ac hf.g (lc_good gg _ _) (vG k).1, inn_comm f, inn_comm (lc _ _ _), inn_lc' gg (vG k).1]; simp only [gv, So]; /-> ⊢ inn (g (vi k)) f + -1 * ∑ x ∈ range onr, y x * lSo (vi k) (opa x) = inn (g (vi k)) f - ∑ x ∈ range onr, y x * lSo (vi k) (opa x) -/ ring
  simp only [e] at a; rw [ex hu, au _ hf, au _ hu, inn_lc2 gh gg, inn_lc gh hf.g.1] at a
  --> a : 0 ≤ AA f f - 2 * ∑ i ∈ range onr, x i * dl (oty i) 3 * inn (Hp (opa i)) f + ∑ i ∈ range onr, ∑ j ∈ range onr, x i * dl (oty i) 3 * (x j * dl (oty j) 3) * inn (Hp (opa i)) (g (opa j)) + ∑ x_1 ∈ range NF, oFc x_1 * (inn (gv x_1) f - ∑ b ∈ range onr, x b * dl (oty b) 3 * lSo (vi x_1) (opa b)) ^ 2
  have gs := lc_good gw onr fun r => x r * c1 r
  --> gs : Good (lc onr (fun r => x r * c1 r) w1)
  have b := mul_nonneg d0.le (inn_nn fun y => lc onr (fun r => x r * c1 r) w1 y + -(1/dinv) * f y)
  --> b : 0 ≤ dinv * inn (fun y => lc onr (fun r => x r * c1 r) w1 y + -(1 / dinv) * f y) fun y => lc onr (fun r => x r * c1 r) w1 y + -(1 / dinv) * f y
  rw [inn_2 gs hf.g gs hf.g, inn_comm f, inn_lc2 gw gw, inn_lc gw hf.g.1] at b
  --> b : 0 ≤ dinv * (∑ i ∈ range onr, ∑ j ∈ range onr, x i * c1 i * (x j * c1 j) * inn (w1 i) (w1 j) + -(1 / dinv) * ∑ i ∈ range onr, x i * c1 i * inn (w1 i) f + -(1 / dinv) * (∑ i ∈ range onr, x i * c1 i * inn (w1 i) f + -(1 / dinv) * inn f f))
  have c := mul_le_mul_of_nonneg_left (mat_le (VsG.1.mul VsG.1) V2B hu.g V2l) d0.le
  --> c : dinv * mat (fun x => Vs x * Vs x) (lc onr (fun r => x r * dl (oty r) 3) fun i => g (opa i)) (lc onr (fun r => x r * dl (oty r) 3) fun i => g (opa i)) ≤ dinv * mat V2 (lc onr (fun r => x r * dl (oty r) 3) fun i => g (opa i)) (lc onr (fun r => x r * dl (oty r) 3) fun i => g (opa i))
  rw [mat_lc gg (VsG.1.mul VsG.1), mat_lc gg V2B] at c
  --> c : dinv * ∑ i ∈ range onr, ∑ j ∈ range onr, x i * dl (oty i) 3 * (x j * dl (oty j) 3) * mat (fun x => Vs x * Vs x) (g (opa i)) (g (opa j)) ≤ dinv * ∑ i ∈ range onr, ∑ j ∈ range onr, x i * dl (oty i) 3 * (x j * dl (oty j) 3) * mat V2 (g (opa i)) (g (opa j))
  have d : 2 * inn (lc onr (fun r => einv * (x r * c2 r)) fun r => g (opa r)) _ - ∑ r ∈ range onr, ∑ s ∈ range onr, einv * (x r * c2 r) * (einv * (x s * c2 s)) * oC (opa r) (opa s) ≤ _ :=
    le_of_eq_of_le (by simp only [oC, coul_eq (add_pos (one_div_pos.2 (al0 _)) (one_div_pos.2 (al0 _))), dd]; rfl) (cou_kin' (hf.add (hv.cmul einv)) onr (fun r => einv * (x r * c2 r)) (fun r => lal (opa r)) (fun _ => al0 _) fun r => P (opa r))
  rw [ek hv, ku _ hf, ku _ hv, inn_comm, inn_ac hf.g hv.g (lc_good gg _ _).1, inn_comm f, inn_lc2 gg gg, inn_lc2 gt gg, inn_lc gg hf.g.1, inn_lc gt hf.g.1] at d
  have i := mul_one_div_cancel d0.ne'
  --> i : dinv * (1 / dinv) = 1
  have d' : 2 * (∑ r ∈ range onr, x r * c2 r * inn (g (opa r)) f) - 2 * (∑ r ∈ range onr, x r * dl (oty r) 2 * inn (tg' (opa r)) f) - einv * ((∑ r ∈ range onr, ∑ s ∈ range onr, x r * c2 r * (x s * c2 s) * oC (opa r) (opa s))
      - 2 * (∑ r ∈ range onr, ∑ s ∈ range onr, x r * dl (oty r) 2 * (x s * c2 s) * inn (g (opa r)) (g (opa s))) + ∑ r ∈ range onr, ∑ s ∈ range onr, x r * dl (oty r) 2 * (x s * dl (oty s) 2) * inn (tg' (opa r)) (g (opa s))) ≤ 1 / einv * kin f f := by
    simp only [mul_left_comm (_ * _) einv, mul_assoc einv, ← mul_sum _ _ einv] at d
    rw [one_div_mul_eq_div, le_div_iff₀ e0]; /-> ⊢ (… - …) * einv ≤ kin f f -/ linarith only [d]
  have l : ∑ r ∈ range onr, x r * dl (oty r) 0 * inn (g (opa r)) f = (∑ r ∈ range onr, x r * dl (oty r) 3 * inn (Hp (opa r)) f) + (∑ r ∈ range onr, x r * c1 r * inn (w1 r) f) + (∑ r ∈ range onr, x r * c2 r * inn (g (opa r)) f) - ∑ r ∈ range onr, x r * dl (oty r) 2 * inn (tg' (opa r)) f := by
    simp only [← sum_add_distrib, ← sum_sub_distrib]; refine sc fun r _ => ?_; simp only [c1, c2, w1, dl]; /-> r : ℕ;  x✝ : r < onr  ⊢ (long) -/ split_ifs <;> first | omega | ring
  have sy : ∑ r ∈ range onr, ∑ s ∈ range onr, x r * dl (oty r) 2 * (x s * c2 s) * inn (g (opa r)) (g (opa s)) = ∑ r ∈ range onr, ∑ s ∈ range onr, x s * dl (oty s) 2 * (x r * c2 r) * inn (g (opa r)) (g (opa s)) := by
    rw [sum_comm]; /-> ⊢ ∑ y ∈ range onr, ∑ x_1 ∈ range onr, x x_1 * dl (oty x_1) 2 * (x y * c2 y) * inn (g (opa x_1)) (g (opa y)) = … -/ exact sc fun _ _ => sc fun _ _ => by rw [inn_comm]
  have q : ∑ r ∈ range onr, ∑ s ∈ range onr, x r * x s * QQ r s = ∑ r ∈ range onr, ∑ s ∈ range onr, (dinv * (x r * c1 r * (x s * c1 s) * inn (w1 r) (w1 s) + x r * dl (oty r) 3 * (x s * dl (oty s) 3) * mat V2 (g (opa r)) (g (opa s)) - x r * dl (oty r) 3 * (x s * dl (oty s) 3) * mat (fun x => Vs x * Vs x) (g (opa r)) (g (opa s))) + x r * dl (oty r) 3 * (x s * dl (oty s) 3) * inn (Hp (opa r)) (g (opa s))
      + einv * (x r * c2 r * (x s * c2 s) * oC (opa r) (opa s) - x r * dl (oty r) 2 * (x s * c2 s) * inn (g (opa r)) (g (opa s)) - x s * dl (oty s) 2 * (x r * c2 r) * inn (g (opa r)) (g (opa s)) + x r * dl (oty r) 2 * (x s * dl (oty s) 2) * inn (tg' (opa r)) (g (opa s)))) := sc fun _ _ => sc fun _ _ => by rw [QQ]; /-> x✝³ : ℕ;  x✝² : x✝³ < onr;  x✝¹ : ℕ;  x✝ : x✝¹ < onr  ⊢ (long) -/ ring
  simp only [sum_add_distrib, sum_sub_distrib, ← mul_sum _ _ dinv, ← mul_sum _ _ einv] at q
  rw [q, l, ← sy]
  linear_combination a + b + c + d' - (2 * (∑ r ∈ range onr, x r * c1 r * inn (w1 r) f) - 1 / dinv * inn f f) * i
theorem onebody {f} (hf : Hc f) : ∑ p ∈ range lno, ∑ q ∈ range lno, Rtot p q * (inn (χ p) f * inn (χ q) f) ≤
    hf1 f + (∑ t ∈ range 5, ∑ k ∈ range (wnm t), wmc t k * ∫ y, g (wmi t k) y * f y ^ 2) + (lam1 + 1 / dinv + ∑ A ∈ range 7, nchg A * cv0 A) * inn f f := by
  obtain ⟨o, ho⟩ : ∃ o : ℕ → ℝ, ∀ j, inn (g (opa j)) f = o j := ⟨_, fun _ => rfl⟩
  have a := step3 hF hf (lc onf o oX); simp only [ho] at a
  --> a : 2 * ∑ x ∈ range onr, lc onf o oX x * dl (oty x) 0 * o x - ∑ k ∈ range NF, oFc k * (inn (gv k) f - ∑ r ∈ range onr, lc onf o oX r * dl (oty r) 3 * lSo (vi k) (opa r)) ^ 2 - ∑ r ∈ range onr, ∑ s ∈ range onr, lc onf o oX r * lc onf o oX s * QQ r s ≤ AA f f + 1 / einv * kin f f + 1 / dinv * inn f f
  have b := (hF.2.2.2.2.2.2.2.2.2.2.2.2.2.2.2.2.2.2.2.2.2.2.2.2.2.2.2.2.2.2.2.2.2.2.2.2.2.2.2.2.2.2.2.1) o; simp only [mul_sub, sub_mul, sum_sub_distrib] at b
  have e1 : ∑ p ∈ range lno, ∑ q ∈ range lno, Rtot p q * (inn (χ p) f * inn (χ q) f) = ∑ i ∈ range onf, ∑ j ∈ range onf, o i * R2 i j * o j := by
    have e (p) : inn (χ p) f = ∑ a ∈ range ln, lCA p a * o a := by
      rw [χA hF, inn_lc gG hf.g.1]; /-> ⊢ ∑ i ∈ range ln, lCA p i * inn (g i) f = ∑ a ∈ range ln, lCA p a * o a -/ exact sc fun a h => by rw [← ho, ((hF.2.2.2.2.2.2.2.2.2.2.2.2.2.2.2.2.2.2.2.2.2.2.2.1).2.1 a (h.trans_le (hF.2.2.2.2.2.2.2.2.2.2.2.2.2.2.2.2.2.2.2.2.2.2.2.1).2.2.1)).2.resolve_left (by omega)]
    simp only [e, R2, R1]; rdl [min_eq_right (hF.2.2.2.2.2.2.2.2.2.2.2.2.2.2.2.2.2.2.2.2.2.2.2.1).2.2.1]; /-> ⊢ ∑ x ∈ range lno, ∑ x_1 ∈ range lno, Rtot x x_1 * ((∑ a ∈ range ln, lCA x a * o a) * ∑ a ∈ range ln, lCA x_1 a * o a) = ∑ x ∈ range ln, ∑ x_1 ∈ range ln, (o x * ∑ p ∈ range lno, lCA p x * ∑ q ∈ range lno, Rtot p q * lCA q x_1) * o x_1 -/ nsum
  have q1 : ∑ r ∈ range onr, ∑ s ∈ range onr, lc onf o oX r * lc onf o oX s * QQ r s = ∑ r ∈ range onr, lc onf o oX r * lc onf o oQt r := by
    rw [tri_range _ _ fun i j => by rw [QQs]; ring]; refine sc fun r h => ?_
    --> r : ℕ;  h : r < onr
    --> ⊢ ∑ j ∈ range (r + 1), ↑(if r = j then 1 else 2) * (lc onf o oX r * lc onf o oX j * QQ r j) = lc onf o oX r * lc onf o oQt r
    trans lc onf o oX r * ∑ s ∈ range (r+1), oGt r s * lc onf o oX s
    --> ⊢ … = lc onf o oX r * ∑ s ∈ range (r + 1), oGt r s * lc onf o oX s
    · rw [mul_sum]; refine sc fun s k => ?_; rw [QQe hF h (by omega), oGt, if_pos (show s ≤ r by omega)]; /-> s : ℕ;  k : s < r + 1  ⊢ ↑(if r = s then 1 else 2) * (lc onf o oX r * lc onf o oX s * oG r s) = lc onf o oX r * (↑(if r = s then 1 else 2) * oG r s * lc onf o oX s) -/ ring
    --> ⊢ lc onf o oX r * ∑ s ∈ range (r + 1), oGt r s * lc onf o oX s = lc onf o oX r * lc onf o oQt r
    · congr 1; simp only [lc, oQt, oQ]; /-> ⊢ ∑ s ∈ range (r + 1), oGt r s * ∑ i ∈ range onf, o i * oX i s = ∑ i ∈ range onf, o i * ∑ s ∈ range (r + 1), oGt r s * oX i s -/ nsum
  have q2 (x : ℕ → ℝ) : ∑ r ∈ range onr, x r * dl (oty r) 0 * o r = ∑ r ∈ range onf, x r * o r := by
    rw [← min_eq_right (hF.2.2.2.2.2.2.2.2.2.2.2.2.2.2.2.2.2.2.2.2.2.2.2.1).2.2.2.2.1.2.2.1, ← sguard]; refine sc fun r h => ?_
    --> r : ℕ;  h : r < onr  ⊢ x r * dl (oty r) 0 * o r = if r < onf then x r * o r else 0
    have := ((hF.2.2.2.2.2.2.2.2.2.2.2.2.2.2.2.2.2.2.2.2.2.2.2.1).2.2.2.2.1.2.2.2 r h).2.2.1; unfold dl; /-> this : if r < onf then oty r = 0 else 0 < oty r  ⊢ (x r * if oty r = 0 then 1 else 0) * o r = if r < onf then x r * o r else 0 -/ split_ifs at this ⊢ <;> first | omega | ring
  rw [q1, q2, sc (n := NF) (g := fun k => oFc k * (lc onf o oD k * lc onf o oD k)) fun k h => by
    --> a : 2 * ∑ r ∈ range onf, lc onf o oX r * o r - … - ∑ r ∈ range onr, lc onf o oX r * lc onf o oQt r ≤ …
    --> k : ℕ;  h : k < NF
    --> ⊢ oFc k * (inn (gv k) f - ∑ r ∈ range onr, lc onf o oX r * dl (oty r) 3 * lSo (vi k) (opa r)) ^ 2 = oFc k * (lc onf o oD k * lc onf o oD k)
    rcases ((hF.2.2.2.2.2.2.2.2.2.2.2.2.2.2.2.2.2.2.2.2.2.2.2.2.2.2.2.2.1) k h).2.1 with z | ⟨l, e⟩
    --> z : vp k = 0
    · simp [oFc, z]
    --> l : vj k < onf;  e : opa (vj k) = vi k
    rw [← pow_two]; congr 2; simp only [lc, oD, mul_sub, sum_sub_distrib]; congr 1
    --> ⊢ inn (gv k) f = ∑ x ∈ range onf, o x * delta (vj k) x
    · simp [delta_eq, dl, l, ← ho, e, gv]
    --> ⊢ ∑ r ∈ range onr, (∑ i ∈ range onf, o i * oX i r) * dl (oty r) 3 * lSo (vi k) (opa r) = ∑ x ∈ range onf, o x * ∑ r ∈ range onr, if oty r = 3 then oX x r * lSo (vi k) (opa r) else 0
    · simp only [ite_dl, sum_mul, mul_sum]; rw [sum_comm]; congr! 2; ring] at a
  --> a : 2 * ∑ r ∈ range onf, lc onf o oX r * o r - ∑ i ∈ range NF, oFc i * (lc onf o oD i * lc onf o oD i) - ∑ r ∈ range onr, lc onf o oX r * lc onf o oQt r ≤ …
  have e2 : ∑ i ∈ range onf, ∑ j ∈ range onf, o i * oMx i j * o j ≤ AA f f + 1 / einv * kin f f + 1 / dinv * inn f f := le_of_eq_of_le (by simp only [lc, oMx, oFD]; nsum) a
  linarith [step1 hF hf]
end lB
end Z
end

noncomputable section
open MeasureTheory Finset
set_option synthInstance.maxSize 2048
namespace Z
open Numerics Real
namespace lB
def UU (x : Space) : ℝ := U0 + lc NU Uc (fun t => G (Uga t) 0) x
lemma UB : Bd UU := (Bd.const _).add (Bd.sum _ fun t => (Bd.const _).mul (G_bd (abs_nonneg _) _))
lemma Uo : KO UU := ⟨UB.ker, fun x y => by simp only [UU, lc, G_sub, G_comm _ x], fun x y => by simp only [UU, lc, G_sub, G_mir, mir_mir]⟩
def yy (p q k l : ℕ) : ℝ := if p < 5 ∧ q < 5 then lx p q k l else 0
def XA (p q : ℕ) := pf lM χ (XP p q) + pf lno χ (yy p q)
lemma XAG (p q) : Good (XA p q) := (pf_good χG _ _).add (pf_good χG _ _)
lemma BKX {H} (b : Bd H) (p q) : BK UU (XA p q) H = ∑ a ∈ range lM, ∑ b ∈ range lM, XP p q a b * BK UU (ten (χ a) (χ b)) H + if p < 5 ∧ q < 5 then BK UU (Xf p q) H else 0 := by
  have i (n x) : Integrable fun z : Space × Space => UU (z.1 - z.2) * (pf n χ x z * H z) := (UB.cmp (by fun_prop)).imul ((pf_good χG n x).mulb b).2
  rw [← BK_pf χG UB.ker b, BK]; simp only [XA, Pi.add_apply, add_mul, mul_add]; rw [integral_add (i _ _) (i _ _)]; congr 1
  --> ⊢ ∫ (a : Space × Space), UU (a.1 - a.2) * (pf lno χ (yy p q) a * H a) = …
  unfold yy; split_ifs
  --> h✝ : p < 5 ∧ q < 5
  --> ⊢ ∫ (a : Space × Space), UU (a.1 - a.2) * (pf lno χ (fun k l => lx p q k l) a * H a) = BK UU (Xf p q) H
  · rfl
  --> h✝ : ¬(p < 5 ∧ q < 5)
  --> ⊢ ∫ (a : Space × Space), UU (a.1 - a.2) * (pf lno χ (fun k l => 0) a * H a) = 0
  · simp [pf]
variable (hF : Facts)
include hF
lemma kk : KK UU := ⟨Uo, fun r hr s hs A B => by
  --> ⊢ K2 UU (G (lal (lra r) + lal (lrb r)) A) (G (lal (lra s) + lal (lrb s)) B) = vol (lal (lra r) + lal (lrb r)) * vol (lal (lra s) + lal (lrb s)) * lker r s (ds A B)
  have e {r} (h : r < lNR) : lex (Rca (Rc r)) + lex (Rcb (Rc r)) = lal (lra r) + lal (lrb r) := by
    rw [((hF.2.2.2.2.2.2.2.2.2.2.2.2.2.2.2.2.2.2.2.2.2.2.2.2.2.2.2.2.2.2.2.2.2.2.1) r h).1, ((hF.2.2.2.2.2.2.2.2.2.2.2.2.2.2.2.2.2.2.2.2.2.2.2.2.2.2.2.2.2.2.2.2.2.2.1) r h).2]; /-> ⊢ lex (max (lcl (lra r)) (lcl (lrb r))) + lex (min (lcl (lra r)) (lcl (lrb r))) = lal (lra r) + lal (lrb r) -/ rcases le_total (lcl (lra r)) (lcl (lrb r)) with l | l <;> simp [l, lal, add_comm]
  simp only [lker, Upre, Uexp, Uden, e hr, e hs]
  --> ⊢ … = … * (U0 + ∑ x ∈ range NU, Uc x / √(1 + Uga x * (1 / (lal (lra r) + lal (lrb r)) + 1 / (lal (lra s) + lal (lrb s)))) ^ 3 * rexp (-(Uga x / (1 + Uga x * (1 / (lal (lra r) + lal (lrb r)) + 1 / (lal (lra s) + lal (lrb s))))) * ds A B))
  have a := al2 (lra r) (lrb r); have b := al2 (lra s) (lrb s)
  --> a : 0 < lal (lra r) + lal (lrb r);  b : 0 < lal (lra s) + lal (lrb s)
  generalize lal (lra r) + lal (lrb r) = p at *; generalize lal (lra s) + lal (lrb s) = q at *
  --> p : ℝ;  a : 0 < p;  q : ℝ;  b : 0 < q
  --> ⊢ K2 UU (G p A) (G q B) = vol p * vol q * (U0 + ∑ x ∈ range NU, Uc x / √(1 + Uga x * (1 / p + 1 / q)) ^ 3 * rexp (-(Uga x / (1 + Uga x * (1 / p + 1 / q))) * ds A B))
  have i {c} (h : 0 ≤ c) := (G_bd h 0).ker.i2 (G_good a A) (G_good b B)
  --> i : ∀ {c : ℝ}, 0 ≤ c → Integrable (fun z => G c 0 (z.1 - z.2) * (G p A z.1 * G q B z.2)) volume
  have u (t) : 0 ≤ Uga t := abs_nonneg _
  trans U0 * K2 (G 0 0) (G p A) (G q B) + ∑ t ∈ range NU, Uc t * K2 (G (Uga t) 0) (G p A) (G q B)
  --> ⊢ K2 UU (G p A) (G q B) = U0 * K2 (G 0 0) (G p A) (G q B) + ∑ t ∈ range NU, Uc t * K2 (G (Uga t) 0) (G p A) (G q B)
  · simp only [K2, ← integral_const_mul]; rw [← integral_finset_sum _ fun t _ => (i (u t)).const_mul _, ← integral_add ((i le_rfl).const_mul _) (integrable_finset_sum _ fun t _ => (i (u t)).const_mul _)]
    --> ⊢ ∫ (z : Space × Space), UU (z.1 - z.2) * (G p A z.1 * G q B z.2) = ∫ (a : Space × Space), U0 * (G 0 0 (a.1 - a.2) * (G p A a.1 * G q B a.2)) + ∑ i ∈ range NU, Uc i * (G (Uga i) 0 (a.1 - a.2) * (G p A a.1 * G q B a.2))
    congr 1; ext z; /-> z : Space × Space  ⊢ … = U0 * (G 0 0 (z.1 - z.2) * (G p A z.1 * G q B z.2)) + ∑ i ∈ range NU, Uc i * (G (Uga i) 0 (z.1 - z.2) * (G p A z.1 * G q B z.2)) -/ simp only [UU, lc, add_mul, sum_mul, mul_assoc, show ∀ x, G 0 0 x = 1 by simp [G], one_mul]
  --> ⊢ U0 * K2 (G 0 0) (G p A) (G q B) + ∑ t ∈ range NU, Uc t * K2 (G (Uga t) 0) (G p A) (G q B) = …
  rw [mul_add, mul_sum, K2_G a b le_rfl]; congr 1
  --> ⊢ U0 * (vol p * vol q * (1 / √(1 + 0 * (1 / p + 1 / q)) ^ 3 * rexp (-(0 / (1 + 0 * (1 / p + 1 / q))) * ds A B))) = vol p * vol q * U0
  · simp [mul_comm]
  --> ⊢ … = ∑ i ∈ range NU, vol p * vol q * (Uc i / √(1 + Uga i * (1 / p + 1 / q)) ^ 3 * rexp (-(Uga i / (1 + Uga i * (1 / p + 1 / q))) * ds A B))
  · refine sc fun t _ => ?_; rw [K2_G a b (u t)]; /-> t : ℕ;  x✝ : t < NU  ⊢ Uc t * (vol p * vol q * (1 / √(1 + Uga t * (1 / p + 1 / q)) ^ 3 * rexp (-(Uga t / (1 + Uga t * (1 / p + 1 / q))) * ds A B))) = vol p * vol q * (Uc t / √(1 + Uga t * (1 / p + 1 / q)) ^ 3 * rexp (-(Uga t / (1 + Uga t * (1 / p + 1 / q))) * ds A B)) -/ ring⟩
lemma Urad (x : Space) (hx : x ≠ 0) : 0 < UU x ∧ 1 ≤ UU x * (cou x + wc - ∑ t ∈ range 5, ww t * G (wbe t) 0 x) := by
  have hr := norm_pos_iff.2 hx
  --> hr : 0 < ‖x‖
  simp only [UU, lc, G, ds_eq, sub_zero, cou]; generalize ‖x‖ = r at hr
  --> r : ℝ;  hr : 0 < r
  --> ⊢ 0 < U0 + ∑ x ∈ range NU, Uc x * rexp (-Uga x * r ^ 2) ∧ 1 ≤ (U0 + ∑ x ∈ range NU, Uc x * rexp (-Uga x * r ^ 2)) * (1 / r + wc - ∑ x ∈ range 5, ww x * rexp (-wbe x * r ^ 2))
  have k {u s U S : ℝ} (h : 1 ≤ max u 0 * s) (a : u ≤ U) (b : s ≤ S) : 0 < U ∧ 1 ≤ U * S := by
    clear * - h a b
    rcases le_or_gt u 0 with l | l
    --> l : u ≤ 0
    · rw [max_eq_right l] at h; /-> h : 1 ≤ 0 * s -/ linarith
    --> l : 0 < u
    rw [max_eq_left l.le] at h; /-> h : 1 ≤ u * s -/ exact ⟨by linarith, h.trans (mul_le_mul a b (by nlinarith) (by linarith))⟩
  have g0 (i) : 0 ≤ rgrid i := mul_nonneg (by norm_num) (sub_nonneg.2 (one_le_exp (by positivity)))
  have em {i c} (h : 0 ≤ c) (l : rgrid i ≤ r) : exp (-c * r^2) ≤ exp (-c * Numerics.sq (rgrid i)) := by
    rw [sq_eq]; /-> ⊢ rexp (-c * r ^ 2) ≤ rexp (-c * rgrid i ^ 2) -/ exact exp_le_exp.2 (mul_le_mul_of_nonpos_left (pow_le_pow_left₀ (g0 i) l 2) (by linarith))
  have w {i} (l : rgrid i ≤ r) : ∑ t ∈ range 5, ww t * exp (-wbe t * r^2) ≤ Wr (rgrid i) := sum_le_sum fun t h => mul_le_mul_of_nonneg_left (em ((hF.2.2.2.2.2.2.2.2.2.2.2.2.2.2.2.2.2.2.2.2.2.2.2.2.2.2.2.2.2.2.2.1) t (mem_range.1 h)).2.le l) ((hF.2.2.2.2.2.2.2.2.2.2.2.2.2.2.2.2.2.2.2.2.2.2.2.2.2.2.2.2.2.2.2.1) t (mem_range.1 h)).1.le
  rcases le_or_gt (rgrid (odim 9)) r with l | l
  --> l : rgrid (odim 9) ≤ r
  · refine k (hF.2.2.2.2.2.2.2.2.2.2.2.2.2.2.2.2.2.2.2.2.2.2.2.2.2.2.2.2.2.2.2.2.2.1) ?_ (by linarith [w l, one_div_pos.2 hr])
    --> ⊢ U0 - ∑ t ∈ range NU, |Uc t| * rexp (-Uga t * Numerics.sq (rgrid (odim 9))) ≤ …
    rw [sub_eq_add_neg, ← sum_neg_distrib]; refine add_le_add le_rfl (sum_le_sum fun t _ => ?_)
    --> t : ℕ;  x✝ : t ∈ range NU
    --> ⊢ -(|Uc t| * rexp (-Uga t * Numerics.sq (rgrid (odim 9)))) ≤ Uc t * rexp (-Uga t * r ^ 2)
    linarith [mul_le_mul_of_nonneg_left (em (c := Uga t) (abs_nonneg _) l) (abs_nonneg (Uc t)), mul_le_mul_of_nonneg_right (neg_abs_le (Uc t)) (exp_pos (-Uga t * r^2)).le]
  --> l : r < rgrid (odim 9)
  obtain ⟨i, hi, l, u⟩ := cover rgrid (by simpa [rgrid] using hr.le) l
  --> i : ℕ;  hi : i < odim 9;  l : rgrid i ≤ r;  u : r ≤ rgrid (i + 1)
  refine k ((hF.2.2.2.2.2.2.2.2.2.2.2.2.2.2.2.2.2.2.2.2.2.2.2.2.2.2.2.2.2.2.2.2.1) i hi) ?_ (by linarith [w l, one_div_le_one_div_of_le hr u])
  --> ⊢ Ulow (rgrid i) (rgrid (i + 1)) ≤ U0 + ∑ x ∈ range NU, Uc x * rexp (-Uga x * r ^ 2)
  have := lines NU Uc Uga (fun _ => abs_nonneg _) (g0 i) l u
  --> this : -∑ t ∈ range NU, Uc t * rexp (-Uga t * r ^ 2) ≤ ∑ t ∈ range NU, icept (-Uc t) (Uga t * (rgrid i * rgrid (i + 1))) (Numerics.slope (-Uc t) (Uga t * (rgrid i * rgrid (i + 1)))) (Uga t * rgrid i ^ 2) (Uga t * rgrid (i + 1) ^ 2) + (∑ t ∈ range NU, Numerics.slope (-Uc t) (Uga t * (rgrid i * rgrid (i + 1))) * Uga t) * r ^ 2
  simp only [Ulow, sq_eq]; generalize (∑ t ∈ range NU, Numerics.slope _ _ * Uga t) = S at this ⊢
  --> S : ℝ;  this : … ≤ … + S * r ^ 2
  --> ⊢ U0 - ∑ x ∈ range NU, icept (-Uc x) (Uga x * (rgrid i * rgrid (i + 1))) (Numerics.slope (-Uc x) (Uga x * (rgrid i * rgrid (i + 1)))) (Uga x * rgrid i ^ 2) (Uga x * rgrid (i + 1) ^ 2) - max (S * rgrid i ^ 2) (S * rgrid (i + 1) ^ 2) ≤ …
  have m : S * r^2 ≤ max (S * rgrid i ^ 2) (S * rgrid (i+1)^2) := by
    rcases le_total 0 S with h | h
    --> h : 0 ≤ S
    · exact le_max_of_le_right (by gcongr)
    --> h : S ≤ 0
    · exact le_max_of_le_left (mul_le_mul_of_nonpos_left (pow_le_pow_left₀ (g0 i) l 2) h)
  linarith
lemma XAP {p q} (a : p < lM) (b : q < lM) : Par mm (lop p + lop q) (XA p q) := fun z => by
  --> ⊢ XA p q (mm z) = (-1) ^ (lop p + lop q) * XA p q z
  have u := par_pf (s := lop p + lop q) (x := XP p q) (fun k h => χP hF (Mo hF h)) fun k c l d => ((hF.2.2.2.2.2.2.2.2.2.2.2.2.2.2.2.2.2.2.2.2.2.2.2.2.2.2.2.2.2.2.2.2.2.2.2.2.2.1) p a q b k c l d).2.imp (by omega) id
  --> u : Par mm (lop p + lop q) (pf lM (fun k => χ k) (XP p q))
  have v := par_pf (s := lop p + lop q) (x := yy p q) (fun k h => χP hF h) fun k c l d => by unfold yy; split_ifs with h; /-> k : ℕ;  c : k < lno;  l : ℕ;  d : l < lno;  h : p < 5 ∧ q < 5  ⊢ (lop p + lop q + lop k + lop l) % 2 = 0 ∨ lx p q k l = 0 -/ exacts [(hF.2.2.2.2.2.2.2.2.2.2.2.2.2.2.2.2.2.2.2.2.2.2.2.2.2.2.2.2.2.2.2.2.2.2.2.1) p h.1 q h.2 k c l d, .inr rfl]
  --> v : Par mm (lop p + lop q) (pf lno (fun k => χ k) (yy p q))
  simp only [XA, Pi.add_apply, u z, v z, mul_add]
lemma XAs {p q} (a : p < lM) (b : q < lM) (z : Space × Space) : XA p q z.swap = XA q p z :=
  congrArg₂ (· + ·) (pf_sw (fun k c l d => ((hF.2.2.2.2.2.2.2.2.2.2.2.2.2.2.2.2.2.2.2.2.2.2.2.2.2.2.2.2.2.2.2.2.2.2.2.2.2.1) p a q b l d k c).1) z) (pf_sw (fun k _ l _ => by simp only [yy, and_comm, lx, add_comm]) z)
lemma XPs {p q} (a : p < lM) (b : q < lM) (F G : ℕ → ℕ → ℝ) (e : ∀ a < lM, ∀ b < lM, F a b = G a b) :
    ∑ a ∈ range lM, ∑ b ∈ range (Pns ((lop p + lop q + lop a) % 2)), XP p q a (Psp ((lop p + lop q + lop a) % 2) b) * F a (Psp ((lop p + lop q + lop a) % 2) b) = ∑ a ∈ range lM, ∑ b ∈ range lM, XP p q a b * G a b :=
  sc fun k c => sel_sum ((hF.2.2.2.2.2.2.2.2.2.2.2.2.2.2.2.2.2.2.2.2.2.2.2.2.2.2.2.2.2.2.2.2.2.2.2.2.2.2.1) _ (Nat.mod_lt _ two_pos)) (XP p q k) (F k) (G k) (fun l d => ((hF.2.2.2.2.2.2.2.2.2.2.2.2.2.2.2.2.2.2.2.2.2.2.2.2.2.2.2.2.2.2.2.2.2.2.2.2.2.1) p a q b k c l d).2) fun l d _ => e k c l d
lemma UXe {p q r s} (a : p < lM) (b : q ≤ p) (c : r < lM) (d : s < lM) : UX p q r s = BK UU (ten (χ r) (χ s)) (XA p q) := by
  have b' := b.trans_lt a
  --> b' : q < lM
  rw [UX, UXt]; dsimp only; by_cases e : (lop p + lop q + lop r + lop s) % 2 = 0
  swap; /-> e : ¬(lop p + lop q + lop r + lop s) % 2 = 0  ⊢ (if (lop p + lop q + lop r + lop s) % 2 = 0 ∧ q ≤ p then ∑ a ∈ range lM, ∑ b ∈ range (Pns ((lop p + lop q + lop a) % 2)), XP p q a (Psp ((lop p + lop q + lop a) % 2) b) * UP r s a (Psp ((lop p + lop q + lop a) % 2) b) + if p < 5 ∧ q < 5 then ly p q r s else 0 else 0) = BK UU (ten (χ r) (χ s)) (XA p q) -/ rw [if_neg (by omega), Uo.zero ((χP hF (Mo hF c)).tn (χP hF (Mo hF d))) (XAP hF a b') (by omega)]
  --> e : (lop p + lop q + lop r + lop s) % 2 = 0
  --> ⊢ (if (lop p + lop q + lop r + lop s) % 2 = 0 ∧ q ≤ p then ∑ a ∈ range lM, ∑ b ∈ range (Pns ((lop p + lop q + lop a) % 2)), XP p q a (Psp ((lop p + lop q + lop a) % 2) b) * UP r s a (Psp ((lop p + lop q + lop a) % 2) b) + if p < 5 ∧ q < 5 then ly p q r s else 0 else 0) = BK UU (ten (χ r) (χ s)) (XA p q)
  rw [if_pos ⟨e, b⟩, BK_comm, BKX ((χG _).tn (χG _)).1]; congr 1
  --> ⊢ … = ∑ a ∈ range lM, ∑ b ∈ range lM, XP p q a b * BK UU (ten (χ a) (χ b)) (ten (χ r) (χ s))
  · exact XPs hF a b' (UP r s) _ fun k u l v => by rw [BK_comm, BK_ten, UP, T5 hF (kk hF) c u d v]
  --> ⊢ (if p < 5 ∧ q < 5 then ly p q r s else 0) = if p < 5 ∧ q < 5 then BK UU (Xf p q) (ten (χ r) (χ s)) else 0
  · split_ifs with h; rw [y hF (kk hF) h.1 h.2, BK_comm]; /-> h : ¬(p < 5 ∧ q < 5)  ⊢ 0 = 0 -/ rfl
lemma XUXe {p q r s} (a : p < lM) (b : q < lM) (c : r < lM) (d : s < lM) : XUX p q r s = BK UU (XA p q) (XA r s) := by
  have t {p q r s} (a : p < lM) (b : q ≤ p) (c : r ≤ p) (d : s ≤ p) : XUt p q r s = BK UU (XA p q) (XA r s) := by
    rw [XUt]; dsimp only; by_cases e : (lop p + lop q + lop r + lop s) % 2 = 0
    swap; /-> e : ¬(lop p + lop q + lop r + lop s) % 2 = 0  ⊢ (if (lop p + lop q + lop r + lop s) % 2 = 0 ∧ q ≤ p ∧ r ≤ p ∧ s ≤ p then ∑ a ∈ range lM, ∑ b ∈ range (Pns ((lop r + lop s + lop a) % 2)), XP r s a (Psp ((lop r + lop s + lop a) % 2) b) * UX p q a (Psp ((lop r + lop s + lop a) % 2) b) + if r < 5 ∧ s < 5 then xUX r s p q else 0 else 0) = BK UU (XA p q) (XA r s) -/ rw [if_neg (by omega), Uo.zero (XAP hF a (by omega)) (XAP hF (by omega) (by omega)) (by omega)]
    --> e : (lop p + lop q + lop r + lop s) % 2 = 0
    --> ⊢ (if (lop p + lop q + lop r + lop s) % 2 = 0 ∧ q ≤ p ∧ r ≤ p ∧ s ≤ p then ∑ a ∈ range lM, ∑ b ∈ range (Pns ((lop r + lop s + lop a) % 2)), XP r s a (Psp ((lop r + lop s + lop a) % 2) b) * UX p q a (Psp ((lop r + lop s + lop a) % 2) b) + if r < 5 ∧ s < 5 then xUX r s p q else 0 else 0) = BK UU (XA p q) (XA r s)
    rw [if_pos ⟨e, b, c, d⟩, BK_comm, BKX (XAG _ _).1]; congr 1
    --> ⊢ … = ∑ a ∈ range lM, ∑ b ∈ range lM, XP r s a b * BK UU (ten (χ a) (χ b)) (XA p q)
    · exact XPs hF (by omega) (by omega) (UX p q) _ fun k u l v => UXe hF a b u v
    --> ⊢ (if r < 5 ∧ s < 5 then xUX r s p q else 0) = if r < 5 ∧ s < 5 then BK UU (Xf r s) (XA p q) else 0
    split_ifs with h; swap; /-> h : ¬(r < 5 ∧ s < 5)  ⊢ 0 = 0 -/ rfl
    --> h : r < 5 ∧ s < 5  ⊢ xUX r s p q = BK UU (Xf r s) (XA p q)
    rw [BK_comm, BKX (XG _ _).1, xUX, show BK UU (Xf p q) (Xf r s) = _ from BK_pf χG UB.ker (XG r s).1 lno _]; /-> ⊢ (∑ a ∈ range lM, ∑ b ∈ range lM, XP p q a b * ly r s a b + if p < 5 ∧ q < 5 then ∑ a ∈ range lno, ∑ b ∈ range lno, lx p q a b * ly r s a b else 0) = ∑ a ∈ range lM, ∑ b ∈ range lM, XP p q a b * BK UU (ten (χ a) (χ b)) (Xf r s) + if p < 5 ∧ q < 5 then ∑ k ∈ range lno, ∑ l ∈ range lno, lx p q k l * BK UU (ten (χ k) (χ l)) (Xf r s) else 0 -/ simp only [y hF (kk hF) h.1 h.2]
  have h {p q r s} (a : p < lM) (b : q < lM) (c : max r s ≤ max p q) : XUh p q r s = BK UU (XA p q) (XA r s) := by
    rw [XUh]; split_ifs with e
    --> e : q ≤ p  ⊢ XUt p q r s = BK UU (XA p q) (XA r s)
    · exact t a e (by omega) (by omega)
    --> e : ¬q ≤ p  ⊢ XUt q p s r = BK UU (XA p q) (XA r s)
    · rw [t b (by omega) (by omega) (by omega)]; /-> ⊢ BK UU (XA q p) (XA s r) = BK UU (XA p q) (XA r s) -/ exact Uo.swp (XAs hF b a) (XAs hF (by omega) (by omega))
  rw [XUX]; split_ifs with e
  --> e : max r s ≤ max p q  ⊢ XUh p q r s = BK UU (XA p q) (XA r s)
  · exact h a b e
  --> e : ¬max r s ≤ max p q  ⊢ XUh r s p q = BK UU (XA p q) (XA r s)
  · rw [h c d (by omega), BK_comm]
omit hF in
def S2 (n : ℕ) (h γ : ℕ → ℕ → ℝ) := ∑ p ∈ range n, ∑ q ∈ range n, h p q * γ p q
omit hF in
def S4 (V Γ : ℕ → ℕ → ℕ → ℕ → ℝ) := ∑ p ∈ range lM, ∑ q ∈ range lM, ∑ r ∈ range lM, ∑ s ∈ range lM, V p q r s * Γ p q r s
omit hF in
def Sx (Γ : ℕ → ℕ → ℕ → ℕ → ℝ) := ∑ i ∈ range 5, ∑ j ∈ range 5, ∑ k ∈ range lno, ∑ l ∈ range lno, xh i j k l * Γ k l i j
variable (F : FS X 10)
omit hF in lemma Gsy (p q r s) : Ga χG F p q r s = Ga χG F q p s r := by
  unfold Ga; generalize fk χG = K; spins; lins [K.aa (p,_) (q,_), K.aa (r,_) (s,_)]; /-> K : CAR (fun p q => inn (χ p.1) (χ q.1) * dl p.2 q.2) fun n => ↥(FS X n)  ⊢ (long) -/ ring
lemma partS (rg : Rg F) (n1 : Ip F F = 1) : S4 (fun p q r s => XP r s p q) (Ga χG F) + 2 * Sx (Ga χG F) - 0.5 * S4 XUX (Ga χG F) ≤ Ex F (pk cou) + 45 * wc - ∑ t ∈ range 5, ww t * Ex F (pk (G (wbe t) 0)) := by
  have := bazley χG F rg UB ww (fun t => |wbe t|) (fun _ => abs_nonneg _) wc (fun x h => by rw [sc fun t k => by rw [abs_of_pos ((hF.2.2.2.2.2.2.2.2.2.2.2.2.2.2.2.2.2.2.2.2.2.2.2.2.2.2.2.2.2.2.2.1) t k).2]]; exact Urad hF x h) lM lno XP yy
  have c : Ex F (pk 1) = 45 := by
    have : pk (n := 10) 1 = fun _ => 45 := by ext x; simp only [pk, Pi.one_apply, sum_const, Fin.card_Iio, nsmul_eq_mul, mul_one]; rw [← sum_range fun i => (i:ℝ)]; /-> x : Fin 10 → X  ⊢ ∑ i ∈ range 10, ↑i = 45 -/ norm_num [sum_range_succ]
    simp only [this, Ex, integral_const_mul, mul_div_assoc, pow_two, ← Ip_eq, n1, mul_one]
  have sy := Gsy F; generalize Ga χG F = Γ at *
  --> Γ : ℕ → ℕ → ℕ → ℕ → ℝ
  --> this : 2 * ∑ p ∈ range lM, ∑ q ∈ range lM, (∑ k ∈ range lM, ∑ l ∈ range lM, XP p q k l * Γ k l p q + ∑ k ∈ range lno, ∑ l ∈ range lno, yy p q k l * Γ k l p q) - ∑ p ∈ range lM, ∑ q ∈ range lM, ∑ r ∈ range lM, ∑ s ∈ range lM, BK UU (pf lM χ (XP p q) + pf lno χ (yy p q)) (pf lM χ (XP r s) + pf lno χ (yy r s)) * Γ p q r s ≤ 2 * Ex F (pk cou) + wc * (2 * Ex F (pk 1)) - ∑ t ∈ range 5, ww t * (2 * Ex F (pk (G |wbe t| 0)))
  --> sy : ∀ (p q r s : ℕ), Γ p q r s = Γ q p s r
  --> ⊢ S4 (fun p q r s => XP r s p q) Γ + 2 * Sx Γ - 0.5 * S4 XUX Γ ≤ …
  have u : S4 XUX Γ = S4 (fun p q r s => BK UU (XA p q) (XA r s)) Γ := sc fun p a => sc fun q b => sc fun r c => sc fun s d => by rw [XUXe hF a b c d]
  have v : ∑ p ∈ range lM, ∑ q ∈ range lM, ((∑ k ∈ range lM, ∑ l ∈ range lM, XP p q k l * Γ k l p q) + ∑ k ∈ range lno, ∑ l ∈ range lno, yy p q k l * Γ k l p q) = S4 (fun p q r s => XP r s p q) Γ + Sx Γ + Sx fun p q r s => Γ q p s r := by
    simp only [S4, Sx, yy, sum_add_distrib]; rdl [min_eq_right (hF.2.2.2.2.2.2.2.2.2.2.2.2.2.2.2.1).2.2.2]; simp only [lx]; nsum
  rw [show (fun p q r s => Γ q p s r) = Γ by ext; apply sy] at v
  --> v : ∑ p ∈ range lM, ∑ q ∈ range lM, (∑ k ∈ range lM, ∑ l ∈ range lM, XP p q k l * Γ k l p q + ∑ k ∈ range lno, ∑ l ∈ range lno, yy p q k l * Γ k l p q) = S4 (fun p q r s => XP r s p q) Γ + Sx Γ + Sx Γ
  rw [v, c, sc (n := 5) fun t k => by rw [abs_of_pos ((hF.2.2.2.2.2.2.2.2.2.2.2.2.2.2.2.2.2.2.2.2.2.2.2.2.2.2.2.2.2.2.2.1) t k).2, mul_left_comm], ← mul_sum] at this
  --> this : 2 * (S4 (fun p q r s => XP r s p q) Γ + Sx Γ + Sx Γ) - … ≤ 2 * Ex F (pk cou) + wc * (2 * 45) - 2 * ∑ i ∈ range 5, ww i * Ex F (pk (G (wbe i) 0))
  rw [u]; simp only [S4, XA] at this ⊢; linarith
omit hF in
def WP (g : ℕ) : Space := WithLp.toLp 2 fun k : Fin 3 => wpos g k
lemma PMe (w p l) : PM w p l = mat (G (wea w) (WP w)) (χ p) (χ l) := by
  have w0 : 0 ≤ wea w := abs_nonneg _
  have f (a b) : PMf w a b = mat (G (wea w) (WP w)) (g a) (g b) := by
    rw [PMf, sq3, gov_eq, ← inn_GG (add_pos_of_pos_of_nonneg (al2 a b) w0), inn, ← integral_const_mul, mat]; congr 1; ext x; rw [gg, Q, WP]; /-> x : Space  ⊢ lkk a b * (G (lal a + lal b) (WithLp.toLp 2 fun k => lct a b ↑k) x * G (wea w) (WithLp.toLp 2 fun k => wpos w ↑k) x) = G (wea w) (WithLp.toLp 2 fun k => wpos w ↑k) x * (lkk a b * G (lal a + lal b) (WithLp.toLp 2 fun k => lct a b ↑k) x) -/ ring
  have z (a b) : PM0 w (max a b) (min a b) = mat (G (wea w) (WP w)) (g a) (g b) := by
    rw [PM0, if_pos (by omega), f]; /-> ⊢ mat (G (wea w) (WP w)) (g (max a b)) (g (min a b)) = mat (G (wea w) (WP w)) (g a) (g b) -/ rcases le_total a b with l | l <;> simp [l, mat_comm _ (g b)]
  trans PMd w p l
  --> ⊢ PM w p l = PMd w p l
  · unfold PM PM2; /-> ⊢ (if l < wl w then if l < wl w then PMd w p l else 0 else PMd w p l) = PMd w p l -/ split_ifs <;> rfl
  --> ⊢ PMd w p l = mat (G (wea w) (WP w)) (χ p) (χ l)
  rw [mat_comm, χA hF, χA hF, mat_lc gG (G_bd w0 _)]; /-> ⊢ PMd w p l = ∑ i ∈ range ln, ∑ j ∈ range ln, lCA l i * lCA p j * mat (G (wea w) (WP w)) (g i) (g j) -/ simp only [PMd, PM1, z, mul_sum, mul_assoc]
omit hF in lemma KKe (p q r s) : Numerics.KK p q r s = KKf p q r s := by
  have k (p q t k) : wka t k q p = - wka t k p q := (neg_sub _ _).symm
  have a (r s) : KKf q p r s = - KKf p q r s := by simp only [KKf, k p q, neg_mul, mul_neg, sum_neg_distrib]
  have b (p q) : KKf p q s r = - KKf p q r s := by simp only [KKf, wKk, k r s, neg_mul, mul_neg, sum_neg_distrib]
  unfold Numerics.KK KKh KKt; /-> ⊢ (if q ≤ p then if s ≤ r then if q ≤ p ∧ s ≤ r then KKf p q r s else 0 else -if q ≤ p ∧ r ≤ s then KKf p q s r else 0 else -if s ≤ r then if p ≤ q ∧ s ≤ r then KKf q p r s else 0 else -if p ≤ q ∧ r ≤ s then KKf q p s r else 0) = KKf p q r s -/ split_ifs <;> first | omega | simp only [a, b, neg_neg]
omit hF in
def SW (t : ℕ) (γ) := S2 lno (whh t) γ
lemma partW (hs : ∀ σ x, Hc (s1 F.1 σ x)) (n1 : Ip F F = 1) : 2 * ∑ t ∈ range 5, ∑ k ∈ range (wnm t), wmc t k * Ex F (rho (g (wmi t k))) ≤
    cW + 2 * (∑ t ∈ range 5, ww t * Ex F (pk (G (wbe t) 0))) + S2 lno hW (ga χG F) + (S2 lM hK (ga χG F) + S4 (fun p q r s => Numerics.KK r p q s) (Ga χG F)) := by
  have one (t) (ht : t ∈ range 5) : 2 * ∑ k ∈ range (wnm t), wmc t k * Ex F (rho (g (wmi t k))) ≤ ww t * (10 + wcc t + 10 * wde t) + 2 * (ww t * Ex F (pk (G (wbe t) 0))) + ww t * S2 lno (whh t) (ga χG F) +
      ww t * S4 (fun p q r s => ∑ k ∈ range (wnk t), wka t k p q * wKk t k r s) (kG dl (ga χG F) (Ga χG F)) := by
    rw [mem_range] at ht; obtain ⟨w0, b0⟩ := (hF.2.2.2.2.2.2.2.2.2.2.2.2.2.2.2.2.2.2.2.2.2.2.2.2.2.2.2.2.2.2.2.1) t ht; obtain ⟨d0, m, s⟩ := (hF.2.2.2.2.2.2.2.2.2.2.2.2.2.2.2.2.2.2.2.2.2.2.2.2.2.2.2.2.2.2.2.2.2.2.2.2.2.2.2.1) t ht
    --> ht : t < 5;  w0 : 0 < ww t;  b0 : 0 < wbe t;  d0 : 0 < wde t
    --> m : ∀ k < wnm t, lal (wmi t k) < 2 * wbe t
    --> s : ∀ k < wnk t, wea (wi t k) = wbe t ∧ ∀ l < wnk t, wea (wm t k l) = wbe t + wbe t ∧ ∀ i < 3, 2 * wraw (wm t k l) i = wraw (wi t k) i + wraw (wi t l) i
    have a := w_many χG F b0 lM (wnk t) (wnm t) (fun k => WP (wi t k)) (fun k => P (wmi t k)) (fun k => lal (wmi t k)) (fun k => wmc t k / ww t) (fun k h => ⟨al0 _, m k h⟩) (wka t) (fun _ _ _ => (neg_sub _ _).symm) n1
    let f (k p : ℕ) (x) := G (wbe t) (WP (wi t k)) x * χ p x
    have gf (k p) : Good (f k p) := .bmul (G_bd b0.le _) (χG p)
    let e (q : ℕ) (x) := ∑ k ∈ range (wnk t), ∑ p ∈ range lM, wka t k p q * f k p x
    have ge (q) : Good (e q) := Good.sum _ fun k => lc_good (gf k) _ _
    have ie (q) {h} (b : Bd h) : inn (e q) h = ∑ k ∈ range (wnk t), ∑ p ∈ range lM, wka t k p q * inn (f k p) h := int_qf (fun k p => ((gf k p).mulb b).2) fun x => by simp only [e, sum_mul, mul_assoc]
    have wd (k l) : ds (WP (wi t k)) (WP (wi t l)) = wdd t k l := (sq3 _ _).symm
    have e1 (q l) : inn (e q) (χ l) = wEL t q l := (ie q (χG l).1).trans (sc fun k h => sc fun p _ => by rw [PMe hF, (s k h).1, mat_inn])
    have e2 (q u) : inn (e q) (e u) = ∑ k ∈ range (wnk t), ∑ p ∈ range lM, wka t k p q * wY t k p u := by
      rw [ie q (ge u).1]; refine sc fun k h => sc fun p _ => congrArg _ ?_
      --> k : ℕ;  h : k < wnk t;  p : ℕ;  x✝ : p < lM  ⊢ inn (f k p) (e u) = wY t k p u
      rw [inn_comm, ie u (gf k p).1, wY, if_pos h]; refine sc fun l h' => ?_; rw [mul_sum]; refine sc fun r _ => ?_
      --> l : ℕ;  h' : l < wnk t;  r : ℕ;  x✝ : r < lM
      --> ⊢ wka t l r u * inn (f l r) (f k p) = rexp (-(wbe t * wbe t / (wbe t + wbe t)) * wdd t k l) * (wka t l r u * PM (wm t k l) p r)
      obtain ⟨x1, x2⟩ := (s k h).2 l h'
      --> x1 : wea (wm t k l) = wbe t + wbe t
      --> x2 : ∀ i < 3, 2 * wraw (wm t k l) i = wraw (wi t k) i + wraw (wi t l) i
      have : WP (wm t k l) = ctr (wbe t) (WP (wi t k)) (wbe t) (WP (wi t l)) := by ext i; have := x2 i i.2; simp only [WP, ctr, wpos]; field_simp; /-> i : Fin 3;  this : 2 * wraw (wm t k l) ↑i = wraw (wi t k) ↑i + wraw (wi t l) ↑i  ⊢ wraw (wm t k l) ↑i * (1 + 1) = wraw (wi t k) ↑i + wraw (wi t l) ↑i -/ linarith
      rw [mul_left_comm, PMe hF, x1, this, mat, ← integral_const_mul, inn]; congr 2; ext x; rw [← mul_assoc (exp _), ← wd, ← G_mul (add_pos b0 b0)]; simp only [f]; /-> x : Space  ⊢ G (wbe t) (WP (wi t l)) x * χ r x * (G (wbe t) (WP (wi t k)) x * χ p x) = G (wbe t) (WP (wi t k)) x * G (wbe t) (WP (wi t l)) x * (χ p x * χ r x) -/ ring
    have e3 (q) : g1 F (e q) (χ q) = ∑ k ∈ range (wnk t), ∑ p ∈ range lM, wka t k p q * g1 F (f k p) (χ q) := by
      rw [← (Lf.sum _ fun k => Lf.sum _ fun p => (lf_g1 F (gf k p) (χG q)).mul (wka t k p q)).e]; /-> ⊢ g1 F (e q) (χ q) = (∫ (x : Fin 9 → X), ∑ σ, ∑ i ∈ range (wnk t), ∑ i_1 ∈ range lM, wka t i i_1 q * (inn (f i i_1) (s1 (↑F) σ x) * inn (χ q) (s1 (↑F) σ x))) / ↑(Nat.factorial 9) -/ simp only [g1, ie q (hs _ _).g.1, sum_mul, mul_assoc]
    have b := w_tail χG F hs (orth hF) lM ge d0
    --> b : 2 * ∑ q ∈ range lM, g1 F (e q) (χ q) ≤ 2 * ∑ q ∈ range lM, ∑ l ∈ range lno, inn (e q) (χ l) * ga χG F q l + wde t * ((↑9 + 1) * (Ip F) F - ∑ l ∈ range lno, ga χG F l l) + 1 / wde t * ∑ q ∈ range lM, ∑ s ∈ range lM, (inn (e q) (e s) - ∑ l ∈ range lno, inn (e q) (χ l) * inn (e s) (χ l)) * ga χG F q s
    simp only [e1, e2, e3, ← wTT.eq_1, n1] at b; rw [sum_comm, sum_congr rfl fun _ _ => sum_comm] at b
    --> b : 2 * ∑ x ∈ range (wnk t), ∑ y ∈ range lM, ∑ x_1 ∈ range lM, wka t x y x_1 * g1 F (f x y) (χ x_1) ≤ 2 * ∑ x ∈ range lM, ∑ x_1 ∈ range lno, wEL t x x_1 * ga χG F x x_1 + wde t * ((↑9 + 1) * 1 - ∑ l ∈ range lno, ga χG F l l) + 1 / wde t * ∑ x ∈ range lM, ∑ x_1 ∈ range lM, wTT t x x_1 * ga χG F x x_1
    have e4 : S2 lno (whh t) (ga χG F) = 2 * (∑ q ∈ range lM, ∑ l ∈ range lno, wEL t q l * ga χG F q l) - wde t * (∑ l ∈ range lno, ga χG F l l) + 1 / wde t * ∑ q ∈ range lM, ∑ s ∈ range lM, wTT t q s * ga χG F q s := by
      simp only [S2, whh, delta_eq]; generalize ga χG F = γ; generalize 1 / wde t = d; dist; rdl [min_eq_right (hF.2.2.2.2.2.2.2.2.2.2.2.2.2.2.2.1).2.2.1]; /-> γ : ℕ → ℕ → ℝ;  d : ℝ  ⊢ ∑ x ∈ range lM, ∑ x_1 ∈ range lno, 2 * wEL t x x_1 * γ x x_1 + ∑ x ∈ range lM, ∑ x_1 ∈ range lM, wTT t x x_1 * d * γ x x_1 - ∑ x ∈ range lno, wde t * γ x x = ∑ x ∈ range lM, ∑ i ∈ range lno, 2 * (wEL t x i * γ x i) - ∑ x ∈ range lno, wde t * γ x x + ∑ x ∈ range lM, ∑ i ∈ range lM, d * (wTT t x i * γ x i) -/ nsum
    have e5 : S4 (fun p q r s => ∑ k ∈ range (wnk t), wka t k p q * wKk t k r s) (kG dl (ga χG F) (Ga χG F)) = S4 (fun p q r s => ∑ k ∈ range (wnk t), wka t k p q * ∑ l ∈ range (wnk t), wg (wbe t) (wbe t) (wbe t) (wdd t k l) * wka t l r s) (kG (fun p q => inn (χ p) (χ q)) (ga χG F) (Ga χG F)) :=
      sc fun p a => sc fun q _ => sc fun r b => sc fun s _ => congrArg₂ _ rfl (by simp only [kG, orth hF p (Mo hF a) r (Mo hF b)])
    have e6 : ∑ k ∈ range (wnm t), wmc t k * Ex F (rho (g (wmi t k))) = ww t * ∑ k ∈ range (wnm t), wmc t k / ww t * Ex F (rho (g (wmi t k))) := by
      simp only [mul_sum, ← mul_assoc, mul_div_cancel₀ _ w0.ne']
    rw [e4, e5, e6]; simp only [wd, ← dd] at a; simp only [S4, wcc, g, show wgram = wg from rfl]; simp only [f] at b; push_cast at b
    --> b : 2 * ∑ x ∈ range (wnk t), ∑ x_1 ∈ range lM, ∑ x_2 ∈ range lM, wka t x x_1 x_2 * g1 F (fun x_3 => G (wbe t) (WP (wi t x)) x_3 * χ x_1 x_3) (χ x_2) ≤ … + wde t * ((9 + 1) * 1 - ∑ l ∈ range lno, ga χG F l l) + …
    --> ⊢ (long)
    linarith [mul_le_mul_of_nonneg_left a w0.le, mul_le_mul_of_nonneg_left b w0.le]
  have := sum_le_sum one; clear one; simp only [sum_add_distrib, ← mul_sum] at this
  --> this : 2 * ∑ i ∈ range 5, ∑ k ∈ range (wnm i), wmc i k * Ex F (rho (g (wmi i k))) ≤ ∑ x ∈ range 5, ww x * (10 + wcc x + 10 * wde x) + 2 * ∑ i ∈ range 5, ww i * Ex F (pk (G (wbe i) 0)) + ∑ x ∈ range 5, ww x * S2 lno (whh x) (ga χG F) + ∑ x ∈ range 5, ww x * S4 (fun p q r s => ∑ k ∈ range (wnk x), wka x k p q * wKk x k r s) (kG dl (ga χG F) (Ga χG F))
  refine this.trans_eq ?_; clear this; generalize ga χG F = γ; generalize Ga χG F = Γ
  --> γ : ℕ → ℕ → ℝ;  Γ : ℕ → ℕ → ℕ → ℕ → ℝ
  --> ⊢ ∑ x ∈ range 5, ww x * (10 + wcc x + 10 * wde x) + 2 * ∑ i ∈ range 5, ww i * Ex F (pk (G (wbe i) 0)) + ∑ x ∈ range 5, ww x * S2 lno (whh x) γ + ∑ x ∈ range 5, ww x * S4 (fun p q r s => ∑ k ∈ range (wnk x), wka x k p q * wKk x k r s) (kG dl γ Γ) = … + S2 lno hW γ + (S2 lM hK γ + S4 … Γ)
  refine congrArg₂ _ (congrArg₂ _ rfl ?_) ?_
  --> ⊢ ∑ x ∈ range 5, ww x * S2 lno (whh x) γ = S2 lno hW γ
  · simp only [S2, hW]; /-> ⊢ ∑ x ∈ range 5, ww x * ∑ p ∈ range lno, ∑ q ∈ range lno, whh x p q * γ p q = ∑ p ∈ range lno, ∑ q ∈ range lno, (∑ t ∈ range 5, ww t * whh t p q) * γ p q -/ nsum
  --> ⊢ … = S2 lM hK γ + …
  trans S4 KKf (kG dl γ Γ)
  --> ⊢ … = S4 KKf (kG dl γ Γ)
  · simp only [S4, KKf]; generalize kG _ _ _ = k; /-> k : ℕ → ℕ → ℕ → ℕ → ℝ  ⊢ ∑ x ∈ range 5, ww x * ∑ x_1 ∈ range lM, ∑ x_2 ∈ range lM, ∑ x_3 ∈ range lM, ∑ x_4 ∈ range lM, (∑ k ∈ range (wnk x), wka x k x_1 x_2 * wKk x k x_3 x_4) * k x_1 x_2 x_3 x_4 = ∑ p ∈ range lM, ∑ q ∈ range lM, ∑ r ∈ range lM, ∑ s ∈ range lM, (∑ t ∈ range 5, ww t * ∑ k ∈ range (wnk t), wka t k p q * wKk t k r s) * k p q r s -/ nsum
  --> ⊢ S4 KKf (kG dl γ Γ) = S2 lM hK γ + S4 (fun p q r s => Numerics.KK r p q s) Γ
  · simp only [S4, S2, hK, KKe, kG]; dist; rdl []; /-> ⊢ ∑ x ∈ range lM, ∑ x_1 ∈ range lM, ∑ x_2 ∈ range lM, KKf x x_1 x x_2 * γ x_1 x_2 + ∑ x ∈ range lM, ∑ x_1 ∈ range lM, ∑ x_2 ∈ range lM, ∑ x_3 ∈ range lM, KKf x x_1 x_2 x_3 * Γ x_1 x_2 x x_3 = ∑ x ∈ range lM, ∑ x_1 ∈ range lM, ∑ i ∈ range lM, KKf i x i x_1 * γ x x_1 + ∑ x ∈ range lM, ∑ x_1 ∈ range lM, ∑ x_2 ∈ range lM, ∑ x_3 ∈ range lM, KKf x_2 x x_1 x_3 * Γ x x_1 x_2 x_3 -/ nsum
end lB
end Z
end

noncomputable section
open MeasureTheory Finset
set_option synthInstance.maxSize 2048
namespace Z
open Numerics Real
lemma psd1 {M Z} (h : psd M Z) (z : Fin M → ℝ) : 0 ≤ qf (fun a b : Fin M => Z a b) z := by
  simpa [sum_range, qf] using h fun i => if k : i < M then z ⟨i, k⟩ else 0
lemma psd2 {M Z} (h : psd (M * M) Z) (z : Fin M × Fin M → ℝ) : 0 ≤ qf (fun a b : Fin M × Fin M => Z (a.2 + M * a.1) (b.2 + M * b.1)) z := by
  refine (psd1 h (z ∘ finProdFinEquiv.symm)).trans_eq (Fintype.sum_equiv finProdFinEquiv _ _ fun a => Fintype.sum_equiv finProdFinEquiv _ _ fun b => ?_).symm
  simp only [Function.comp_apply, Equiv.symm_apply_apply]; rfl
namespace lB
lemma tr4 {Z k : ℕ → ℕ → ℕ → ℕ → ℝ} (p : PD fun a b : Fin lM × Fin lM => k a.1 a.2 b.1 b.2) (h : ∀ z, 0 ≤ qf (fun a b : Fin lM × Fin lM => Z a.1 a.2 b.1 b.2) z) : 0 ≤ S4 Z k := by
  simpa only [S4, sum_range, Fintype.sum_prod_type] using p.tr h
lemma tr2 {Z k : ℕ → ℕ → ℝ} (p : PD fun a b : Fin lM => k a b) (h : psd lM Z) : 0 ≤ S2 lM Z k := by
  simpa only [S2, sum_range] using p.tr (psd1 h)
variable (hF : Facts)
include hF
section
variable {V : ℕ → Type} [∀ n, AddCommGroup (V n)] [∀ n, Module ℝ (V n)] {S : ℕ → ℕ → ℝ} (K : CAR (fun p q : ℕ × Fin 2 => S p.1 q.1 * dl p.2 q.2) V) (Ψ : V 10) (n1 : K.ip Ψ Ψ = 1) (ho : ∀ p < lno, ∀ q < lno, S p q = dl p q)
include n1 ho
lemma partZ (hB : Bes K lM) : 0 ≤ cZ + S2 lM hZ (r1 K Ψ) + S4 VZ (r2 K Ψ) := by
  have o (p q : Fin lM) : S p q = dl p.1 q.1 := ho _ (Mo hF p.2) _ (Mo hF q.2)
  have a := tr4 (Z := ZG) (k := fun p q r s => kG dl (r1 K Ψ) (r2 K Ψ) p q r s - gc p q * r1 K Ψ r s - gc r s * r1 K Ψ p q + gc p q * gc r s) (by simpa only [kG, o] using pdG (M := lM) K Ψ n1 gc) (psd2 ((hF.2.2.2.2.2.2.2.2.2.2.2.2.2.2.2.2.2.2.2.2.2.2.2.2.2.2.2.2.2.2.2.2.2.2.2.2.2.2.2.2.1) 0 (by simp)))
  --> a : 0 ≤ S4 ZG fun p q r s => kG dl (r1 K Ψ) (r2 K Ψ) p q r s - gc p q * r1 K Ψ r s - gc r s * r1 K Ψ p q + gc p q * gc r s
  have b := tr4 (Z := ZT) (k := kT dl (r1 K Ψ) (r2 K Ψ)) (by simpa only [kT, o] using pdT (M := lM) K Ψ) (psd2 ((hF.2.2.2.2.2.2.2.2.2.2.2.2.2.2.2.2.2.2.2.2.2.2.2.2.2.2.2.2.2.2.2.2.2.2.2.2.2.2.2.2.1) 1 (by simp)))
  --> b : 0 ≤ S4 ZT (kT dl (r1 K Ψ) (r2 K Ψ))
  have c := tr4 (Z := ZQ) (k := kQ dl (r1 K Ψ) (r2 K Ψ)) (by simpa only [kQ, o] using pdQ (M := lM) K Ψ n1) (psd2 ((hF.2.2.2.2.2.2.2.2.2.2.2.2.2.2.2.2.2.2.2.2.2.2.2.2.2.2.2.2.2.2.2.2.2.2.2.2.2.2.2.2.1) 2 (by simp)))
  --> c : 0 ≤ S4 ZQ (kQ dl (r1 K Ψ) (r2 K Ψ))
  have d := tr2 (k := fun p q => 9 * r1 K Ψ p q - ∑ r ∈ range lM, r2 K Ψ p r q r) (by simpa only [sum_range] using pdR K Ψ hB) ((hF.2.2.2.2.2.2.2.2.2.2.2.2.2.2.2.2.2.2.2.2.2.2.2.2.2.2.2.2.2.2.2.2.2.2.2.2.2.2.2.2.2.1) 0 (by simp))
  --> d : 0 ≤ S2 lM (fun i j => Z1 0 i j) fun p q => 9 * r1 K Ψ p q - ∑ r ∈ range lM, r2 K Ψ p r q r
  have e := tr2 (k := fun p q => 20 * dl p q - 2 * dl p q * (∑ r ∈ range lM, r1 K Ψ r r) - 9 * r1 K Ψ q p + ∑ r ∈ range lM, r2 K Ψ q r p r) (by simpa only [sum_range, dl_val] using pdS K Ψ n1 hB fun p q => by rw [o, dl_val]) ((hF.2.2.2.2.2.2.2.2.2.2.2.2.2.2.2.2.2.2.2.2.2.2.2.2.2.2.2.2.2.2.2.2.2.2.2.2.2.2.2.2.2.1) 1 (by simp))
  --> e : 0 ≤ S2 lM (fun i j => Z1 1 i j) fun p q => 20 * dl p q - 2 * dl p q * ∑ r ∈ range lM, r1 K Ψ r r - 9 * r1 K Ψ q p + ∑ r ∈ range lM, r2 K Ψ q r p r
  refine (add_nonneg (add_nonneg (add_nonneg (add_nonneg a b) c) d) e).trans_eq ?_
  clear a b c d e; generalize r1 K Ψ = γ; generalize r2 K Ψ = Γ
  --> γ : ℕ → ℕ → ℝ;  Γ : ℕ → ℕ → ℕ → ℕ → ℝ
  --> ⊢ (((S4 ZG fun p q r s => kG dl γ Γ p q r s - gc p q * γ r s - gc r s * γ p q + gc p q * gc r s) + S4 ZT (kT dl γ Γ) + S4 ZQ (kQ dl γ Γ) + S2 lM (fun i j => Z1 0 i j) fun p q => 9 * γ p q - ∑ r ∈ range lM, Γ p r q r) + S2 lM (fun i j => Z1 1 i j) fun p q => 20 * dl p q - 2 * dl p q * ∑ r ∈ range lM, γ r r - 9 * γ q p + ∑ r ∈ range lM, Γ q r p r) = cZ + S2 lM hZ γ + S4 VZ Γ
  simp only [S2, S4, cZ, hZ, VZ, kG, kT, kQ, delta_eq]; dist; rdl []; nsum
lemma partT (sy : ∀ p q, S p q = S q p) : 0 ≤ 2 * Sx (r2 K Ψ) + S2 lno hX (r1 K Ψ) + S4 VA (r2 K Ψ) - S2 lno ZN (r1 K Ψ) + 1.125 * (cC + S2 lM hC (r1 K Ψ) + S4 VC (r2 K Ψ)) + 180 * S2 lno hN (r1 K Ψ) := by
  have h5 := (hF.2.2.2.2.2.2.2.2.2.2.2.2.2.2.2.1).2.2.2; have hM := (hF.2.2.2.2.2.2.2.2.2.2.2.2.2.2.2.1).2.2.1; have h5n := h5.trans hM
  --> h5 : 5 ≤ lM;  hM : lM ≤ lno;  h5n : 5 ≤ lno
  have := sum_nonneg fun c (_ : c ∈ range NZ) => Z.T2 K Ψ n1 sy ho h5 hM (fun k => xi k c) fun a => zz a.1 a.2.1 a.2.2 c
  refine this.trans_eq ?_; clear this; generalize r1 K Ψ = γ; generalize r2 K Ψ = Γ
  --> γ : ℕ → ℕ → ℝ;  Γ : ℕ → ℕ → ℕ → ℕ → ℝ  ⊢ (long)
  rw [sum_add_distrib, sum_add_distrib, sum_sub_distrib, sum_add_distrib, ← mul_sum, ← mul_sum]
  have o1 (p q : Fin lno) : S p q = dl p.1 q.1 := ho _ p.2 _ q.2
  have o2 (p : Fin lno) (q : Fin 5) : S p q = dl p.1 q.1 := ho _ p.2 _ (by omega)
  have o3 (p q : Fin 5) : S p q = dl p.1 q.1 := ho _ (by omega) _ (by omega)
  let R (n : ℕ) (k : ℕ → ℕ → ℕ → ℕ → ℕ → ℕ → ℝ) (z : ℕ → ℕ → ℕ → ℕ → ℝ) := ∑ c ∈ range NZ, ∑ l ∈ range n, ∑ i ∈ range 5, ∑ j ∈ range 5, ∑ m ∈ range n, ∑ u ∈ range 5, ∑ v ∈ range 5, z l i j c * k l i j m u v * z m u v c
  have N (z) : R lno (kN dl γ) z = S2 lno (fun l m => ∑ i ∈ range 5, ∑ j ∈ range 5, ∑ c ∈ range NZ, z l i j c * (2 * z m i j c - z m j i c)) γ := by simp only [R, kN, S2]; dist; rdl []; nsum
  refine congrArg₂ _ (congrArg₂ _ (congrArg₂ _ (congrArg₂ _ ?_ ?_) ?_) (congrArg _ ?_)) (congrArg _ ?_)
  --> ⊢ ∑ x ∈ range NZ, ((qf (fun p q => γ ↑p ↑q) fun k => xi (↑k) x) + 2 * ∑ k, ∑ a, xi (↑k) x * zz (↑a.1) (↑a.2.1) (↑a.2.2) x * (Γ ↑k ↑a.1 ↑a.2.1 ↑a.2.2 + S ↑a.1 ↑a.2.1 * γ ↑k ↑a.2.2 - 2 * S ↑a.1 ↑a.2.2 * γ ↑k ↑a.2.1)) = 2 * Sx Γ + S2 lno hX γ
  · trans ∑ c ∈ range NZ, ((∑ p ∈ range lno, ∑ q ∈ range lno, xi p c * γ p q * xi q c) + 2 * ∑ k ∈ range lno, ∑ l ∈ range lno, ∑ i ∈ range 5, ∑ j ∈ range 5, xi k c * zz l i j c * (Γ k l i j + dl l i * γ k j - 2 * dl l j * γ k i))
    --> ⊢ … = ∑ c ∈ range NZ, (∑ p ∈ range lno, ∑ q ∈ range lno, xi p c * γ p q * xi q c + 2 * ∑ k ∈ range lno, ∑ l ∈ range lno, ∑ i ∈ range 5, ∑ j ∈ range 5, xi k c * zz l i j c * (Γ k l i j + dl l i * γ k j - 2 * dl l j * γ k i))
    · simp only [qf, sum_range, Fintype.sum_prod_type, o2]
    --> ⊢ ∑ c ∈ range NZ, (∑ p ∈ range lno, ∑ q ∈ range lno, xi p c * γ p q * xi q c + 2 * ∑ k ∈ range lno, ∑ l ∈ range lno, ∑ i ∈ range 5, ∑ j ∈ range 5, xi k c * zz l i j c * (Γ k l i j + dl l i * γ k j - 2 * dl l j * γ k i)) = 2 * Sx Γ + S2 lno hX γ
    simp only [Sx, S2, hX, xh]; dist; rdl [min_eq_left h5n, min_eq_right h5n]; nsum
  --> ⊢ (∑ x ∈ range NZ, qf (on3 lno fun l i j m u v => S l m * Γ i j u v) fun a => zz (↑a.1) (↑a.2.1) (↑a.2.2) x) = S4 VA Γ
  · trans R lno (fun l i j m u v => dl l m * Γ i j u v) zz
    --> ⊢ … = R lno (fun l i j m u v => dl l m * Γ i j u v) zz
    · simp only [R, qf, on3, sum_range, Fintype.sum_prod_type, o1]
    --> ⊢ R lno (fun l i j m u v => dl l m * Γ i j u v) zz = S4 VA Γ
    simp only [R, S4, VA]; rdl [min_eq_right h5]; simp only [ZA]; /-> ⊢ ∑ x ∈ range NZ, ∑ x_1 ∈ range lno, ∑ x_2 ∈ range 5, ∑ x_3 ∈ range 5, ∑ x_4 ∈ range 5, ∑ x_5 ∈ range 5, zz x_1 x_2 x_3 x * Γ x_2 x_3 x_4 x_5 * zz x_1 x_4 x_5 x = ∑ x ∈ range 5, ∑ x_1 ∈ range 5, ∑ x_2 ∈ range 5, ∑ x_3 ∈ range 5, (∑ l ∈ range lno, ∑ c ∈ range NZ, zz l x x_1 c * zz l x_2 x_3 c) * Γ x x_1 x_2 x_3 -/ nsum
  --> ⊢ (∑ x ∈ range NZ, qf (on3 lno (kN S γ)) fun a => zz (↑a.1) (↑a.2.1) (↑a.2.2) x) = S2 lno ZN γ
  · refine Eq.trans ?_ (N zz); /-> ⊢ (∑ x ∈ range NZ, qf (on3 lno (kN S γ)) fun a => zz (↑a.1) (↑a.2.1) (↑a.2.2) x) = R lno (kN dl γ) zz -/ simp only [R, qf, on3, kN, sum_range, Fintype.sum_prod_type, o3]
  --> ⊢ (∑ i ∈ range NZ, qf (on3 lno (kC S γ Γ)) fun a => if ↑a.1 < lM then zz (↑a.1) (↑a.2.1) (↑a.2.2) i else 0) = cC + S2 lM hC γ + S4 VC Γ
  · trans R lno (kC dl γ Γ) fun l i j c => if l < lM then zz l i j c else 0
    --> ⊢ … = R lno (kC dl γ Γ) fun l i j c => if l < lM then zz l i j c else 0
    · simp only [R, qf, on3, kC, kA, kH, sum_range, Fintype.sum_prod_type, o2, o3]
    --> ⊢ (R lno (kC dl γ Γ) fun l i j c => if l < lM then zz l i j c else 0) = cC + S2 lM hC γ + S4 VC Γ
    trans R lM (kC dl γ Γ) zz
    --> ⊢ (R lno (kC dl γ Γ) fun l i j c => if l < lM then zz l i j c else 0) = R lM (kC dl γ Γ) zz
    · generalize kC _ _ _ = k; simp only [R]; /-> k : ℕ → ℕ → ℕ → ℕ → ℕ → ℕ → ℝ  ⊢ (∑ x ∈ range NZ, ∑ x_1 ∈ range lno, ∑ x_2 ∈ range 5, ∑ x_3 ∈ range 5, ∑ x_4 ∈ range lno, ∑ x_5 ∈ range 5, ∑ x_6 ∈ range 5, (if x_1 < lM then zz x_1 x_2 x_3 x else 0) * k x_1 x_2 x_3 x_4 x_5 x_6 * if x_4 < lM then zz x_4 x_5 x_6 x else 0) = ∑ c ∈ range NZ, ∑ l ∈ range lM, ∑ i ∈ range 5, ∑ j ∈ range 5, ∑ m ∈ range lM, ∑ u ∈ range 5, ∑ v ∈ range 5, zz l i j c * k l i j m u v * zz m u v c -/ rdl [min_eq_right hM]
    --> ⊢ R lM (kC dl γ Γ) zz = cC + S2 lM hC γ + S4 VC Γ
    trans ∑ l ∈ range lM, ∑ i ∈ range 5, ∑ m ∈ range lM, ∑ u ∈ range 5, (TA l i m u * kA dl γ Γ l i m u + TH l i m u * kH dl γ Γ l i m u)
    --> ⊢ R lM (kC dl γ Γ) zz = ∑ l ∈ range lM, ∑ i ∈ range 5, ∑ m ∈ range lM, ∑ u ∈ range 5, (TA l i m u * kA dl γ Γ l i m u + TH l i m u * kH dl γ Γ l i m u)
    · simp only [R, kC, TA, TH, zd]; generalize kA _ _ _ = A; generalize kH _ _ _ = H; dist; rdl []; /-> A H : ℕ → ℕ → ℕ → ℕ → ℝ  ⊢ (long) -/ nsum
    --> ⊢ ∑ l ∈ range lM, ∑ i ∈ range 5, ∑ m ∈ range lM, ∑ u ∈ range 5, (TA l i m u * kA dl γ Γ l i m u + TH l i m u * kH dl γ Γ l i m u) = cC + S2 lM hC γ + S4 VC Γ
    simp only [kA, kH, cC, hC, VC, S2, S4, TB]; dist; rdl [min_eq_left h5, min_eq_right h5]; nsum
  --> ⊢ (∑ i ∈ range NZ, qf (on3 lno (kN S γ)) fun a => if ↑a.1 < lM then 0 else zz (↑a.1) (↑a.2.1) (↑a.2.2) i) = S2 lno hN γ
  · refine Eq.trans ?_ ((N fun l i j c => if l < lM then 0 else zz l i j c).trans (sc fun l _ => sc fun m _ => ?_))
    --> ⊢ … = R lno (kN dl γ) fun l i j c => if l < lM then 0 else zz l i j c
    · simp only [R, qf, on3, kN, sum_range, Fintype.sum_prod_type, o3]
    --> l : ℕ;  x✝¹ : l < lno;  m : ℕ;  x✝ : m < lno
    --> ⊢ (fun l m => ∑ i ∈ range 5, ∑ j ∈ range 5, ∑ c ∈ range NZ, (if l < lM then 0 else zz l i j c) * ((2 * if m < lM then 0 else zz m i j c) - if m < lM then 0 else zz m j i c)) l m * γ l m = hN l m * γ l m
    · simp only [hN, ZN, zd]; /-> ⊢ (∑ i ∈ range 5, …) * γ l m = (if l < lM then 0 else if m < lM then 0 else ∑ i ∈ range 5, ∑ j ∈ range 5, ∑ c ∈ range NZ, zz l i j c * (2 * zz m i j c - zz m j i c)) * γ l m -/ split_ifs <;> simp
end
theorem lower : LowB (enuc - 10 * (lam1 + 1 / dinv + ∑ A ∈ range 7, nchg A * cv0 A) - 45 * wc - 1.125 * cC - 0.5 * cW - cZ) := low_of fun F rg hs n1 => by
  --> ⊢ enuc - 10 * (lam1 + 1 / dinv + ∑ A ∈ range 7, nchg A * cv0 A) - 45 * wc - 1.125 * cC - 0.5 * cW - cZ ≤ Etot F
  have s := partS hF F rg n1
  --> s : S4 (fun p q r s => XP r s p q) (Ga χG F) + 2 * Sx (Ga χG F) - 0.5 * S4 XUX (Ga χG F) ≤ Ex F (pk cou) + 45 * wc - ∑ t ∈ range 5, ww t * Ex F (pk (G (wbe t) 0))
  have w := partW hF F hs n1
  --> w : 2 * ∑ t ∈ range 5, ∑ k ∈ range (wnm t), wmc t k * Ex F (rho (g (wmi t k))) ≤ cW + 2 * ∑ t ∈ range 5, ww t * Ex F (pk (G (wbe t) 0)) + S2 lno hW (ga χG F) + (S2 lM hK (ga χG F) + S4 (fun p q r s => Numerics.KK r p q s) (Ga χG F))
  have t := partT hF (S := fun p q => inn (χ p) (χ q)) (fk χG) F n1 (orth hF) fun _ _ => inn_comm _ _
  --> t : 0 ≤ 2 * Sx (r2 (fk χG) F) + S2 lno hX (r1 (fk χG) F) + S4 VA (r2 (fk χG) F) - S2 lno ZN (r1 (fk χG) F) + 1.125 * (cC + S2 lM hC (r1 (fk χG) F) + S4 VC (r2 (fk χG) F)) + 180 * S2 lno hN (r1 (fk χG) F)
  have z := partZ hF (S := fun p q => inn (χ p) (χ q)) (fk χG) F n1 (orth hF) fun n v => bessel_fs (fun r : Fin lM × Fin 2 => (χG r.1).sp r.2) (fun p q => by
    --> n : ℕ;  v : (fun n => ↥(FS X n)) (n + 1);  p q : Fin lM × Fin 2
    --> ⊢ ∫ (y : X), spn (χ ↑p.1) p.2 y * spn (χ ↑q.1) q.2 y = dl p q
    rw [int_spn (χG _) (χG _), orth hF _ (Mo hF p.1.2) _ (Mo hF q.1.2), dl_val]; simp only [dl, Prod.ext_iff, ite_zero_mul_ite_zero, mul_one]) v
  --> z : 0 ≤ cZ + S2 lM hZ (r1 (fk χG) F) + S4 VZ (r2 (fk χG) F)
  rw [← ga, ← Ga] at t z
  --> t : 0 ≤ 2 * Sx (Ga χG F) + S2 lno hX (ga χG F) + S4 VA (Ga χG F) - S2 lno ZN (ga χG F) + 1.125 * (cC + S2 lM hC (ga χG F) + S4 VC (Ga χG F)) + 180 * S2 lno hN (ga χG F)
  --> z : 0 ≤ cZ + S2 lM hZ (ga χG F) + S4 VZ (Ga χG F)
  have o : S2 lno Rtot (ga χG F) ≤ (Etot F - _ - _) + _ + _ := (Lf.sum _ fun p => Lf.sum _ fun q => (lf_ga χG F p q).mul (Rtot p q)).le ((rg.energy.2.add (Lf.sum (range 5) fun t => Lf.sum (range (wnm t)) fun k => (lf_pot F (gG (wmi t k)).1).mul (wmc t k))).add ((lf_nrm F).mul (lam1 + 1 / dinv + ∑ A ∈ range 7, nchg A * cv0 A))) fun σ x => onebody hF (hs σ x)
  --> o : S2 lno Rtot (ga χG F) ≤ Etot F - Ex F (pk cou) - nuclearRepulsion nuclei * (Ip F) F + ∑ i ∈ range 5, ∑ i_1 ∈ range (wnm i), wmc i i_1 * Ex F (rho (g (wmi i i_1))) + (lam1 + 1 / dinv + ∑ A ∈ range 7, nchg A * cv0 A) * ((↑9 + 1) * (Ip F) F)
  have d := tr4 (Z := Vsym) (k := Ga χG F) (pdD (S := fun p q => inn (χ p) (χ q)) (fk χG) F) fun z => by
    --> z : Fin lM × Fin lM → ℝ  ⊢ 0 ≤ qf (fun a b => Vsym ↑a.1 ↑a.2 ↑b.1 ↑b.2) z
    have a (p q : Fin lM) : (q + lM * p : ℕ) / lM = p := by rw [Nat.add_mul_div_left _ _ p.pos, Nat.div_eq_of_lt q.2, zero_add]
    have b (p q : Fin lM) : (q + lM * p : ℕ) % lM = q := by rw [Nat.add_mul_mod_self_left, Nat.mod_eq_of_lt q.2]
    simpa only [a, b] using psd2 (hF.2.2.2.2.2.2.2.2.2.2.2.2.2.2.2.2.2.2.2.2.2.2.2.2.2.2.2.2.2.2.2.2.2.2.2.2.2.2.2.2.2.2.2.2.1) z
  --> d : 0 ≤ S4 Vsym (Ga χG F)
  have sy := Gsy F
  --> sy : ∀ (p q r s : ℕ), Ga χG F p q r s = Ga χG F q p s r
  rw [n1, ← enuc_eq hF] at o; push_cast at o
  --> o : S2 lno Rtot (ga χG F) ≤ Etot F - Ex F (pk cou) - enuc * 1 + ∑ x ∈ range 5, ∑ x_1 ∈ range (wnm x), wmc x x_1 * Ex F (rho (g (wmi x x_1))) + … * ((9 + 1) * 1)
  generalize ga χG F = γ at *; generalize Ga χG F = Γ at *
  --> γ : ℕ → ℕ → ℝ;  o : S2 lno Rtot γ ≤ …;  Γ : ℕ → ℕ → ℕ → ℕ → ℝ
  --> s : S4 (fun p q r s => XP r s p q) Γ + 2 * Sx Γ - 0.5 * S4 XUX Γ ≤ …;  d : 0 ≤ S4 Vsym Γ
  --> sy : ∀ (p q r s : ℕ), Γ p q r s = Γ q p s r;  w : … ≤ … + S2 lno hW γ + (S2 lM hK γ + S4 … Γ)
  --> t : 0 ≤ 2 * Sx Γ + S2 lno hX γ + S4 VA Γ - S2 lno ZN γ + 1.125 * (cC + S2 lM hC γ + S4 VC Γ) + 180 * S2 lno hN γ
  --> z : 0 ≤ cZ + S2 lM hZ γ + S4 VZ Γ
  have e1 : S4 Vsym Γ = S4 Vtot Γ + S4 Vtot fun p q r s => Γ q p s r := by simp only [S4, Vsym]; /-> ⊢ ∑ p ∈ range lM, ∑ q ∈ range lM, ∑ r ∈ range lM, ∑ s ∈ range lM, (Vtot p q r s + Vtot q p s r) * Γ p q r s = ∑ p ∈ range lM, ∑ q ∈ range lM, ∑ r ∈ range lM, ∑ s ∈ range lM, Vtot p q r s * Γ p q r s + ∑ x ∈ range lM, ∑ x_1 ∈ range lM, ∑ x_2 ∈ range lM, ∑ x_3 ∈ range lM, Vtot x x_1 x_2 x_3 * Γ x_1 x x_3 x_2 -/ nsum
  rw [show (fun p q r s => Γ q p s r) = Γ by ext; apply sy] at e1
  --> e1 : S4 Vsym Γ = S4 Vtot Γ + S4 Vtot Γ
  have e2 : S4 Vtot Γ = S4 (fun p q r s => XP r s p q) Γ - 0.5 * S4 XUX Γ - S4 VA Γ - 1.125 * S4 VC Γ - 0.5 * S4 (fun p q r s => Numerics.KK r p q s) Γ - S4 VZ Γ := by
    simp only [S4, Vtot, sub_mul, sum_sub_distrib, mul_assoc, mul_sum]
  have e3 : S2 lno Rtot γ = S2 lno hX γ - S2 lno ZN γ + 180 * S2 lno hN γ + 0.5 * S2 lno hW γ + (1.125 * S2 lM hC γ + 0.5 * S2 lM hK γ + S2 lM hZ γ) := by
    simp only [S2, Rtot, sub_mul, add_mul, sum_sub_distrib, sum_add_distrib]; rdl [min_eq_right (hF.2.2.2.2.2.2.2.2.2.2.2.2.2.2.2.1).2.2.1]; simp only [hP, add_mul, sum_add_distrib, mul_assoc, mul_sum]
  linarith
end lB
theorem final (hF : Facts) {L U : ℝ} (l : L ≤ enuc - 10 * (lam1 + 1 / dinv + ∑ A ∈ range 7, nchg A * cv0 A) - 45 * wc - 1.125 * cC - 0.5 * cW - cZ) (u : ushift = enuc - U + uE) : Claim L ∧ ¬ Claim U :=
  fin (fun ψ h => l.trans (lB.lower hF ψ h)) (uB.up hF U u) rfl
end Z
end

theorem main : Facts → Claim (-28.25353) ∧ ¬Claim (-27.97353) :=
  fun hF => Z.final hF hF.2.2.2.2.2.2.2.2.2.2.2.2.2.2.2.2.2.2.2.2.2.2.2.2.2.2.2.2.2.2.2.2.2.2.2.2.2.2.2.2.2.2.1 rfl
```
